# Cost of the random three-index assignment problem with capped costs: bounds proved in Lean

## Problem

There are n workers, n jobs and n machines. Each triple of a worker, a job and a machine costs min(n²U, 20), where the U are independent and uniform on [0,1]. An assignment is a set of n triples that uses each worker, each job and each machine once (the axial assignment problem). The number is the limit superior, as n goes to infinity, of the expected least cost of an assignment, divided by n.

## Result

The exact value is between 2.68 and 7.9. The bounds differ by 66% of the upper one.

## The claim in Lean 4

```lean
import Mathlib

namespace Problem

noncomputable section

abbrev Draws (n : ℕ) := Fin n × Fin n × Fin n → unitInterval

def least {n : ℕ} (U : Draws n) : ℝ :=
  ⨅ job : Equiv.Perm (Fin n), ⨅ machine : Equiv.Perm (Fin n),
    ∑ i, min ((n : ℝ) ^ 2 * (U (i, job i, machine i) : ℝ)) 20

def meanLeast (n : ℕ) : ℝ := ∫ U : Draws n, least U

end

end Problem

noncomputable def value : ℝ :=
  Filter.limsup (fun n : ℕ => Problem.meanLeast n / (n : ℝ)) Filter.atTop

def Lower (b : ℝ) : Prop := b ≤ value

def Upper (b : ℝ) : Prop := value ≤ b
```

## Numerical facts for the lower bound

These assertions were checked in ball arithmetic. The proof assumes them, as the proposition `Facts` about exact real numbers, with their definitions in the namespace `Numerics`. A body of `...` stands for an array in the certificate.

```python
# ---- RSN
def rsm(i: Nat) -> Real: ...
rsn = 400
@table(rsn + 2)
def rsc(j: Nat) -> Real:
    return 0 if j == 0 else exp(sum(abs(rsm(i)) * ((1 if i + 1 < j else real(0)) - 1) for i in range(rsn)))
@table(rsn + 1)
def rsp(j: Nat) -> Real:
    return rsc(j + 1) - rsc(j)
@table(rsn + 1)
def rsx(j: Nat) -> Real:
    return min(j / 20, 20)
rsv = sum(rsp(j) * (rsx(j) - sum(abs(rsm(i)) * (rsx(max(j, i + 1)) - rsx(j)) for i in range(rsn))) for j in range(rsn + 1))
rse = sum(rsp(i) * sum(rsp(j) * sum(rsp(k) * (max(20 - (rsx(i) + rsx(j) + rsx(k)), 0) ** 2 / 2) for k in range(rsn + 1)) for j in range(rsn + 1)) for i in range(rsn + 1))
assert 2.68 < show(20 - 3 * rsv - rse)
```

The certificate's arrays, by value or by size: rsm: 400.

The calls to `show` printed:

```text
[2.685951249376480083108021 +/- 4.66e-25]
```

## Proof for the lower bound

Comments that start with `-->` or `/->` are Lean's own output: what is new in the first goal and its hypotheses before the next tactic, apart from very long entries. In them, … is a subterm that hasn't changed since that goal or hypothesis was last shown.

```lean
set_option autoImplicit false noncomputable section open Filter hiding map mem_map map_map open Topology Finset open Real (exp log)
def RSN.Facts : Prop :=
  ((2.68 : ℝ) < ((((20 : ℝ) - ((3 : ℝ) * Numerics.«rsv»)) - Numerics.«rse»))) ∧
  True
theorem RSN.facts (h : _root_.Facts) : RSN.Facts := ⟨h.1, trivial⟩

section -- Tac
/-! `nice` proves measurability, boundedness, continuity and sign goals by recursion on the term.
The rules for a head symbol `c` are the theorems `c.meas`, `c.nice`, `c.upos`, `c.cont`, `c.pos`, `c.nn`
(with up to three primes) and the hypotheses about it. -/

section
variable {X Y W : Type} [MeasurableSpace X] [MeasurableSpace Y] [MeasurableSpace W]

/-- Bounded and measurable. -/
structure Nice (f : X → ℝ) : Prop where
  meas : Measurable f
  bdd : ∃ C, ∀ x, |f x| ≤ C

/-- Bounded, measurable and uniformly positive. -/
structure UPos (f : X → ℝ) : Prop where
  nice : Nice f
  low : ∃ ε > 0, ∀ x, ε ≤ f x

/-- A compact metrizable Borel space. -/
class Cpt (X : Type) [MeasurableSpace X] [TopologicalSpace X] : Prop extends
  CompactSpace X, TopologicalSpace.MetrizableSpace X, BorelSpace X, SecondCountableTopology X

namespace NiceTac
theorem meas.meas {F : Y → W} {g : X → Y} (h : Measurable F) (hg : Measurable g) : Measurable fun x => F (g x) := h.comp hg
theorem meas.nice {F : Y → ℝ} {g : X → Y} (h : Nice F) (hg : Measurable g) : Measurable fun x => F (g x) := h.1.comp hg
theorem meas.upos {F : Y → ℝ} {g : X → Y} (h : UPos F) (hg : Measurable g) : Measurable fun x => F (g x) := h.1.1.comp hg
theorem meas.cont [TopologicalSpace Y] [TopologicalSpace W] [Cpt Y] [BorelSpace W] {F : Y → W} {g : X → Y}
    (h : Continuous F) (hg : Measurable g) : Measurable fun x => F (g x) := h.measurable.comp hg
theorem nice.nice {F : Y → ℝ} {g : X → Y} (h : Nice F) (hg : Measurable g) : Nice fun x => F (g x) :=
  ⟨h.1.comp hg, h.2.imp fun _ h _ => h _⟩
theorem nice.upos {F : Y → ℝ} {g : X → Y} (h : UPos F) (hg : Measurable g) : Nice fun x => F (g x) := nice.nice h.1 hg
theorem nice.cont [TopologicalSpace Y] [Cpt Y] {F : Y → ℝ} {g : X → Y} (h : Continuous F) (hg : Measurable g) :
    Nice fun x => F (g x) :=
  ⟨h.measurable.comp hg, (isCompact_range h.abs).bddAbove.imp fun _ h _ => h ⟨_, rfl⟩⟩
theorem last.nice [TopologicalSpace Y] [Cpt Y] {F : Y → ℝ} (h : Continuous F) : Nice F := nice.cont h measurable_id
theorem upos.upos {F : Y → ℝ} {g : X → Y} (h : UPos F) (hg : Measurable g) : UPos fun x => F (g x) :=
  ⟨nice.nice h.1 hg, h.2.imp fun _ h => ⟨h.1, fun _ => h.2 _⟩⟩
theorem cont.cont {X Y W : Type} [TopologicalSpace X] [TopologicalSpace Y] [TopologicalSpace W] {F : Y → W} {g : X → Y}
    (h : Continuous F) (hg : Continuous g) : Continuous fun x => F (g x) := h.comp hg
theorem le_le (a b : ℝ) (h : a ≤ b) (ha : 0 ≤ a) : 0 ≤ b := ha.trans h
theorem le_lt (a b : ℝ) (h : a < b) (ha : 0 ≤ a) : 0 < b := ha.trans_lt h
theorem lt_le (a b : ℝ) (h : a ≤ b) (ha : 0 < a) : 0 < b := ha.trans_le h
theorem weaken (a b : ℝ) (h : a < b) : a ≤ b := h.le
theorem ne_zero (a : ℝ) (h : 0 < a) : a ≠ 0 := h.ne'
end NiceTac
end

macro "Nice₂ " k:term:max : term => `(Nice fun p : _ × _ => $k p.1 p.2)
macro "Meas₂ " k:term:max : term => `(Measurable fun p : _ × _ => $k p.1 p.2)
macro "Cont₂ " k:term:max : term => `(Continuous fun p : _ × _ => $k p.1 p.2)

namespace NiceTac
open Lean Meta Elab Tactic Qq

structure State where
  cache : Std.HashMap Expr (Option Expr) := {}
  err : List MessageData := []

/-- The context lists the hypotheses: predicate, head symbol, proof. -/
abbrev M := OptionT <| ReaderT (List (Name × Expr × Expr)) <| StateRefT State MetaM

def head : Expr → Expr
  | .lam _ _ b _ | .mdata _ b | .app b _ => head b
  | .const n _ => .const n []
  | e => e

def pred (t : Expr) : Name :=
  match (head t).constName with
  | ``Measurable => `meas | ``Nice => `nice | ``UPos => `upos | ``Continuous => `cont
  | ``LE.le => `nn | ``LT.lt => `pos | ``Ne => `ne | n => n

def flip (t : Expr) : Expr :=
  match t.cleanupAnnotations with
  | mkApp4 (.const ``GT.gt u) α i a b => mkApp4 (.const ``LT.lt u) α i b a
  | mkApp4 (.const ``GE.ge u) α i a b => mkApp4 (.const ``LE.le u) α i b a
  | t => t

def key (t : Expr) : Expr := if t.isApp then head t.appArg! else t

def typeOf (e : Expr) : MetaM Expr := do
  let t ← instantiateMVars (← inferType e)
  if t.getForallBody.isAppOf `Kern then deltaExpand t (· == `Kern) else return t

def ours (n : Name) : MetaM Bool := do
  let env ← getEnv
  return (env.getModuleIdxFor? n).all fun i => env.header.modules[i.toNat]!.module.isAtomic

partial def hyp (e : Expr) : MetaM (List (Name × Expr × Expr)) := do
  let T := (← typeOf e).cleanupAnnotations
  let t := flip T.getForallBody.headBeta
  let P := pred t
  let env ← getEnv
  let parts ← if P == `upos then forallTelescope T fun xs _ => return [← mkLambdaFVars xs (← mkAppM `UPos.pos #[mkAppN e xs] <|> pure (.const ``trivial []))]
    else if P == ``And || isStructure env P && !isClass env P && (← ours P) then
      forallTelescope T fun xs _ => (getStructureFields env P).toList.mapM fun f => do mkLambdaFVars xs (← mkProjection (e.beta xs) f)
    else pure []
  return (P, key t, e) :: (← parts.mapM hyp).flatten

def hyps (P : Name) (k : Expr) : M (List Expr) :=
  return (← read).filterMap fun (Q, j, e) => if Q == P && j == k then some e else none

def named (n : Name) : Nat → MetaM (List Expr)
  | 0 => return []
  | k + 1 => do
    if (← getEnv).contains n then return (← mkConstWithFreshMVarLevels n) :: (← named (n.appendAfter "'") k)
    return []

def first {α} : List α → (α → M Expr) → M Expr
  | [], _ => failure
  | a :: l, f => OptionT.orElse (f a) fun _ => first l f

@[noinline] def alt (a : M Expr) (b : Unit → M Expr) : M Expr := OptionT.orElse a b
local notation:20 a:21 " orTry " b:20 => alt a fun _ => b
@[noinline] def opt (a : M Expr) : M (Option Expr) := OptionT.lift a.run
@[noinline] def need (b : Bool) : M Unit := if b then pure () else OptionT.fail

partial def norm (e : Expr) : MetaM Expr := do
  let e ← withConfig ({ · with zetaDelta := false, proj := .yes }) (whnfCore e)
  if let .proj s i b := e.getAppFn then
    return mkAppN (← mkProjection b (getStructureFields (← getEnv) s)[i]!) e.getAppArgs
  unless (e.isAppOf ``Prod.fst || e.isAppOf ``Prod.snd) && e.getAppNumArgs > 2 do return e
  let b ← norm (e.getArg! 2)
  unless b.isAppOf ``Prod.mk do return e
  norm (mkAppN (b.getArg! (if e.isAppOf ``Prod.fst then 2 else 3)) (e.getAppArgs.extract 3))

/-- Splits the metavariable `v` into components while `b` uses only its projections. -/
partial def split (v b : Expr) : MetaM Expr := do
  let mkApp2 (.const ``Prod u) α β ← whnfR (← inferType v) | return b
  let v₁ ← mkFreshExprMVar α
  let v₂ ← mkFreshExprMVar β
  let c := b.replace fun
    | mkApp3 (.const ``Prod.fst _) _ _ a | .proj ``Prod 0 a => if a == v then some v₁ else none
    | mkApp3 (.const ``Prod.snd _) _ _ a | .proj ``Prod 1 a => if a == v then some v₂ else none
    | _ => none
  if v.occurs c || !v₁.occurs c || !v₂.occurs c then return b
  v.mvarId!.assign (mkApp4 (.const ``Prod.mk u) α β v₁ v₂)
  split v₂ (← split v₁ c)

def unfold (e : Expr) : M Expr := do
  match e.getAppFn with
  | .fvar i => return (← OptionT.mk (i.getValue? : MetaM _)).beta e.getAppArgs
  | .const n _ =>
    if let mkApp2 o μ f := e then
      if ← pure (n == `SM.E) <&&> isReducible (head μ).constName then return mkApp2 o (← whnfR μ) f
    need (← if ← ours n then not <$> isIrreducible n else pure ([``Function.comp, ``Function.uncurry, ``id, ``Prod.map, ``Prod.swap, ``Ne, ``GT.gt, ``GE.ge].contains n))
    let e ← OptionT.mk (withDefault (unfoldDefinition? e) : MetaM _)
    if e.getAppFn.isProj then (withDefault (whnfCore e) : MetaM _) else pure e
  | _ => OptionT.fail

partial def subterms (e : Expr) : List Expr := if e.hasLooseBVars then e :: e.getAppArgs.toList.flatMap subterms else []

partial def isChain (i : Nat) (e : Expr) : Bool :=
  e == .bvar i || (e.isAppOfArity ``Prod.fst 3 || e.isAppOfArity ``Prod.snd 3) && isChain i e.appArg! ||
    e.isApp && !e.appArg!.hasLooseBVars && isChain i e.appFn!

/-- The projections of the variable `i` that occur in `e`. -/
partial def chains (i : Nat) (e : Expr) (l : List Expr) : List Expr :=
  if e.looseBVarRange ≤ i then l else if isChain i e then e.lowerLooseBVars i i :: l else
  match e with
  | .app a b => chains i a (chains i b l)
  | .lam _ a b _ | .forallE _ a b _ => chains i a (chains (i + 1) b l)
  | .mdata _ a | .proj _ _ a => chains i a l
  | _ => l

def rel (strict : Bool) (e : Q(ℝ)) : Expr := if strict then q(0 < $e) else q(0 ≤ $e)

def numeral (strict : Bool) (e : Q(ℝ)) : MetaM (Option Expr) := do
  let r ← Mathlib.Meta.Positivity.catchNone <| withDefault <|
    Mathlib.Meta.Positivity.normNumPositivity q(Real.instZero) q(Real.partialOrder) e
  return if strict then r.toPositive else r.toNonneg

mutual
partial def finish (e : Expr) (xs : Array Expr) : M Expr := do
  for x in xs do
    unless ← x.mvarId!.isAssigned do x.mvarId!.assign (← prove (← x.mvarId!.getType))
  instantiateMVars (mkAppN e xs)

partial def app (t e : Expr) (given : List (Nat × Expr) := []) : M Expr := do
  let (xs, _, c) ← forallMetaTelescope (← typeOf e).cleanupAnnotations
  for (i, v) in given do need (← isDefEq xs[xs.size - i]! v)
  need (← isDefEq (flip c) t)
  finish e xs

partial def byName (t : Expr) (n : Name) (given : List (Nat × Expr) := []) : M Expr := do
  first (← named n 6) (app t · given)

partial def byHyp (t : Expr) : M Expr := do first (← hyps (pred t) (key t)) (app t ·)

/-- Uses a rule for the predicate `Q`, directly or after composing with a measurable map. -/
partial def rule (P Q : Name) (t e : Expr) : M Expr := do
  let (xs, is, c) ← forallMetaTelescope (← typeOf e).cleanupAnnotations
  let c := c.cleanupAnnotations
  let D := c.getArg! 0
  let direct := D.isMVar && is.contains .default
  if direct && P == Q then
    need (← isDefEq c t)
    return ← finish e xs
  let g ← withLocalDeclD `x (t.getArg! 0) fun x => do
    let b := t.appArg!.beta #[x]
    if direct then
      need (← isDefEq D (t.getArg! 0) <&&> isDefEq (c.appArg!.beta #[x]) b)
      return ← mkLambdaFVars #[x] x
    let v ← mkFreshExprMVar D
    need (← isDefEq (← split v (c.appArg!.beta #[v])) b)
    mkLambdaFVars #[x] (← instantiateMVars v)
  let r ← finish e xs
  let F ← instantiateMVars c.appArg!
  if P == Q && g.bindingBody!.isBVar then return r
  byName t (`NiceTac ++ P ++ Q) [(4, F), (3, g), (2, r)]

partial def fn (P : Name) (t : Expr) : M Expr := do
  let X := t.getArg! 0
  let under (k : Expr → M Expr) : M Expr := withLocalDeclD `x X fun x => do
    mkLambdaFVars #[x] (← k (← norm (t.appArg!.beta #[x])))
  let f ← under pure
  let t := t.appFn!.app f
  let b := f.bindingBody!
  if !b.hasLooseBVars then return ← byName t (`NiceTac.const ++ P)
  if b.isBVar then return ← byName t (`NiceTac.id ++ P)
  if b.isLambda then return ← byName t (`NiceTac.pi ++ P)
  if let .forallE n d c i := b then
    return ← byName t `NiceTac.imp.meas orTry byName t `NiceTac.all.meas [(2, .lam `x X (.lam n d c i) i)]
  let h := head b
  let Qs := match P with | `meas => [P, `cont, `nice, `upos] | `nice => [P, `upos, `cont] | _ => [P]
  (first Qs fun Q => do first (← hyps Q h) (rule P Q t)) orTry
  (do need (b.isAppOfArity `SM.E 4)
      let Q := if P == `meas then `nice else P
      first (← named ((head (b.getArg! 2)).constName ++ Q) 6) (rule P Q t)) orTry
  (first Qs fun Q => do need (h.isConst && (P == Q || Q != `upos || !h.isConstOf `SM.E)); first (← named (h.constName ++ Q) 6) (rule P Q t)) orTry
  (do prove (t.appFn!.app (← under unfold))) orTry
  (do need (b.isApp && !b.appArg!.hasLooseBVars)
      byName t (`NiceTac.eval ++ P) [(3, .lam `x X b.appFn! .default), (2, b.appArg!)]) orTry
  (first ((if b.isAppOfArity `SM.E 4 then subterms (b.getArg! 2) else b.getAppArgs.toList) ++ (chains 0 b []).eraseDups) fun a => do
    need (P != `cont && a.hasLooseBVars)
    let k ← withLocalDeclD `x X fun x => do
      let a := a.instantiate1 x
      let K ← inferType a
      need (!K.isConstOf ``Real && (← isDefEq (← inferType K) (.sort 1)))
      need (← synthInstance? (.app (.const (if P == `meas then ``Countable else ``Finite) [1]) K)).isSome
      withLocalDeclD `k K fun k => do
        let e := (b.instantiate1 x).replace fun e => if e == a then k else none
        need (← isTypeCorrect e)
        mkLambdaFVars #[x, k] e
    byName t (`NiceTac.cases ++ P) [(4, k), (3, .lam `x X a .default)]) orTry
  do
    let m ← addMessageContext t
    modify fun s => { s with err := m :: s.err }
    need h.isFVar
    byName t (`NiceTac.last ++ P)

partial def sign (strict : Bool) (t : Expr) : M Expr := do
  let e ← norm t.appArg!
  let t := t.appFn!.app e
  let h := head e
  let chain (P : Name) (s : Bool) (n : Name) : M Expr := do
    first (← hyps P h) fun r => do
      let (xs, _, c) ← forallMetaTelescope (← typeOf r).cleanupAnnotations
      need (← isDefEq (flip c).appArg! e)
      let lo ← instantiateMVars (flip c).appFn!.appArg!
      return mkApp4 (.const n []) lo e (← finish r xs) (← prove (rel s lo))
  let weak (p : M Expr) : M Expr := if strict then p else mkApp3 (.const ``weaken []) (t.getArg! 2) e <$> p
  need !(strict && e.nat? == some 0)
  let num : M Expr := OptionT.mk (numeral strict e)
  if h.isConstOf ``OfNat.ofNat || h.isConstOf ``OfScientific.ofScientific then
    return ← byName t (h.constName ++ pred t) orTry num
  byHyp t orTry weak (byHyp (rel true e) orTry chain `pos false ``le_lt) orTry
  chain `nn strict (if strict then ``lt_le else ``le_le) orTry
  (do need h.isConst; byName t (h.constName ++ pred t) orTry do need !strict; weak (byName (rel true e) (h.constName ++ `pos))) orTry
  (do prove (t.appFn!.app (← unfold e))) orTry do need !e.hasFVar; num

partial def core (t : Expr) : M Expr := do
  if let .forallE n d b i := t then
    let saved := (← get).cache
    return ← withLocalDecl n i d fun x => do
      let l ← if ← isProp d then modify (fun s => { s with cache := s.cache.filter fun _ r => r.isSome }); hyp x else pure []
      let r ← opt fun c => prove (b.instantiate1 x) (l ++ c)
      modify ({ · with cache := saved })
      mkLambdaFVars #[x] (← OptionT.mk (pure r))
  let P := pred t
  if [`meas, `nice, `upos, `cont].contains P then return ← fn P t
  if (← isClass? t).isSome then return ← OptionT.mk (synthInstance? t : MetaM _) orTry byHyp t
  let real := [`nn, `pos, `ne].contains P && (t.getArg! 0).isConstOf ``Real
  if real && P != `ne && (t.getArg! 2).nat? == some 0 then
    return ← sign (P == `pos) t orTry do
      let m ← addMessageContext t
      if P == `nn then modify fun s => { s with err := m :: s.err }
      OptionT.fail
  byHyp t orTry do
    if let some (_, a, b) := t.eq? then
      need (b.isConstOf ``Bool.true && (← withDefault (isDefEq a b)))
      return ← mkEqRefl b
    if P == `Kern then return ← prove (← unfold t)
    need real
    if P == `ne then byName t ``ne_zero
    else byName t (if P == `nn then `NiceTac.le else `NiceTac.lt) orTry do
      first [(2, `le), (3, `ge)] fun (i, n) => do
        let e ← norm (t.getArg! i)
        byName t ((head e).constName ++ n) orTry do prove (mkAppN t.getAppFn (t.getAppArgs.set! i (← unfold e)))

partial def prove (t : Expr) : M Expr := do
  let t := flip (← instantiateMVars t).headBeta
  if let some r := (← get).cache[t]? then return ← OptionT.mk (pure (r.filter (!·.isBVar)))
  let old := (← get).err
  modify fun s => { s with cache := s.cache.insert t (some (.bvar 0)) }
  let r ← opt (OptionT.mk (withIncRecDepth (core t).run))
  modify fun s => { cache := s.cache.insert t r, err := if r.isSome then old else s.err }
  OptionT.mk (pure r)
end

def run (t : Expr) : MetaM Expr := withNewMCtxDepth <| withReducibleAndInstances do
  let mut l := []
  for d in ← getLCtx do
    if !d.isImplementationDetail && (← isProp d.type) then l := (← hyp d.toExpr) ++ l
  let (r, s) ← ((prove t).run.run l).run {}
  let some p := r | throwError "nice failed at {(s.err.reverse ++ [toMessageData t]).take 3}"
  return mkExpectedPropHint p t

/-- An undetermined goal is left open, so that `simp` can use a lemma with a default argument. -/
elab "nice" : tactic => liftMetaTactic fun g => do
  let t ← instantiateMVars (← g.getType)
  g.assign (← try run t catch e => if t.hasExprMVar then mkFreshExprMVar t.cleanupAnnotations else throw e)
  return []
macro_rules | `(tactic| gcongr_discharger) => `(tactic| nice)

end NiceTac

end

section -- Rules
/-! Rules for `nice`. -/

section sign
variable {a b : ℝ} {n : ℕ} {ι : Type} {s : Finset ι} {f : ι → ℝ} {p : Prop} {d : Decidable p}
theorem OfNat.ofNat.pos : (0 : ℝ) < 1 := one_pos
theorem OfNat.ofNat.pos' [n.AtLeastTwo] : (0 : ℝ) < OfNat.ofNat n := Nat.ofNat_pos
theorem OfNat.ofNat.nn : (0 : ℝ) ≤ 0 := le_rfl
theorem OfNat.ofNat.nn' : (0 : ℝ) ≤ 1 := zero_le_one
theorem OfNat.ofNat.nn'' [n.AtLeastTwo] : (0 : ℝ) ≤ OfNat.ofNat n := Nat.ofNat_nonneg n
theorem OfScientific.ofScientific.pos {e : ℕ} (h : Nat.blt 0 n = true) : (0 : ℝ) < OfScientific.ofScientific n true e := by
  have := Nat.blt_eq.mp h
  --> this : 0 < n
  rw [NNRatCast.ofScientific_eq_ite, if_pos rfl, NNRat.cast_divNat]; /-> ⊢ 0 < ↑n / ↑(10 ^ e) -/ positivity
theorem OfScientific.ofScientific.nn {e : ℕ} {c : Bool} : (0 : ℝ) ≤ OfScientific.ofScientific n c e := NNRat.cast_nonneg _
theorem HAdd.hAdd.nn (h : 0 ≤ a) (k : 0 ≤ b) : 0 ≤ a + b := add_nonneg h k
theorem HAdd.hAdd.pos (k : 0 < b) (h : 0 ≤ a) : 0 < a + b := by positivity
theorem HAdd.hAdd.pos' (h : 0 < a) (k : 0 ≤ b) : 0 < a + b := by positivity
theorem HSub.hSub.nn (h : b ≤ a) : 0 ≤ a - b := sub_nonneg.2 h
theorem HSub.hSub.pos (h : b < a) : 0 < a - b := sub_pos.2 h
theorem Neg.neg.nn (h : a ≤ 0) : 0 ≤ -a := neg_nonneg.2 h
theorem HMul.hMul.nn (h : 0 ≤ a) (k : 0 ≤ b) : 0 ≤ a * b := mul_nonneg h k
theorem HMul.hMul.nn' : 0 ≤ a * a := mul_self_nonneg a
theorem HMul.hMul.pos (h : 0 < a) (k : 0 < b) : 0 < a * b := mul_pos h k
theorem HDiv.hDiv.nn (h : 0 ≤ a) (k : 0 ≤ b) : 0 ≤ a / b := div_nonneg h k
theorem HDiv.hDiv.pos (h : 0 < a) (k : 0 < b) : 0 < a / b := div_pos h k
theorem Inv.inv.nn (h : 0 ≤ a) : 0 ≤ a⁻¹ := inv_nonneg.2 h
theorem Inv.inv.pos (h : 0 < a) : 0 < a⁻¹ := inv_pos.2 h
theorem HPow.hPow.nn (h : Nat.beq (n % 2) 0 = true) : 0 ≤ a ^ n := (Nat.even_iff.2 (Nat.eq_of_beq_eq_true h)).pow_nonneg a
theorem HPow.hPow.nn' (h : 0 ≤ a) : 0 ≤ a ^ n := pow_nonneg h n
theorem HPow.hPow.nn'' (h : 0 ≤ a) : 0 ≤ a ^ b := Real.rpow_nonneg h b
theorem HPow.hPow.pos (h : 0 < a) : 0 < a ^ n := pow_pos h n
theorem HPow.hPow.pos' (h : 0 < a) : 0 < a ^ b := Real.rpow_pos_of_pos h b
theorem HPow.hPow.pos'' {n : ℤ} (h : 0 < a) : 0 < a ^ n := zpow_pos h n
theorem Max.max.nn (h : 0 ≤ b) : 0 ≤ max a b := le_max_of_le_right h
theorem Max.max.nn' (h : 0 ≤ a) : 0 ≤ max a b := le_max_of_le_left h
theorem Max.max.pos (h : 0 < b) : 0 < max a b := lt_max_of_lt_right h
theorem Max.max.pos' (h : 0 < a) : 0 < max a b := lt_max_of_lt_left h
theorem Min.min.nn (h : 0 ≤ a) (k : 0 ≤ b) : 0 ≤ min a b := le_min h k
theorem Min.min.pos (h : 0 < a) (k : 0 < b) : 0 < min a b := lt_min h k
theorem abs.nn : 0 ≤ |a| := abs_nonneg a
theorem Real.exp.pos : 0 < exp a := Real.exp_pos a
theorem Real.pi.pos : 0 < Real.pi := Real.pi_pos
theorem Real.log.nn (h : 1 ≤ a) : 0 ≤ log a := Real.log_nonneg h
theorem Real.log.pos (h : 1 < a) : 0 < log a := Real.log_pos h
theorem Real.sqrt.nn : 0 ≤ √a := Real.sqrt_nonneg a
theorem Real.sqrt.pos (h : 0 < a) : 0 < √a := Real.sqrt_pos.2 h
theorem Nat.cast.nn : (0 : ℝ) ≤ n := n.cast_nonneg
theorem Nat.cast.pos (h : 0 < n) : (0 : ℝ) < n := Nat.cast_pos.2 h
theorem Nat.cast.pos' : (0 : ℝ) < n.factorial := by positivity
theorem Nat.cast.pos'' (h : n ≠ 0) : (0 : ℝ) < n := by positivity
theorem Nat.cast.pos''' [NeZero n] : (0 : ℝ) < n := Nat.cast_pos.2 (NeZero.pos n)
theorem Finset.sum.nn (h : ∀ i ∈ s, 0 ≤ f i) : 0 ≤ s.sum f := sum_nonneg h
theorem Finset.sum.nn' {f : ℕ → ℝ} (h : ∀ i < n, 0 ≤ f i) : 0 ≤ (range n).sum f := sum_nonneg fun i k => h i (mem_range.1 k)
theorem Finset.prod.nn (h : ∀ i ∈ s, 0 ≤ f i) : 0 ≤ s.prod f := prod_nonneg h
theorem Finset.prod.pos (h : ∀ i ∈ s, 0 < f i) : 0 < s.prod f := prod_pos h
theorem Multiset.prod.nn {s : Multiset ι} (h : ∀ i ∈ s, 0 ≤ f i) : 0 ≤ (s.map f).prod := prod_nonneg (by simpa)
theorem Multiset.prod.pos {s : Multiset ι} (h : ∀ i ∈ s, 0 < f i) : 0 < (s.map f).prod := prod_pos (by simpa)
theorem Multiset.sum.nn {s : Multiset ι} (h : ∀ i ∈ s, 0 ≤ f i) : 0 ≤ (s.map f).sum := sum_nonneg (by simpa)
theorem List.sum.nn {s : List ι} (h : ∀ i ∈ s, 0 ≤ f i) : 0 ≤ (s.map f).sum := sum_nonneg (by simpa)
theorem ite.nn (h : p → 0 ≤ a) (k : ¬p → 0 ≤ b) : 0 ≤ if p then a else b := by split <;> simp [*]
theorem ite.pos (h : p → 0 < a) (k : ¬p → 0 < b) : 0 < if p then a else b := by split <;> simp [*]
theorem Norm.norm.nn [SeminormedAddGroup ι] {x : ι} : 0 ≤ ‖x‖ := norm_nonneg x
theorem Dist.dist.nn [PseudoMetricSpace ι] {x y : ι} : 0 ≤ dist x y := dist_nonneg
theorem NiceTac.le : a ≤ a := le_rfl
theorem NiceTac.le' (h : a < b) : a ≤ b := h.le
theorem HMul.hMul.ge (h : 1 ≤ a) (k : 1 ≤ b) : 1 ≤ a * b := one_le_mul_of_one_le_of_one_le h k
theorem HMul.hMul.le {c : ℝ} (h : a ≤ 1) (k : b ≤ c) (p : 0 ≤ b) : a * b ≤ c := (mul_le_of_le_one_left p h).trans k
theorem HMul.hMul.le' {c : ℝ} (h : b ≤ 1) (k : a ≤ c) (p : 0 ≤ a) : a * b ≤ c := (mul_le_of_le_one_right p h).trans k
theorem HSub.hSub.le {c : ℝ} (h : a ≤ c) (k : 0 ≤ b) : a - b ≤ c := (sub_le_self a k).trans h
theorem HAdd.hAdd.ge {c : ℝ} (h : c ≤ a) (k : 0 ≤ b) : c ≤ a + b := le_add_of_le_of_nonneg h k
theorem HAdd.hAdd.ge' {c : ℝ} (h : c ≤ b) (k : 0 ≤ a) : c ≤ a + b := le_add_of_nonneg_of_le k h
theorem Max.max.ge {c : ℝ} (h : c ≤ a) : c ≤ max a b := le_max_of_le_left h
theorem Max.max.ge' {c : ℝ} (h : c ≤ b) : c ≤ max a b := le_max_of_le_right h
theorem Max.max.le {c : ℝ} (h : a ≤ c) (k : b ≤ c) : max a b ≤ c := max_le h k
theorem Min.min.le {c : ℝ} (h : a ≤ c) : min a b ≤ c := min_le_of_left_le h
theorem Min.min.le' {c : ℝ} (h : b ≤ c) : min a b ≤ c := min_le_of_right_le h
theorem Min.min.ge {c : ℝ} (h : c ≤ a) (k : c ≤ b) : c ≤ min a b := le_min h k
theorem HDiv.hDiv.le (h : a ≤ b) (k : 0 ≤ b) : a / b ≤ 1 := div_le_one_of_le₀ h k
theorem ite.le {c : ℝ} (h : p → a ≤ c) (k : ¬p → b ≤ c) : (if p then a else b) ≤ c := by split <;> simp [*]
end sign

section cont
variable {X Y W ι : Type} [TopologicalSpace X] [TopologicalSpace Y] [TopologicalSpace W] {f g : X → ℝ}
theorem NiceTac.const.cont {c : Y} : Continuous fun _ : X => c := continuous_const
theorem NiceTac.id.cont : Continuous fun x : X => x := continuous_id
theorem NiceTac.pi.cont {f : X → ι → Y} (h : ∀ i, Continuous fun x => f x i) : Continuous fun x i => f x i := continuous_pi h
theorem NiceTac.eval.cont (f : X → ι → Y) (i : ι) (h : Continuous f) : Continuous fun x => f x i := (continuous_apply i).comp h
theorem Prod.fst.cont {f : X → Y × W} (h : Continuous f) : Continuous fun x => (f x).1 := h.fst
theorem Prod.snd.cont {f : X → Y × W} (h : Continuous f) : Continuous fun x => (f x).2 := h.snd
theorem Prod.mk.cont {f : X → Y} {g : X → W} (h : Continuous f) (k : Continuous g) : Continuous fun x => (f x, g x) := h.prodMk k
theorem Finset.sum.cont {s : Finset ι} {f : X → ι → ℝ} (h : ∀ i, Continuous fun x => f x i) : Continuous fun x => s.sum (f x) :=
  continuous_finsetSum s fun i _ => h i
theorem Finset.prod.cont [CommMonoid Y] [ContinuousMul Y] {s : Finset ι} {f : X → ι → Y} (h : ∀ i, Continuous fun x => f x i) :
    Continuous fun x => s.prod (f x) := continuous_finsetProd s fun i _ => h i
theorem HMul.hMul.cont' [Mul Y] [ContinuousMul Y] {f g : X → Y} (h : Continuous f) (k : Continuous g) :
    Continuous fun x => f x * g x := h.mul k
theorem ite.cont {p : Prop} {d : Decidable p} {f g : X → Y} (h : Continuous f) (k : Continuous g) :
    Continuous fun x => if p then f x else g x := h.if_const p k
variable (h : Continuous f) (k : Continuous g)
include h
theorem Neg.neg.cont : Continuous fun x => -f x := h.neg
theorem abs.cont : Continuous fun x => |f x| := h.abs
theorem Real.exp.cont : Continuous fun x => exp (f x) := h.rexp
theorem Real.sqrt.cont : Continuous fun x => √(f x) := h.sqrt
theorem HPow.hPow.cont {n : ℕ} : Continuous fun x => f x ^ n := h.pow n
theorem Real.log.cont (p : ∀ x, f x ≠ 0) : Continuous fun x => log (f x) := h.log p
theorem Inv.inv.cont (p : ∀ x, f x ≠ 0) : Continuous fun x => (f x)⁻¹ := h.inv₀ p
include k
theorem HAdd.hAdd.cont : Continuous fun x => f x + g x := h.add k
theorem HSub.hSub.cont : Continuous fun x => f x - g x := h.sub k
theorem HMul.hMul.cont : Continuous fun x => f x * g x := h.mul k
theorem HDiv.hDiv.cont' (p : ∀ x, g x ≠ 0) : Continuous fun x => f x / g x := h.div k p
theorem HPow.hPow.cont' (p : ∀ x, f x ≠ 0) : Continuous fun x => f x ^ g x := h.rpow k fun x => .inl (p x)
theorem Max.max.cont : Continuous fun x => max (f x) (g x) := h.max k
theorem Min.min.cont : Continuous fun x => min (f x) (g x) := h.min k
omit k
theorem HDiv.hDiv.cont {c : ℝ} : Continuous fun x => f x / c := h.div_const c
end cont

variable {X Y W K ι : Type} [MeasurableSpace X] [MeasurableSpace Y] [MeasurableSpace W] [MeasurableSpace K] {f g : X → ℝ}

instance [TopologicalSpace X] [TopologicalSpace Y] [Cpt X] [Cpt Y] : Cpt (X × Y) where
instance [TopologicalSpace X] [Cpt X] [Finite ι] : Cpt (ι → X) where
instance : MeasurableSpace (Option ι) := ⊤
instance : MeasurableSpace (Multiset ι) := ⊤

section meas
theorem NiceTac.const.meas {c : Y} : Measurable fun _ : X => c := measurable_const
theorem NiceTac.id.meas : Measurable fun x : X => x := measurable_id
theorem NiceTac.pi.meas {f : X → ι → Y} (h : ∀ i, Measurable fun x => f x i) : Measurable fun x i => f x i := measurable_pi_lambda _ h
theorem NiceTac.eval.meas (f : X → ι → Y) (i : ι) (h : Measurable f) : Measurable fun x => f x i := h.eval
theorem NiceTac.cases.meas [Countable K] [MeasurableSingletonClass K] (f : X → K → Y) (s : X → K) (hs : Measurable s)
    (h : ∀ k, Measurable fun x => f x k) : Measurable fun x => f x (s x) :=
  (measurable_from_prod_countable_left (f := fun p : X × K => f p.1 p.2) h).comp (measurable_id.prodMk hs)
theorem Prod.fst.meas {f : X → Y × W} (h : Measurable f) : Measurable fun x => (f x).1 := h.fst
theorem Prod.snd.meas {f : X → Y × W} (h : Measurable f) : Measurable fun x => (f x).2 := h.snd
theorem Prod.mk.meas {f : X → Y} {g : X → W} (h : Measurable f) (k : Measurable g) : Measurable fun x => (f x, g x) := h.prodMk k
theorem Finset.sum.meas [AddCommMonoid Y] [MeasurableAdd₂ Y] {s : Finset ι} {f : X → ι → Y} (h : ∀ i, Measurable fun x => f x i) :
    Measurable fun x => s.sum (f x) := s.measurable_sum fun i _ => h i
theorem Finset.prod.meas [CommMonoid Y] [MeasurableMul₂ Y] {s : Finset ι} {f : X → ι → Y} (h : ∀ i, Measurable fun x => f x i) :
    Measurable fun x => s.prod (f x) := s.measurable_prod fun i _ => h i
theorem HMul.hMul.meas' [Mul Y] [MeasurableMul₂ Y] {f g : X → Y} (h : Measurable f) (k : Measurable g) :
    Measurable fun x => f x * g x := h.mul k
theorem ite.meas {p : X → Prop} {d : ∀ x, Decidable (p x)} {f g : X → Y} (hp : Measurable p) (h : Measurable f) (k : Measurable g) :
    Measurable fun x => if p x then f x else g x := h.ite hp.setOf k
theorem Function.update.meas [DecidableEq ι] {f : X → ι → Y} {i : ι} {g : X → Y} (h : Measurable f) (k : Measurable g) :
    Measurable fun x => Function.update (f x) i (g x) := measurable_update'.comp (h.prodMk k)
theorem Function.update.meas' [DecidableEq ι] {f : X → ι → Y} {i j : ι} {g : X → Y} (h : Measurable f) (k : Measurable g) :
    Measurable fun x => Function.update (f x) i (g x) j := (meas h k).eval
variable (h : Measurable f) (k : Measurable g)
include h
theorem Neg.neg.meas : Measurable fun x => -f x := h.neg
theorem abs.meas : Measurable fun x => |f x| := h.abs
theorem Real.exp.meas : Measurable fun x => exp (f x) := h.exp
theorem Real.sqrt.meas : Measurable fun x => √(f x) := h.sqrt
theorem HPow.hPow.meas {n : ℕ} : Measurable fun x => f x ^ n := h.pow_const n
theorem Real.log.meas : Measurable fun x => log (f x) := h.log
theorem Inv.inv.meas : Measurable fun x => (f x)⁻¹ := h.inv
include k
theorem HAdd.hAdd.meas : Measurable fun x => f x + g x := h.add k
theorem HSub.hSub.meas : Measurable fun x => f x - g x := h.sub k
theorem HMul.hMul.meas : Measurable fun x => f x * g x := h.mul k
theorem HDiv.hDiv.meas : Measurable fun x => f x / g x := h.div k
theorem HPow.hPow.meas' : Measurable fun x => f x ^ g x := h.pow k
theorem Max.max.meas : Measurable fun x => max (f x) (g x) := h.max k
theorem Min.min.meas : Measurable fun x => min (f x) (g x) := h.min k
theorem LE.le.meas : Measurable fun x => f x ≤ g x := (measurableSet_le h k).mem
theorem LT.lt.meas : Measurable fun x => f x < g x := (measurableSet_lt h k).mem
theorem Eq.meas : Measurable fun x => f x = g x := (measurableSet_eq_fun h k).mem
end meas

theorem NiceTac.const.nice {c : ℝ} : Nice fun _ : X => c := ⟨measurable_const, _, fun _ => le_rfl⟩
theorem NiceTac.const.upos {c : ℝ} (h : 0 < c) : UPos fun _ : X => c := ⟨nice, c, h, fun _ => le_rfl⟩
theorem NiceTac.cases.nice [Finite K] [MeasurableSingletonClass K] (f : X → K → ℝ) (s : X → K) (hs : Measurable s)
    (h : ∀ k, Nice fun x => f x k) : Nice fun x => f x (s x) := by
  choose C hC using fun k => (h k).2
  --> C : K → ℝ;  hC : ∀ (k : K) (x : X), |f x k| ≤ C k
  obtain ⟨D, hD⟩ := Finite.exists_le C
  --> D : ℝ;  hD : ∀ (i : K), C i ≤ D
  exact ⟨meas f s hs fun k => (h k).1, D, fun x => (hC _ x).trans (hD _)⟩

theorem Nice.bound (h : Nice f) : ∃ C > 0, ∀ x, |f x| ≤ C :=
  let ⟨C, h⟩ := h.2; ⟨max C 1, by nice, by nice⟩

theorem Nice.of_le (h : Nice g) (l : ∀ x, |f x| ≤ g x) (m : Measurable f := by nice) : Nice f :=
  ⟨m, h.2.imp fun _ h x => (l x).trans (le_of_abs_le (h x))⟩

theorem Nice.of_nn (C : ℝ) (h0 : ∀ x, 0 ≤ f x) (l : ∀ x, f x ≤ C) (m : Measurable f := by nice) : Nice f :=
  ⟨m, C, fun x => (abs_of_nonneg (h0 x)).trans_le (l x)⟩

theorem Nice.op (h : Nice f) (k : Nice g) (o : ℝ → ℝ → ℝ) (c : Cont₂ o := by nice) : Nice fun x => o (f x) (g x) := by
  obtain ⟨h, A, hA⟩ := h
  --> h : Measurable f;  A : ℝ;  hA : ∀ (x : X), |f x| ≤ A
  obtain ⟨k, B, hB⟩ := k
  --> k : Measurable g;  B : ℝ;  hB : ∀ (x : X), |g x| ≤ B
  obtain ⟨C, hC⟩ := ((isCompact_Icc (a := -A) (b := A)).prod (isCompact_Icc (a := -B) (b := B))).bddAbove_image c.abs.continuousOn
  --> C : ℝ;  hC : C ∈ upperBounds ((fun x => |o x.1 x.2|) '' Set.Icc (-A) A ×ˢ Set.Icc (-B) B)
  exact ⟨c.measurable.comp (h.prodMk k), C, fun x => hC ⟨(f x, g x), ⟨abs_le.1 (hA x), abs_le.1 (hB x)⟩, rfl⟩⟩

theorem UPos.pos (h : UPos f) (x : X) : 0 < f x := let ⟨_, a, b⟩ := h.2; a.trans_le (b x)

theorem UPos.op (h : UPos f) (o : ℝ → ℝ) (c : ∀ ε, 0 < ε → Continuous fun a => o (max a ε) := by nice) : Nice fun x => o (f x) := by
  obtain ⟨ε, a, b⟩ := h.2
  --> ε : ℝ;  a : ε > 0;  b : ∀ (x : X), ε ≤ f x
  simpa only [max_eq_left (b _)] using h.1.op h.1 (fun a _ => o (max a ε)) (c ε a).fst'

theorem ite.nice {p : X → Prop} {d : ∀ x, Decidable (p x)} (hp : Measurable p) (h : Nice f) (k : Nice g) :
    Nice fun x => if p x then f x else g x :=
  (h.op k fun a b => max |a| |b|).of_le fun x => by split <;> simp

section nice
variable (h : Nice f) (k : Nice g)
include h
theorem Neg.neg.nice : Nice fun x => -f x := h.op h fun a _ => -a
theorem abs.nice : Nice fun x => |f x| := h.op h fun a _ => |a|
theorem Real.exp.nice : Nice fun x => exp (f x) := h.op h fun a _ => exp a
theorem Real.exp.upos : UPos fun x => exp (f x) :=
  let ⟨C, b⟩ := h.2; ⟨nice h, exp (-C), by nice, fun x => Real.exp_le_exp.2 (abs_le.1 (b x)).1⟩
theorem Real.sqrt.nice : Nice fun x => √(f x) := h.op h fun a _ => √a
theorem HPow.hPow.nice {n : ℕ} : Nice fun x => f x ^ n := h.op h fun a _ => a ^ n
include k
theorem HAdd.hAdd.nice : Nice fun x => f x + g x := h.op k (· + ·)
theorem HSub.hSub.nice : Nice fun x => f x - g x := h.op k (· - ·)
theorem HMul.hMul.nice : Nice fun x => f x * g x := h.op k (· * ·)
theorem Max.max.nice : Nice fun x => max (f x) (g x) := h.op k max
theorem Min.min.nice : Nice fun x => min (f x) (g x) := h.op k min
end nice

theorem Finset.sum.nice {s : Finset ι} {f : X → ι → ℝ} (h : ∀ i ∈ s, Nice fun x => f x i) : Nice fun x => s.sum (f x) := by
  simpa only [sum_fn] using s.sum_induction _ Nice (fun _ _ => HAdd.hAdd.nice) NiceTac.const.nice h
theorem Finset.sum.nice' {n : ℕ} {f : X → ℕ → ℝ} (h : ∀ i < n, Nice fun x => f x i) : Nice fun x => (range n).sum (f x) :=
  nice fun i k => h i (mem_range.1 k)
theorem Finset.prod.nice {s : Finset ι} {f : X → ι → ℝ} (h : ∀ i ∈ s, Nice fun x => f x i) : Nice fun x => s.prod (f x) := by
  simpa only [prod_fn] using s.prod_induction _ Nice (fun _ _ => HMul.hMul.nice) NiceTac.const.nice h

theorem Real.log.nice (h : UPos f) : Nice fun x => log (f x) := h.op log
theorem Inv.inv.nice (h : UPos f) : Nice fun x => (f x)⁻¹ := h.op (·⁻¹)
theorem HDiv.hDiv.nice {c : ℝ} (h : Nice f) : Nice fun x => f x / c := h.op h fun a _ => a / c
theorem HDiv.hDiv.nice' (h : Nice f) (k : UPos g) : Nice fun x => f x / g x := HMul.hMul.nice h (Inv.inv.nice k)

theorem UPos.mono (h : UPos f) (l : ∀ x, f x ≤ g x) (k : Nice g := by nice) : UPos g :=
  ⟨k, h.2.imp fun _ h => ⟨h.1, fun x => (h.2 x).trans (l x)⟩⟩
theorem UPos.of_exp (g : X → ℝ) (e : ∀ x, exp (g x) = f x) (h : Nice g := by nice) : UPos f := funext e ▸ Real.exp.upos h

theorem HAdd.hAdd.upos (k : UPos g) (p : ∀ x, 0 ≤ f x) (h : Nice f) : UPos fun x => f x + g x := k.mono (by nice)
theorem HAdd.hAdd.upos' (h : UPos f) (p : ∀ x, 0 ≤ g x) (k : Nice g) : UPos fun x => f x + g x := h.mono (by nice)
theorem Max.max.upos (k : UPos g) (h : Nice f) : UPos fun x => max (f x) (g x) := k.mono (by nice)
theorem Max.max.upos' (h : UPos f) (k : Nice g) : UPos fun x => max (f x) (g x) := h.mono (by nice)
theorem HMul.hMul.upos (h : UPos f) (k : UPos g) : UPos fun x => f x * g x :=
  .of_exp (fun x => log (f x) + log (g x)) fun x => by rw [Real.exp_add, Real.exp_log (h.pos x), Real.exp_log (k.pos x)]
theorem Min.min.upos (h : UPos f) (k : UPos g) : UPos fun x => min (f x) (g x) :=
  let ⟨a, _, ha⟩ := h.2; let ⟨b, _, hb⟩ := k.2; ⟨by nice, min a b, by nice, fun x => min_le_min (ha x) (hb x)⟩
theorem ite.upos {p : X → Prop} {d : ∀ x, Decidable (p x)} (hp : Measurable p) (h : UPos f) (k : UPos g) :
    UPos fun x => if p x then f x else g x := (Min.min.upos h k).mono fun x => by split <;> simp
theorem UPos.rpow (h : UPos f) (k : Nice g) : UPos fun x => f x ^ g x :=
  .of_exp _ fun x => (Real.rpow_def_of_pos (h.pos x) _).symm
theorem HPow.hPow.upos {n : ℕ} (h : UPos f) : UPos fun x => f x ^ n := by simpa using h.rpow (g := fun _ => n) (by nice)
alias HPow.hPow.upos' := UPos.rpow
theorem Inv.inv.upos (h : UPos f) : UPos fun x => (f x)⁻¹ := by simpa [Real.rpow_neg_one] using h.rpow (g := fun _ => -1) (by nice)
theorem Real.sqrt.upos (h : UPos f) : UPos fun x => √(f x) := by simp only [Real.sqrt_eq_rpow]; /-> ⊢ UPos fun x => f x ^ (1 / 2) -/ nice
theorem HDiv.hDiv.upos (h : UPos f) (k : UPos g) : UPos fun x => f x / g x := HMul.hMul.upos h (Inv.inv.upos k)
theorem Finset.prod.upos {s : Finset ι} {f : X → ι → ℝ} (h : ∀ i ∈ s, UPos fun x => f x i) : UPos fun x => s.prod (f x) := by
  simpa only [prod_fn] using s.prod_induction _ UPos (fun _ _ => HMul.hMul.upos) (NiceTac.const.upos one_pos) h

theorem Continuous.toUPos [TopologicalSpace X] [Cpt X] (h : Continuous f) (p : ∀ x, 0 < f x) : UPos f := by
  have := h.log fun x => (p x).ne'
  --> this : Continuous[inst✝¹, _] fun x => Real.log (f x)
  exact .of_exp _ fun x => Real.exp_log (p x)

/-- The indicator of a proposition. -/
def ind (p : Prop) : ℝ := open Classical in if p then 1 else 0

section ind
variable {p q : Prop}
theorem ind_eq [Decidable p] : ind p = if p then 1 else 0 := by unfold ind; congr
@[simp] theorem ind_true : ind True = 1 := if_pos trivial
@[simp] theorem ind_false : ind False = 0 := if_neg id
theorem ind_pos (h : p) : ind p = 1 := if_pos h
theorem ind_neg (h : ¬p) : ind p = 0 := if_neg h
@[simp] theorem ind.nn : 0 ≤ ind p := by nice
@[simp] theorem ind.le : ind p ≤ 1 := by unfold ind; nice
theorem ind.nice {p : X → Prop} (h : Measurable p) : Nice fun x => ind (p x) := by nice
theorem ind_and : ind (p ∧ q) = ind p * ind q := by by_cases p <;> simp [*]
theorem ind_not : ind (¬p) = 1 - ind p := by by_cases p <;> simp [*]
@[gcongr] theorem ind_mono (h : p → q) : ind p ≤ ind q := by by_cases p <;> simp [*]
theorem ind_mul_le {a b : ℝ} (h : p → a ≤ b) (k : 0 ≤ b := by nice) : ind p * a ≤ b := by by_cases p <;> simp [*]
theorem ind_forall [Fintype ι] {p : ι → Prop} : ind (∀ i, p i) = ∏ i, ind (p i) := by classical simp [ind_eq, prod_boole]
attribute [irreducible] ind
end ind

theorem NiceTac.all.meas [Countable ι] (p : X → ι → Prop) (h : ∀ i, Measurable fun x => p x i) : Measurable fun x => ∀ i, p x i :=
  .forall h
theorem NiceTac.imp.meas (p q : X → Prop) (h : Measurable p) (k : Measurable q) : Measurable fun x => p x → q x := h.imp k
theorem Exists.meas [Countable ι] {p : X → ι → Prop} (h : ∀ i, Measurable fun x => p x i) : Measurable fun x => Exists (p x) :=
  .exists h

open Lean Meta Mathlib.Meta.Positivity in
@[positivity (_ : ℝ)] def NiceTac.positivity : PositivityExt where
  eval {_ α} _ pα e := match pα with
    | none => return .none
    | some _ => do
      unless (← whnfR α).isConstOf ``Real do return .none
      try return .positive (← NiceTac.run (NiceTac.rel true e))
      catch _ => return .nonnegative (← NiceTac.run (NiceTac.rel false e))

end

section -- SM
/-! Finite signed measures, as functionals that are linear on all functions. -/
open MeasureTheory

macro "nsimp " "[" l:Lean.Parser.Tactic.simpLemma,* "]" loc:(Lean.Parser.Tactic.location)? : tactic =>
  `(tactic| simp (disch := nice) only [$l,*] $[$loc]?)

structure IsLin {X : Type} (L : (X → ℝ) → ℝ) : Prop where
  add : ∀ f g : X → ℝ, L (fun x => f x + g x) = L f + L g
  cmul : ∀ (c : ℝ) (f : X → ℝ), L (fun x => c * f x) = c * L f

namespace IsLin
variable {X ι : Type} {L : (X → ℝ) → ℝ} (h : IsLin L) (c : ℝ) (f g : X → ℝ)
include h
theorem zero : L (fun _ => 0) = 0 := by simpa using h.cmul 0 0
theorem mulc : L (fun x => f x * c) = L f * c := by simpa only [mul_comm] using h.cmul c f
theorem neg : L (fun x => -f x) = -L f := by simpa using h.cmul (-1) f
theorem sub : L (fun x => f x - g x) = L f - L g := by simp only [sub_eq_add_neg, h.add, h.neg]
theorem sum (s : Finset ι) (f : ι → X → ℝ) : L (fun x => ∑ i ∈ s, f i x) = ∑ i ∈ s, L (f i) := by
  induction s using Finset.cons_induction <;> simp only [sum_empty, sum_cons, h.zero, h.add, *]
end IsLin

theorem Finset.isLin {X : Type} (s : Finset X) : IsLin s.sum := ⟨fun _ _ => sum_add_distrib, fun _ _ => (mul_sum ..).symm⟩

variable {X Y W ι : Type} [MeasurableSpace X] [MeasurableSpace Y] [MeasurableSpace W]

/-- Convergence of a sequence. -/
notation:50 f:51 " ~> " a:51 => Tendsto f atTop (𝓝 a)

structure SM (X : Type) [MeasurableSpace X] where
  toFun : (X → ℝ) → ℝ
  lim' : ∀ (f : ℕ → X → ℝ) (g : X → ℝ), Nice₂ f → (∀ x, (f · x) ~> g x) → (fun n => toFun (f n)) ~> toFun g
  lin' : IsLin toFun := by constructor <;> intros <;> simp [mul_add, mul_sub, sum_add_distrib, mul_sum] <;> ring

@[coe] def SM.E (μ : SM X) (f : X → ℝ) : ℝ := μ.toFun f
instance : CoeFun (SM X) fun _ => (X → ℝ) → ℝ := ⟨SM.E⟩

class Pos (μ : SM X) : Prop where
  nn : ∀ f : X → ℝ, Nice f → (∀ x, 0 ≤ f x) → 0 ≤ μ f

class Prob (μ : SM X) : Prop extends Pos μ where
  one : μ (fun _ => 1) = 1

structure SM.Eqv (μ ν : SM X) : Prop where
  out : ∀ f, Nice f → μ f = ν f
infix:50 " ≡ " => SM.Eqv

/-- A monotone class of functions. -/
structure MClass (P : (X → ℝ) → Prop) : Prop where
  lin : ∀ f g c, P f → P g → P fun x => f x + c * g x
  lim : ∀ (f : ℕ → X → ℝ) (g : X → ℝ), Nice₂ f → (∀ x, (f · x) ~> g x) → (∀ n, P (f n)) → P g

theorem Nice.seq {f : ℕ → X → ℝ} (C : ℝ) (h : ∀ n x, |f n x| ≤ C) (m : ∀ n, Measurable (f n) := by nice) : Nice₂ f :=
  ⟨by nice, C, fun _ => h _ _⟩

theorem sum_ind_disjoint {X : Type} {s : ℕ → Set X} (d : Pairwise (Function.onFun Disjoint s)) (x : X) :
    HasSum (fun i => ind (x ∈ s i)) (ind (x ∈ ⋃ i, s i)) := by
  by_cases! h : ∃ i, x ∈ s i
  --> h : ∃ i, x ∈ s i
  · obtain ⟨i, hi⟩ := h
    --> i : ℕ;  hi : x ∈ s i
    rw [ind_pos (Set.mem_iUnion.2 ⟨i, hi⟩), ← ind_pos hi]
    --> ⊢ HasSum (fun i => ind (x ∈ s i)) (ind (x ∈ s i))
    exact hasSum_single i fun j hj => ind_neg ((d hj).notMem_of_mem_right hi)
  --> h : ∀ (i : ℕ), x ∉ s i
  · simp [h]

theorem Membership.mem.meas {s : Set Y} {f : X → Y} (h : MeasurableSet s) (m : Measurable f) : Measurable fun x => f x ∈ s :=
  h.mem.comp m

theorem Nice.partialSums {f : ℕ → X → ℝ} {g : X → ℝ} (h : ∀ x, HasSum (f · x) (g x)) (p : ∀ n x, 0 ≤ f n x := by nice)
    (m : ∀ n, Measurable (f n) := by nice) (hg : Nice g := by nice) : Nice fun p : ℕ × X => ∑ i ∈ range p.1, f i p.2 :=
  let ⟨C, b⟩ := hg.2
  .seq (f := fun n x => ∑ i ∈ range n, f i x) C fun n x =>
    (abs_of_nonneg (by nice)).trans_le ((sum_le_hasSum _ (by nice) (h x)).trans (le_of_abs_le (b x)))

namespace MClass
theorem of_sets {P : (X → ℝ) → Prop} (h : MClass P) {S : Set (Set X)} (hS : ‹MeasurableSpace X› = .generateFrom S)
    (pi : IsPiSystem S) (one : .univ ∈ S) (basic : ∀ s ∈ S, P fun x => ind (x ∈ s)) (f : X → ℝ) (hf : Nice f) : P f := by
  have h1 := basic _ one
  --> h1 : P fun x => ind (x ∈ Set.univ)
  have h0 : P fun _ => 0 := by simpa using h.lin _ _ (-1) h1 h1
  --> h0 : P fun x => 0
  have hs : ∀ s, MeasurableSet s → P fun x => ind (x ∈ s) := by
    refine MeasurableSpace.induction_on_inter hS pi (by simpa) basic (fun s _ k => ?_) fun s d m k => ?_
    --> s : Set X;  x✝ : MeasurableSet s;  k : P fun x => ind (x ∈ s)  ⊢ P fun x => ind (x ∈ sᶜ)
    · simpa [ind_not, sub_eq_add_neg] using h.lin _ _ (-1) h1 k
    --> s : ℕ → Set X;  d : Pairwise (Function.onFun Disjoint s);  m : ∀ (i : ℕ), MeasurableSet (s i)
    --> k : ∀ (i : ℕ), P fun x => ind (x ∈ s i)  ⊢ P fun x => ind (x ∈ ⋃ i, s i)
    refine h.lim (fun n x => ∑ i ∈ range n, ind (x ∈ s i)) _ ?_ (fun x => (sum_ind_disjoint d x).tendsto_sum_nat) fun n => ?_
    --> ⊢ Nice fun p => ∑ i ∈ range p.1, ind (p.2 ∈ s i)
    · have := MeasurableSet.iUnion m
      --> this : MeasurableSet (⋃ b, s b)
      exact .partialSums (sum_ind_disjoint d)
    --> n : ℕ  ⊢ P fun x => ∑ i ∈ range n, ind (x ∈ s i)
    induction n with
    --> ⊢ P fun x => ∑ i ∈ range 0, ind (x ∈ s i)
    | zero => exact h0
    --> ih : P fun x => ∑ i ∈ range n, ind (x ∈ s i)  ⊢ P fun x => ∑ i ∈ range (n + 1), ind (x ∈ s i)
    | succ n ih => simpa [sum_range_succ] using h.lin _ _ 1 ih (k n)
  obtain ⟨C, C0, b⟩ := hf.bound
  --> C : ℝ;  C0 : C > 0;  b : ∀ (x : X), |f x| ≤ C
  have z : (0 : ℝ) ∈ {a | |a| ≤ C} := by simpa using C0.le
  refine h.lim (fun n => SimpleFunc.approxOn f hf.1 _ 0 z n) f (.seq C (SimpleFunc.approxOn_mem hf.1 z) fun _ => SimpleFunc.measurable _)
    (fun x => SimpleFunc.tendsto_approxOn _ _ (subset_closure (b x))) fun n => ?_
  --> n : ℕ  ⊢ P ⇑(SimpleFunc.approxOn f ⋯ {a | |a| ≤ C} 0 z n)
  induction SimpleFunc.approxOn f hf.1 _ 0 z n using SimpleFunc.induction with
  --> c : ℝ;  s : Set X;  m : MeasurableSet s
  --> ⊢ P ⇑(SimpleFunc.piecewise s m (SimpleFunc.const X c) (SimpleFunc.const X 0))
  | @const c s m => convert h.lin _ _ c h0 (hs s m) with x; /-> x : X  ⊢ (SimpleFunc.piecewise s m (SimpleFunc.const X c) (SimpleFunc.const X 0)) x = 0 + c * ind (x ∈ s) -/ by_cases x ∈ s <;> simp [*]
  --> f✝ g✝ : SimpleFunc X ℝ;  a✝ : Disjoint (Function.support ⇑f✝) (Function.support ⇑g✝);  a : P ⇑f✝
  --> b : P ⇑g✝  ⊢ P ⇑(f✝ + g✝)
  | add _ a b => simpa [Pi.add_def] using h.lin _ _ 1 a b

theorem of_prod {P : (X × Y → ℝ) → Prop} (h : MClass P) (b : ∀ f g, Nice f → Nice g → P fun p => f p.1 * g p.2) :
    ∀ f, Nice f → P f :=
  h.of_sets generateFrom_prod.symm isPiSystem_prod ⟨_, .univ, _, .univ, by simp⟩ <| by
    --> ⊢ ∀ s ∈ Set.image2 (fun x1 x2 => x1 ×ˢ x2) {s | MeasurableSet s} {t | MeasurableSet t}, P fun x => ind (x ∈ s)
    rintro _ ⟨s, (hs : MeasurableSet s), t, (ht : MeasurableSet t), rfl⟩
    --> s : Set X;  hs : MeasurableSet s;  t : Set Y;  ht : MeasurableSet t
    --> ⊢ P fun x => ind (x ∈ (fun x1 x2 => x1 ×ˢ x2) s t)
    simpa [ind_and] using b (fun x => ind (x ∈ s)) (fun x => ind (x ∈ t)) (by nice) (by nice)

theorem of_pi [Fintype ι] {P : ((ι → X) → ℝ) → Prop} (h : MClass P)
    (b : ∀ f : ι → X → ℝ, (∀ i, Nice (f i)) → P fun x => ∏ i, f i (x i)) : ∀ f, Nice f → P f :=
  h.of_sets generateFrom_pi.symm isPiSystem_pi ⟨fun _ => .univ, by simp⟩ <| by
    --> ⊢ ∀ s ∈ Set.univ.pi '' Set.univ.pi fun i => {s | MeasurableSet s}, P fun x => ind (x ∈ s)
    rintro _ ⟨s, hs, rfl⟩
    --> s : ι → Set X;  hs : s ∈ Set.univ.pi fun i => {s | MeasurableSet s}
    --> ⊢ P fun x => ind (x ∈ Set.univ.pi s)
    have m (i) : MeasurableSet (s i) := hs i trivial
    simpa [ind_forall] using b (fun i x => ind (x ∈ s i)) (by nice)

theorem of_cont [TopologicalSpace X] [Cpt X] {P : (X → ℝ) → Prop} (h : MClass P) (b : ∀ f, Continuous f → P f) :
    ∀ f, Nice f → P f :=
  h.of_sets (BorelSpace.measurable_eq.trans borel_eq_generateFrom_isClosed) isPiSystem_isClosed isClosed_univ fun s (c : IsClosed s) => by
    --> ⊢ P fun x => ind (x ∈ s)
    have this (n) : Continuous fun x => (c.apprSeq n x : ℝ) := by fun_prop
    refine h.lim (fun n x => c.apprSeq n x) _ (.seq (f := fun n x => c.apprSeq n x) 1 fun n x => ?_) (fun x => ?_) fun n => b _ (this n)
    --> n : ℕ;  x : X  ⊢ |↑((c.apprSeq n) x)| ≤ 1
    · simpa using HasOuterApproxClosed.apprSeq_apply_le_one c n x
    --> x : X  ⊢ (fun x_1 => ↑((c.apprSeq x_1) x)) ~> ind (x ∈ s)
    convert NNReal.tendsto_coe.2 ((HasOuterApproxClosed.tendsto_apprSeq c).apply_nhds x)
    --> ⊢ ind (x ∈ s) = ↑(s.indicator (fun x => 1) x)
    by_cases x ∈ s <;> simp [*]
end MClass

namespace SM
variable (μ ν : SM X) (c : ℝ) (f g : X → ℝ)
theorem lin : IsLin μ := μ.lin'
@[simp] theorem e_add : μ (fun x => f x + g x) = μ f + μ g := μ.lin.add ..
@[simp] theorem e_sub : μ (fun x => f x - g x) = μ f - μ g := μ.lin.sub ..
@[simp] theorem e_neg : μ (fun x => -f x) = -μ f := μ.lin.neg ..
@[simp] theorem e_cmul : μ (fun x => c * f x) = c * μ f := μ.lin.cmul ..
@[simp] theorem e_mulc : μ (fun x => f x * c) = μ f * c := μ.lin.mulc ..
@[simp] theorem e_div : μ (fun x => f x / c) = μ f / c := μ.lin.mulc ..
@[simp] theorem e_zero : μ (fun _ => 0) = 0 := μ.lin.zero
@[simp] theorem e_sum (s : Finset ι) (f : X → ι → ℝ) : μ (fun x => s.sum (f x)) = ∑ i ∈ s, μ (f · i) := μ.lin.sum ..
@[simp high] theorem e_const [h : Prob μ] : μ (fun _ => c) = c := by simpa only [h.one, mul_one] using μ.e_cmul c fun _ => 1
theorem e_const' : μ (fun _ => c) = c * μ fun _ => 1 := by rw [← e_cmul, mul_one]
theorem congr {f g : X → ℝ} (h : ∀ x, f x = g x) : μ f = μ g := congrArg _ (funext h)

theorem lim {f : ℕ → X → ℝ} {g : X → ℝ} (h : ∀ x, (f · x) ~> g x) (n : Nice₂ f := by nice) : (fun n => μ (f n)) ~> μ g :=
  μ.lim' f g n h

instance : Add (SM X) := ⟨fun μ ν => { toFun f := μ f + ν f, lim' _ _ n h := (μ.lim h n).add (ν.lim h n) }⟩
instance : Sub (SM X) := ⟨fun μ ν => { toFun f := μ f - ν f, lim' _ _ n h := (μ.lim h n).sub (ν.lim h n) }⟩
instance : SMul ℝ (SM X) := ⟨fun c μ => { toFun f := c * μ f, lim' _ _ n h := (μ.lim h n).const_mul c }⟩
protected def sum (s : Finset ι) (μ : ι → SM X) : SM X :=
  { toFun f := ∑ i ∈ s, μ i f, lim' _ _ n h := tendsto_finsetSum _ fun _ _ => lim _ h n }
def dirac (x : X) : SM X := { toFun f := f x, lim' _ _ _ h := h x }
def map (h : X → Y) (m : Measurable h := by nice) : SM Y :=
  { toFun f := μ fun x => f (h x), lim' _ _ _ l := μ.lim fun x => l (h x) }
def dens (w : X → ℝ) (m : Nice w := by nice) : SM X :=
  ⟨fun f => μ fun x => w x * f x, fun _ _ _ l => μ.lim fun x => (l x).const_mul (w x), by simp [mul_add], by simp [mul_left_comm (w _)]⟩

@[simp] theorem add_apply : (μ + ν) f = μ f + ν f := rfl
@[simp] theorem sub_apply : (μ - ν) f = μ f - ν f := rfl
@[simp] theorem smul_apply : (c • μ) f = c * μ f := rfl
@[simp] theorem sum_apply (s : Finset ι) (μ : ι → SM X) : SM.sum s μ f = ∑ i ∈ s, μ i f := rfl
@[simp] theorem dirac_apply (x : X) : dirac x f = f x := rfl
@[simp] theorem map_apply (h : X → Y) (m) (f : Y → ℝ) : μ.map h m f = μ fun x => f (h x) := rfl
@[simp] theorem dens_apply (m) : μ.dens g m f = μ fun x => g x * f x := rfl

theorem exists_ofM (m : Measure X) [IsFiniteMeasure m] : ∃ μ : SM X, ∀ f, Integrable f m → μ f = ∫ x, f x ∂m := by
  let S : Submodule ℝ (X → ℝ) := ⟨⟨⟨{f | Integrable f m}, Integrable.add⟩, integrable_zero ..⟩, fun c _ => Integrable.smul c⟩
  obtain ⟨L, h⟩ := LinearMap.exists_extend (p := S) ⟨⟨fun f => ∫ x, f.1 x ∂m, fun f g => integral_add f.2 g.2⟩, fun c f => integral_smul c f.1⟩
  --> L : (X → ℝ) →ₗ[ℝ] ℝ
  --> h : L ∘ₗ S.subtype = { toFun := fun f => ∫ (x : X), ↑f x ∂m, map_add' := ⋯, map_smul' := ⋯ }
  have e (f) (i : Integrable f m) : L f = ∫ x, f x ∂m := congr($h ⟨f, i⟩)
  refine ⟨⟨L, fun f g ⟨a, C, b⟩ l => ?_, L.map_add, L.map_smul⟩, e⟩
  --> f : ℕ → X → ℝ;  g : X → ℝ;  x✝ : Nice fun p => f p.1 p.2;  l : ∀ (x : X), (fun x_1 => f x_1 x) ~> g x
  --> a : Measurable fun p => f p.1 p.2;  C : ℝ;  b : ∀ (x : ℕ × X), |f x.1 x.2| ≤ C
  --> ⊢ (fun n => L (f n)) ~> L g
  have a (n) : AEStronglyMeasurable (f n) m := Measurable.aestronglyMeasurable (by nice)
  rw [e g (.of_bound (aestronglyMeasurable_of_tendsto_ae _ a (ae_of_all _ l)) C (ae_of_all _ fun x => le_of_tendsto' (l x).abs fun n => b (n, x)))]
  --> ⊢ (fun n => L (f n)) ~> ∫ (x : X), g x ∂m
  exact (tendsto_integral_of_dominated_convergence _ a (integrable_const C) (fun n => ae_of_all _ fun x => b (n, x)) (ae_of_all _ l)).congr
    fun n => (e _ (.of_bound (a n) C (ae_of_all _ fun x => b (n, x)))).symm

@[irreducible] def ofM (m : Measure X) [IsFiniteMeasure m] : SM X := (exists_ofM m).choose

variable {f g}
theorem _root_.Nice.int (h : Nice f) (m : Measure X) [IsFiniteMeasure m] : Integrable f m :=
  let ⟨C, b⟩ := h.2; .of_bound h.1.aestronglyMeasurable C (ae_of_all _ b)
theorem ofM_int {m : Measure X} [IsFiniteMeasure m] (h : Integrable f m) : ofM m f = ∫ x, f x ∂m := by
  rw [ofM]; /-> ⊢ ↑⋯.choose f = ∫ (x : X), f x ∂m -/ exact (exists_ofM m).choose_spec f h
theorem ofM_apply {m : Measure X} [IsFiniteMeasure m] (h : Nice f := by nice) : ofM m f = ∫ x, f x ∂m := ofM_int (h.int m)
theorem ofM_ind (m : Measure X) [IsFiniteMeasure m] {s : Set X} (h : MeasurableSet s) : ofM m (fun x => ind (x ∈ s)) = m.real s := by
  classical rw [ofM_apply, ← integral_indicator_one h]; /-> ⊢ ∫ (x : X), ind (x ∈ s) ∂m = ∫ (x : X), s.indicator 1 x ∂m -/ simp [Set.indicator, ind_eq]

theorem eqClass : MClass fun f => μ f = ν f :=
  ⟨by simp +contextual, fun _ _ n l e => tendsto_nhds_unique ((μ.lim l n).congr e) (ν.lim l n)⟩

theorem measClass (κ : Y → SM X) : MClass fun f => Measurable fun y => κ y f :=
  ⟨by simp only [e_add, e_cmul]; nice, fun _ _ n l e => measurable_of_tendsto_metrizable e (tendsto_pi_nhds.2 fun _ => lim _ l n)⟩

namespace Eqv
variable {μ ν} {ρ : SM X}
theorem eq (h : μ ≡ ν) (n : Nice f := by nice) : μ f = ν f := h.1 f n
@[refl] theorem refl (μ : SM X) : μ ≡ μ := ⟨fun _ _ => rfl⟩
@[symm] theorem symm (h : μ ≡ ν) : ν ≡ μ := ⟨fun _ n => (h.eq n).symm⟩
@[trans] theorem trans (h : μ ≡ ν) (k : ν ≡ ρ) : μ ≡ ρ := ⟨fun _ n => (h.eq n).trans (k.eq n)⟩
theorem of_sets (h : ∀ s, MeasurableSet s → μ (fun x => ind (x ∈ s)) = ν fun x => ind (x ∈ s)) : μ ≡ ν :=
  ⟨(eqClass μ ν).of_sets MeasurableSpace.generateFrom_measurableSet.symm MeasurableSpace.isPiSystem_measurableSet .univ h⟩
theorem of_cont [TopologicalSpace X] [Cpt X] (h : ∀ f, Continuous f → μ f = ν f) : μ ≡ ν := ⟨(eqClass μ ν).of_cont h⟩
end Eqv

theorem E.nn {μ : SM X} [p : Pos μ] (h : ∀ x, 0 ≤ f x) (n : Nice f := by nice) : 0 ≤ μ f := p.1 f n h

instance (m : Measure X) [IsFiniteMeasure m] : Pos (ofM m) := ⟨fun _ n h => ofM_apply (m := m) n ▸ integral_nonneg h⟩
instance (m : Measure X) [IsProbabilityMeasure m] : Prob (ofM m) := ⟨by rw [ofM_apply]; /-> ⊢ ∫ (x : X), 1 ∂m = 1 -/ simp⟩
instance (x : X) : Prob (dirac x) := { nn := fun _ _ h => h x, one := rfl }
instance [Pos μ] [Pos ν] : Pos (μ + ν) := ⟨by simp only [add_apply]; /-> ⊢ ∀ (f : X → ℝ), Nice f → (∀ (x : X), 0 ≤ f x) → 0 ≤ ↑μ f + ↑ν f -/ nice⟩
instance (s : Finset ι) (μ : ι → SM X) [∀ i, Pos (μ i)] : Pos (.sum s μ) := ⟨by simp only [sum_apply]; /-> ⊢ ∀ (f : X → ℝ), Nice f → (∀ (x : X), 0 ≤ f x) → 0 ≤ ∑ i ∈ s, ↑(μ i) f -/ nice⟩
instance [Pos μ] (h : X → Y) (m) : Pos (μ.map h m) := ⟨by simp only [map_apply]; /-> ⊢ ∀ (f : Y → ℝ), Nice f → (∀ (x : Y), 0 ≤ f x) → 0 ≤ ↑μ fun x => f (h x) -/ nice⟩
instance [Prob μ] (h : X → Y) (m) : Prob (μ.map h m) := ⟨by simp⟩
theorem pos_smul [Pos μ] (h : 0 ≤ c := by nice) : Pos (c • μ) := ⟨by simp only [smul_apply]; /-> ⊢ ∀ (f : X → ℝ), Nice f → (∀ (x : X), 0 ≤ f x) → 0 ≤ c * ↑μ f -/ nice⟩
theorem pos_dens [Pos μ] (w : X → ℝ) (h : ∀ x, 0 ≤ w x := by nice) (m : Nice w := by nice) : Pos (μ.dens w) :=
  ⟨by simp only [dens_apply]; /-> ⊢ ∀ (f : X → ℝ), Nice f → (∀ (x : X), 0 ≤ f x) → 0 ≤ ↑μ fun x => w x * f x -/ nice⟩

@[gcongr] theorem mono [Pos μ] (h : ∀ x, f x ≤ g x) (n : Nice fun x => g x - f x := by nice) : μ f ≤ μ g := by
  rw [← sub_nonneg, ← e_sub]; /-> ⊢ 0 ≤ ↑μ fun x => g x - f x -/ nice

theorem abs_le [Pos μ] (h : ∀ x, |f x| ≤ g x) (m : Measurable f := by nice) (n : Nice g := by nice) : |μ f| ≤ μ g := by
  have := n.of_le h
  --> this : Nice f
  exact abs_le'.2 ⟨μ.mono fun x => le_of_abs_le (h x), μ.e_neg f ▸ μ.mono fun x => (abs_le'.1 (h x)).2⟩

theorem jordan : ∃ (a b : Measure X) (_ : IsFiniteMeasure a) (_ : IsFiniteMeasure b), μ ≡ ofM a - ofM b := by
  let v : SignedMeasure X := open Classical in
    { measureOf' s := if MeasurableSet s then μ fun x => ind (x ∈ s) else 0
      empty' := by simp
      not_measurable' _ h := if_neg h
      m_iUnion' s m d := by
        --> s : ℕ → Set X;  m : ∀ (i : ℕ), MeasurableSet (s i);  d : Pairwise (Function.onFun Disjoint s)
        --> ⊢ HasSum (fun i => if MeasurableSet (s i) then ↑μ fun x => ind (x ∈ s i) else 0) (if MeasurableSet (⋃ i, s i) then ↑μ fun x => ind (x ∈ ⋃ i, s i) else 0)
        simp only [m, MeasurableSet.iUnion m, if_true]
        --> ⊢ HasSum (fun i => ↑μ fun x => ind (x ∈ s i)) (↑μ fun x => ind (x ∈ ⋃ i, s i))
        refine tendsto_of_seq_tendsto (k := atTop) fun t ht => ?_
        --> t : ℕ → Finset ℕ;  ht : Tendsto t atTop atTop
        --> ⊢ (fun s_1 => ∑ b ∈ s_1, (fun i => ↑μ fun x => ind (x ∈ s i)) b) ∘ t ~> ↑μ fun x => ind (x ∈ ⋃ i, s i)
        simpa [Function.comp_def] using μ.lim (f := fun n x => ∑ i ∈ t n, ind (x ∈ s i)) (fun x => (Tendsto.comp (sum_ind_disjoint d x) ht :))
          (.seq (f := fun n x => ∑ i ∈ t n, ind (x ∈ s i)) 1 fun n x =>
            (abs_of_nonneg (by nice)).trans_le ((sum_le_hasSum _ (by nice) (sum_ind_disjoint d x)).trans ind.le)) }
  refine ⟨v.toJordanDecomposition.posPart, v.toJordanDecomposition.negPart, inferInstance, inferInstance, .of_sets fun s m => ?_⟩
  --> s : Set X;  m : MeasurableSet s
  --> ⊢ (↑μ fun x => ind (x ∈ s)) = ↑(ofM v.toJordanDecomposition.posPart - ofM v.toJordanDecomposition.negPart) fun x => ind (x ∈ s)
  rw [sub_apply, ofM_ind _ m, ofM_ind _ m, ← Measure.toSignedMeasure_sub_apply m]
  --> ⊢ (↑μ fun x => ind (x ∈ s)) = (v.toJordanDecomposition.posPart.toSignedMeasure - v.toJordanDecomposition.negPart.toSignedMeasure) s
  exact (congr($v.toSignedMeasure_toJordanDecomposition s).trans (if_pos m)).symm

theorem exists_m : ∃ (m : Measure X) (_ : IsFiniteMeasure m), Pos μ → μ ≡ ofM m := by
  obtain ⟨a, b, _, _, h⟩ := μ.jordan
  --> a b : Measure X;  w✝¹ : IsFiniteMeasure a;  w✝ : IsFiniteMeasure b;  h : μ ≡ ofM a - ofM b
  refine ⟨a - b, inferInstance, fun _ => ?_⟩
  --> x✝ : Pos μ  ⊢ μ ≡ ofM (a - b)
  have e {s} (m : MeasurableSet s) : μ (fun x => ind (x ∈ s)) = a.real s - b.real s := by rw [h.eq, sub_apply, ofM_ind _ m, ofM_ind _ m]
  have l : b ≤ a := Measure.le_iff.2 fun s m => by simpa [Measure.real] using (E.nn (by nice)).trans_eq (e m)
  refine .of_sets fun s m => ?_
  --> s : Set X;  m : MeasurableSet s  ⊢ (↑μ fun x => ind (x ∈ s)) = ↑(ofM (a - b)) fun x => ind (x ∈ s)
  simp [e m, ofM_ind _ m, Measure.real, Measure.sub_apply m l, ENNReal.toReal_sub_of_le (l s)]

/-- The measure that a positive functional stands for. -/
def m : Measure X := μ.exists_m.choose
instance : IsFiniteMeasure μ.m := μ.exists_m.choose_spec.1
theorem eqv_m [h : Pos μ] : μ ≡ ofM μ.m := μ.exists_m.choose_spec.2 h
theorem eq_integral [Pos μ] (n : Nice f := by nice) : μ f = ∫ x, f x ∂μ.m := by rw [μ.eqv_m.eq, ofM_apply]
theorem m_real [Pos μ] {s : Set X} (h : MeasurableSet s) : μ.m.real s = μ fun x => ind (x ∈ s) := by rw [μ.eqv_m.eq, ofM_ind _ h]
instance [Prob μ] : IsProbabilityMeasure μ.m := isProbabilityMeasure_iff_real.2 (by simp [m_real])

/-- A bound on the total variation. -/
def Bnd (C : ℝ) : Prop := ∀ f B, Nice f → 0 ≤ B → (∀ x, |f x| ≤ B) → |μ f| ≤ B * C

theorem bnd [Pos μ] : μ.Bnd (μ fun _ => 1) := fun f B _ _ h => (μ.abs_le h).trans_eq (μ.e_const' B)
theorem bnd_one [Prob μ] : μ.Bnd 1 := by simpa using μ.bnd

theorem Bnd.sub {μ ν : SM X} {C D : ℝ} (h : μ.Bnd C) (k : ν.Bnd D) : (μ - ν).Bnd (C + D) := fun f B n p b => by
  --> ⊢ |↑(μ - ν) f| ≤ B * (C + D)
  rw [mul_add]; /-> ⊢ |↑(μ - ν) f| ≤ B * C + B * D -/ exact (abs_sub _ _).trans (add_le_add (h f B n p b) (k f B n p b))

theorem exists_bnd : ∃ C, μ.Bnd C :=
  let ⟨a, b, _, _, h⟩ := μ.jordan; ⟨_, fun f B n => h.eq n ▸ (ofM a).bnd.sub (ofM b).bnd f B n⟩
end SM

/-- A measurable and bounded family. -/
def Kern (κ : X → SM Y) : Prop :=
  ∀ (W : Type) [MeasurableSpace W] (g : W → X) (k : W → Y → ℝ), Measurable g → Nice₂ k → Nice fun w => κ (g w) (k w)

theorem Kern.of {κ : X → SM Y} {C : ℝ} (b : ∀ x, (κ x).Bnd C) (m : ∀ f, Nice f → Measurable fun x => κ x f) : Kern κ := by
  intro W _ g k hg hk
  --> W : Type;  g : W → X;  k : W → Y → ℝ;  hg : Measurable g;  hk : Nice fun p => k p.1 p.2
  --> ⊢ Nice fun w => ↑(κ (g w)) (k w)
  obtain ⟨B, p, l⟩ := hk.bound
  --> B : ℝ;  p : B > 0;  l : ∀ (x : W × Y), |k x.1 x.2| ≤ B
  refine ⟨(SM.measClass fun w => (κ (g w)).map (Prod.mk w)).of_prod ?_ _ hk, _, fun w => b _ _ B (by nice) p.le fun y => l (w, y)⟩
  --> ⊢ ∀ (f : W → ℝ) (g_1 : Y → ℝ), Nice f → Nice g_1 → Measurable fun y => ↑((κ (g y)).map (Prod.mk y) ⋯) fun p => f p.1 * g_1 p.2
  intro f h _ n
  --> f : W → ℝ;  h : Y → ℝ;  a✝ : Nice f;  n : Nice h
  --> ⊢ Measurable fun y => ↑((κ (g y)).map (Prod.mk y) ⋯) fun p => f p.1 * h p.2
  have := m h n
  --> this : Measurable fun x => ↑(κ x) h
  simp only [SM.map_apply, SM.e_cmul]; /-> ⊢ Measurable fun y => f y * ↑(κ (g y)) h -/ nice

namespace SM
variable (μ : SM X) (ν : SM Y)
theorem E.nice {k : X → Y → ℝ} (h : Nice₂ k) : Nice fun x => ν (k x) :=
  let ⟨_, b⟩ := ν.exists_bnd; Kern.of (fun _ : X => b) (fun _ _ => measurable_const) X id k measurable_id h

def bind (κ : X → SM Y) (m : Kern κ := by nice) : SM Y :=
  { toFun f := μ fun x => κ x f, lim' _ _ _ l := μ.lim fun x => (κ x).lim l }
protected def prod : SM (X × Y) := μ.bind fun x => ν.map (Prod.mk x)
@[simp] theorem bind_apply (κ : X → SM Y) (m f) : μ.bind κ m f = μ fun x => κ x f := rfl
@[simp] theorem prod_apply (f) : μ.prod ν f = μ fun x => ν fun y => f (x, y) := rfl
instance [Pos μ] (κ : X → SM Y) [∀ x, Pos (κ x)] (m) : Pos (μ.bind κ m) := ⟨by simp only [bind_apply]; /-> ⊢ ∀ (f : Y → ℝ), Nice f → (∀ (x : Y), 0 ≤ f x) → 0 ≤ ↑μ fun x => ↑(κ x) f -/ nice⟩
instance [Prob μ] (κ : X → SM Y) [∀ x, Prob (κ x)] (m) : Prob (μ.bind κ m) := ⟨by simp⟩
instance [Pos μ] [Pos ν] : Pos (μ.prod ν) := ⟨by simp only [prod_apply]; /-> ⊢ ∀ (f : X × Y → ℝ), Nice f → (∀ (x : X × Y), 0 ≤ f x) → 0 ≤ ↑μ fun x => ↑ν fun y => f (x, y) -/ nice⟩
instance [Prob μ] [Prob ν] : Prob (μ.prod ν) := ⟨by simp⟩

theorem swap {k : X → Y → ℝ} (n : Nice₂ k := by nice) : μ (fun x => ν (k x)) = ν fun y => μ fun x => k x y :=
  (eqClass (μ.prod ν) ((ν.prod μ).map .swap)).of_prod (by simp) _ n
end SM

end

section -- Pw
/-! `pw x` reduces `a = b` or `a ≤ b` to a pointwise statement, by pulling an expectation or a finite sum out of both sides.
`pw (x : μ)` and `pw (i : s)` choose which. -/

namespace PwTac
section
variable {X : Type} {L : (X → ℝ) → ℝ} (h : IsLin L) {a b : ℝ} {f g : X → ℝ}
include h
theorem zero : 0 = L fun _ => 0 := h.zero.symm
theorem add (p : a = L f) (q : b = L g) : a + b = L fun x => f x + g x := by rw [h.add, p, q]
theorem sub (p : a = L f) (q : b = L g) : a - b = L fun x => f x - g x := by rw [h.sub, p, q]
theorem ite (c : Prop) [Decidable c] (a b : ℝ) (f g : X → ℝ) (p : a = L f) (q : b = L g) :
    (if c then a else b) = L fun x => if c then f x else g x := by split <;> assumption
theorem neg (p : a = L f) : -a = L fun x => -f x := by rw [h.neg, p]
theorem mulc (p : a = L f) : a * b = L fun x => f x * b := by rw [h.mulc, p]
theorem cmul (p : b = L f) : a * b = L fun x => a * f x := by rw [h.cmul, p]
theorem div (p : a = L f) : a / b = L fun x => f x / b := mulc h p
theorem sum {Y : Type} (s : Finset Y) (a : Y → ℝ) (k : Y → X → ℝ) (p : ∀ y, a y = L (k y)) : s.sum a = L fun x => ∑ y ∈ s, k y x := by
  rw [h.sum, funext p]
end
variable {X Y : Type} [MeasurableSpace X]
theorem const (μ : SM X) [Prob μ] (c : ℝ) : c = μ fun _ => c := by simp
theorem swap (μ : SM X) {Y : Type} [MeasurableSpace Y] (ν : SM Y) (a : Y → ℝ) (k : Y → X → ℝ) (p : ∀ y, a y = μ (k y)) (n : Nice₂ k) :
    ν a = μ fun x => ν fun y => k y x := by rw [← ν.swap, funext p]
section
variable (μ : SM X) {a b : ℝ} {f g : X → ℝ} (p : a = μ f) (q : b = μ g)
include p q
theorem eq.e (h : ∀ x, f x = g x) : a = b := p ▸ q ▸ μ.congr h
theorem le.e (h : ∀ x, f x ≤ g x) (_ : Pos μ) (_ : Nice f) (_ : Nice g) : a ≤ b := p ▸ q ▸ μ.mono h
end
section
variable (s : Finset Y) {a b : ℝ} {f g : Y → ℝ} (p : a = s.sum f) (q : b = s.sum g)
include p q
theorem eq.sum (h : ∀ x ∈ s, f x = g x) : a = b := p ▸ q ▸ sum_congr rfl h
theorem le.sum (h : ∀ x ∈ s, f x ≤ g x) : a ≤ b := p ▸ q ▸ sum_le_sum h
end
section
variable (n : ℕ) {a b : ℝ} {f g : ℕ → ℝ} (p : a = (range n).sum f) (q : b = (range n).sum g)
include p q
theorem eq.range (h : ∀ x < n, f x = g x) : a = b := eq.sum _ p q (by simpa)
theorem le.range (h : ∀ x < n, f x ≤ g x) : a ≤ b := le.sum _ p q (by simpa)
end

open Lean Meta Elab Tactic

partial def sides (p : Expr) : MetaM Expr := do
  let .forallE _ d _ _ ← inferType p | return p
  sides (p.app (← NiceTac.run (← Core.betaReduce d)))

/-- The new integrand and the proof. -/
abbrev Res := Option (Expr × Expr)

def lam (x b : Expr) : MetaM Expr := mkLambdaFVars #[x] b

def orConst (L : Expr) (rule : Name → Expr) (e : Expr) (r : Res) : MetaM Res := do
  if r.isSome then return r
  if e.nat? == some 0 then return some (e, rule ``zero)
  unless L.isAppOf ``SM.E do return none
  return (← synthInstance? (mkAppN (.const ``Prob []) L.getAppArgs)).map fun i => (e, mkApp2 (mkAppN (.const ``const []) L.getAppArgs) i e)

mutual
partial def both (L x : Expr) (rule : Name → Expr) (e p : Expr) : MetaM Res := do
  let mkApp2 o a b := e | return none
  let ra ← pull L x rule a
  let rb ← pull L x rule b
  if ra.isNone && rb.isNone then return none
  let some (f, pa) ← orConst L rule a ra | return none
  let some (g, pb) ← orConst L rule b rb | return none
  return some (mkApp2 o f g, mkApp6 p a b (← lam x f) (← lam x g) pa pb)

partial def one (L x : Expr) (rule : Name → Expr) (a p : Expr) (k : Expr → Expr) : MetaM Res := do
  let some (f, q) ← pull L x rule a | return none
  return some (k f, mkApp2 p (← lam x f) q)

partial def pull (L x : Expr) (rule : Name → Expr) (e : Expr) : MetaM Res := do
  let e := e.consumeMData.headBeta
  let mkApp2 o a b := e | return none
  match o.getAppFn.constName with
  | ``HAdd.hAdd => both L x rule e (rule ``add)
  | ``HSub.hSub => both L x rule e (rule ``sub)
  | `ite => both L x rule e (mkApp2 (rule ``ite) (o.getArg! 1) o.appArg!)
  | ``Neg.neg => one L x rule b ((rule ``neg).app b) (mkApp2 o a)
  | ``HDiv.hDiv => one L x rule a (mkApp2 (rule ``div) a b) (mkApp2 o · b)
  | ``HMul.hMul =>
    if let some r ← one L x rule a (mkApp2 (rule ``mulc) a b) (mkApp2 o · b) then return r
    one L x rule b (mkApp2 (rule ``cmul) a b) (mkApp2 o a)
  | ``SM.E | ``Finset.sum =>
    if ← withNewMCtxDepth (withReducibleAndInstances (isDefEq (o.app a) L)) then return some (b.beta #[x], ← mkEqRefl e)
    withLocalDeclD (if b.isLambda then b.bindingName! else `y) (o.getArg! 0) fun y => do
      let some (f, p) ← pull L x rule (b.beta #[y]) | return none
      let r := if o.isAppOf ``Finset.sum then mkApp2 (rule ``sum) (o.getArg! 0) a
        else mkAppN (if L.isAppOf ``SM.E then mkAppN (.const ``swap []) L.getAppArgs
          else mkApp2 (.const `PwTac.swap' []) (L.getArg! 0) L.appArg!) (o.app a).getAppArgs
      return some (mkApp2 o a (← lam y f), ← sides (mkApp3 r b (← mkLambdaFVars #[y, x] f) (← lam y p)))
  | _ => return none
end

partial def candidates (e : Expr) : List Expr :=
  match e.consumeMData.headBeta with
  | .lam _ _ b _ => candidates b
  | mkApp2 o a b => match o.getAppFn.constName with
    | ``SM.E | ``Finset.sum => o.app a :: candidates b
    | ``HDiv.hDiv => candidates a
    | ``Eq | ``LE.le | ``HAdd.hAdd | ``HSub.hSub | ``HMul.hMul | ``Neg.neg | `ite => candidates a ++ candidates b
    | _ => []
  | _ => []

def step (n : Name) (pick : Expr → TacticM Bool) : TacticM Unit := withMainContext do
  let t := NiceTac.flip (← getMainTarget).cleanupAnnotations.headBeta
  for L in (candidates t).eraseDups do
    unless ← pure !L.hasLooseBVars <&&> pick L.appArg! do continue
    let X := L.getArg! 0
    let s := L.appArg!
    let R := if t.isEq then `PwTac.eq else `PwTac.le
    let (lin, p) := if L.isAppOf ``SM.E then (mkAppN (.const ``SM.lin []) L.getAppArgs, mkAppN (.const (R ++ `e) []) L.getAppArgs)
      else (mkApp2 (.const ``Finset.isLin []) X s,
        if s.isAppOf ``Finset.range then .app (.const (R ++ `range) []) s.appArg! else mkApp2 (.const (R ++ `sum) []) X s)
    let some (T, p) ← (withLocalDeclD n X fun x => do
      let some (T, p) ← both L x (fun r => mkApp3 (.const r []) X L lin) t p | return none
      let h := (← inferType p).bindingDomain!.bindingBody!.instantiate1 x
      return some (← mkForallFVars #[x] (if h.isForall then .forallE (n.appendBefore "h") h.bindingDomain! T .default else T), p) : MetaM Res) | continue
    let g ← mkFreshExprSyntheticOpaqueMVar T
    (← getMainGoal).assign (← sides (p.app g))
    return ← replaceMainGoal [(← g.mvarId!.introNP T.getForallArity).2]
  throwError "pw failed on {t}"

syntax pwArg := ident <|> ("(" ident " : " term ")")

elab "pw" as:(ppSpace colGt pwArg)* : tactic => as.forM fun
  | `(pwArg| ($x : $m)) => step x.getId fun s => do
    let st ← saveState
    let r ← (do withReducibleAndInstances (isDefEq (← withDefault (withoutRecover (elabTerm m none true))) s)) <|> pure false
    st.restore
    return r
  | a => step a[0].getId fun _ => pure true

theorem swap' (s : Finset Y) {X : Type} [MeasurableSpace X] (ν : SM X) (a : X → ℝ) (k : X → Y → ℝ) (p : ∀ y, a y = s.sum (k y)) :
    ν a = ∑ x ∈ s, ν fun y => k y x := by rw [← ν.e_sum, funext p]
end PwTac

end

section -- Ineq
/-! Inequalities, series and integrals of expectations. -/
open MeasureTheory
variable {X Y ι : Type} [MeasurableSpace X] [MeasurableSpace Y]

theorem sq_le_of_quad {a b c : ℝ} (h : ∀ t, 2 * t * b ≤ t ^ 2 * a + c) : b ^ 2 ≤ a * c := by
  have := discrim_le_zero (a := a) (b := -2 * b) (c := c) fun t => by linear_combination h t
  unfold discrim at this; linear_combination this / 4

theorem le_of_small {a b : ℝ} (C : ℝ) (h : ∀ ε, 0 < ε → a ≤ b + ε * C) : a ≤ b :=
  ge_of_tendsto (x := 𝓝[>] 0) (tendsto_nhdsWithin_of_tendsto_nhds (Continuous.tendsto' (by nice) _ _ (by simp)))
    (eventually_nhdsWithin_of_forall h)

theorem sub_le_mul_log {a b : ℝ} (p : 0 < a := by nice) (q : 0 < b := by nice) : a - b ≤ a * (log a - log b) := by
  have := Real.log_le_sub_one_of_pos (div_pos q p)
  --> this : log (b / a) ≤ b / a - 1
  rw [Real.log_div q.ne' p.ne', le_sub_iff_add_le, le_div_iff₀ p] at this
  --> this : (log b - log a + 1) * a ≤ b
  linear_combination this

namespace SM
variable (μ : SM X) {f g : X → ℝ}

theorem cs [Pos μ] (f g h : X → ℝ) (l : ∀ x, h x ^ 2 ≤ f x * g x) (p : ∀ x, 0 ≤ f x := by nice) (q : ∀ x, 0 ≤ g x := by nice)
    (_ : Nice f := by nice) (_ : Nice g := by nice) (_ : Nice h := by nice) : μ h ^ 2 ≤ μ f * μ g :=
  sq_le_of_quad fun t => by
    --> ⊢ 2 * t * ↑μ h ≤ t ^ 2 * ↑μ f + ↑μ g
    pw x
    --> x : X  ⊢ 2 * t * h x ≤ t ^ 2 * f x + g x
    rw [mul_assoc]
    --> ⊢ 2 * (t * h x) ≤ t ^ 2 * f x + g x
    exact two_mul_le_add_of_sq_le_mul (by nice) (q x) (by linear_combination t ^ 2 * l x)

theorem sq_le [Prob μ] (f : X → ℝ) (_ : Nice f := by nice) : μ f ^ 2 ≤ μ fun x => f x ^ 2 := by
  simpa using μ.cs (fun x => f x ^ 2) (fun _ => 1) f (by simp)

theorem abs_le_const [Prob μ] {B : ℝ} (h : ∀ x, |f x| ≤ B) (m : Measurable f := by nice) : |μ f| ≤ B := by simpa using μ.abs_le h

theorem E.le {μ : SM X} [Prob μ] {c : ℝ} (h : ∀ x, f x ≤ c) (_ : Nice f := by nice) : μ f ≤ c := by pw x; /-> x : X  ⊢ f x ≤ c -/ exact h x
theorem E.ge {μ : SM X} [Prob μ] {c : ℝ} (h : ∀ x, c ≤ f x) (_ : Nice f := by nice) : c ≤ μ f := by pw x; /-> x : X  ⊢ c ≤ f x -/ exact h x
theorem E.pos {μ : SM X} [Prob μ] (h : UPos f) : 0 < μ f := let ⟨_, p, l⟩ := h.2; p.trans_le (E.ge l)
theorem E.upos {κ : X → SM Y} {k : X → Y → ℝ} [∀ x, Prob (κ x)] (h : UPos fun p : X × Y => k p.1 p.2)
    (n : Nice fun x => κ x (k x)) : UPos fun x => κ x (k x) :=
  let ⟨_, p, l⟩ := h.2; ⟨n, _, p, fun x => E.ge fun y => l (x, y)⟩

/-- A nonnegative function with mean zero vanishes almost everywhere. -/
theorem ae_congr [Pos μ] {w : X → ℝ} (z : μ w = 0) (h : ∀ x, w x = 0 → f x = g x) (p : ∀ x, 0 ≤ w x := by nice)
    (n : Nice w := by nice) (_ : Nice f := by nice) (_ : Nice g := by nice) : μ f = μ g := by
  nsimp [μ.eq_integral] at z ⊢
  --> z : ∫ (x : X), w x ∂μ.m = 0  ⊢ ∫ (x : X), f x ∂μ.m = ∫ (x : X), g x ∂μ.m
  exact integral_congr_ae (((integral_eq_zero_iff_of_nonneg p (n.int _)).1 z).mono h)

theorem hasSum {f : ℕ → X → ℝ} (h : ∀ x, HasSum (f · x) (g x)) (p : ∀ n x, 0 ≤ f n x := by nice)
    (m : ∀ n, Nice (f n) := by nice) (n : Nice g := by nice) : HasSum (fun n => μ (f n)) (μ g) := by
  have k (μ : SM X) [Pos μ] : HasSum (fun n => μ (f n)) (μ g) :=
    (hasSum_iff_tendsto_nat_of_nonneg (by nice) _).2 (by simpa using μ.lim (fun x => (h x).tendsto_sum_nat) (.partialSums h))
  obtain ⟨a, b, _, _, e⟩ := μ.jordan
  --> a b : Measure X;  w✝¹ : IsFiniteMeasure a;  w✝ : IsFiniteMeasure b;  e : μ ≡ ofM a - ofM b
  nsimp [e.eq]
  --> ⊢ HasSum (fun n => ↑(ofM a - ofM b) (f n)) (↑(ofM a - ofM b) g)
  exact (k _).sub (k _)

theorem fibers [Fintype Y] (s : X → Y) (k : Y → X → ℝ) : μ (fun x => k (s x) x) = ∑ y, μ fun x => ind (s x = y) * k y x := by
  classical pw x; /-> x : X  ⊢ k (s x) x = ∑ y, ind (s x = y) * k y x -/ simp [ind_eq]

/-- The functional with the given weights. -/
def fin [Fintype X] (w : X → ℝ) : SM X := .sum univ fun x => w x • dirac x
@[simp] theorem fin_apply [Fintype X] (w f : X → ℝ) : fin w f = ∑ x, w x * f x := rfl

/-- `ν` with probability `p`, and otherwise `μ`. -/
def mix (p : ℝ) (μ ν : SM X) : SM X := (1 - p) • μ + p • ν
@[simp] theorem mix_apply (p : ℝ) (ν : SM X) : mix p μ ν f = (1 - p) * μ f + p * ν f := rfl
theorem prob_mix (p : ℝ) (μ ν : SM X) [Prob μ] [Prob ν] (h : 0 ≤ p := by nice) (k : p ≤ 1 := by nice) : Prob (mix p μ ν) where
  nn := by simp only [mix_apply]; /-> ⊢ ∀ (f : X → ℝ), Nice f → (∀ (x : X), 0 ≤ f x) → 0 ≤ (1 - p) * ↑μ f + p * ↑ν f -/ nice
  one := by simp
theorem bnd_mix (p : ℝ) (μ ν : SM X) [Prob μ] [Prob ν] (h : 0 ≤ p := by nice) : (mix p μ ν - μ).Bnd (2 * p) := fun f B n q b => by
  --> ⊢ |↑(mix p μ ν - μ) f| ≤ B * (2 * p)
  rw [show (mix p μ ν - μ) f = p * (ν - μ) f by simp; ring, abs_mul, abs_of_nonneg h]
  --> ⊢ p * |↑(ν - μ) f| ≤ B * (2 * p)
  linear_combination p * ν.bnd_one.sub μ.bnd_one f B n q b
end SM

theorem Pos.mono {μ : SM X} (_ : Pos μ) {f g : X → ℝ} (h : ∀ x, f x ≤ g x) (n : Nice fun x => g x - f x := by nice) : μ f ≤ μ g :=
  μ.mono h n

abbrev UI := unitInterval
instance : Cpt UI where
theorem Subtype.val.cont : Continuous fun x : UI => x.1 := continuous_subtype_val
theorem Subtype.val.nn (x : UI) : 0 ≤ x.1 := x.2.1
theorem Subtype.val.le (x : UI) : x.1 ≤ 1 := x.2.2

@[irreducible] def unif : SM UI := .ofM volume
instance : Prob unif := by unfold unif; /-> ⊢ Prob (SM.ofM volume) -/ infer_instance

theorem unif_eq (f : ℝ → ℝ) (n : Nice fun u : UI => f u := by nice) : unif (fun u => f u) = ∫ x in 0..1, f x := by
  rw [unif, SM.ofM_apply, integral_subtype measurableSet_Icc, integral_Icc_eq_integral_Ioc, intervalIntegral.integral_of_le zero_le_one]

theorem unif_affine (f : ℝ → ℝ) (a b : ℝ) (n : Nice fun u : UI => f (a + (b - a) * u) := by nice) :
    (b - a) * unif (fun u => f (a + (b - a) * u)) = ∫ x in a..b, f x := by
  simp [unif_eq (fun u => f (a + (b - a) * u))]

/-- `f` has the integral `v` over the positive reals. -/
structure HasInt (f : ℝ → ℝ) (v : ℝ) : Prop where
  int : IntegrableOn f (.Ioi 0)
  eq : ∫ t in .Ioi 0, f t = v

theorem ae_pos {p : ℝ → Prop} (h : ∀ t, 0 < t → p t) : ∀ᵐ t ∂volume.restrict (.Ioi 0), p t := ae_restrict_of_forall_mem measurableSet_Ioi h

namespace HasInt
variable {f g : ℝ → ℝ} {v w : ℝ}
theorem zero : HasInt (fun _ => 0) 0 := ⟨by simp, by simp⟩
theorem add (h : HasInt f v) (k : HasInt g w) : HasInt (fun t => f t + g t) (v + w) := ⟨h.1.add k.1, by rw [integral_add h.1 k.1, h.2, k.2]⟩
theorem sub (h : HasInt f v) (k : HasInt g w) : HasInt (fun t => f t - g t) (v - w) := ⟨h.1.sub k.1, by rw [integral_sub h.1 k.1, h.2, k.2]⟩
theorem cmul (h : HasInt f v) (c : ℝ) : HasInt (fun t => c * f t) (c * v) := ⟨h.1.const_mul c, by rw [integral_const_mul, h.2]⟩
theorem sum (s : Finset ι) {f : ι → ℝ → ℝ} {v : ι → ℝ} (h : ∀ i ∈ s, HasInt (f i) (v i)) : HasInt (fun t => ∑ i ∈ s, f i t) (∑ i ∈ s, v i) := …  -- left out, as it's much like another proof
theorem congr (h : HasInt f v) (e : ∀ t, 0 < t → f t = g t) (k : v = w := by rfl) : HasInt g w :=
  ⟨h.1.congr (ae_pos e), by rw [← integral_congr_ae (ae_pos e), h.2, k]⟩
theorem le (h : HasInt f v) (k : HasInt g w) (l : ∀ t, 0 < t → f t ≤ g t) : v ≤ w := h.2 ▸ k.2 ▸ integral_mono_ae h.1 k.1 (ae_pos l)

theorem tonelli (a : Measure X) [SFinite a] {k : X → ℝ → ℝ} {v : X → ℝ} (h : ∀ᵐ x ∂a, HasInt (k x) (v x) ∧ ∀ t, 0 < t → 0 ≤ k x t)
    (m : Meas₂ k) (i : Integrable v a) :
    HasInt (fun t => ∫ x, k x t ∂a) (∫ x, v x ∂a) := by
  have j : Integrable k.uncurry (a.prod (volume.restrict (.Ioi 0))) :=
    (integrable_prod_iff m.aestronglyMeasurable).2 ⟨h.mono fun _ h => h.1.1,
      i.congr (h.mono fun _ h => (h.1.congr fun t p => (abs_of_nonneg (h.2 t p)).symm).2.symm)⟩
  exact ⟨j.integral_prod_right, (integral_integral_swap j).symm.trans (integral_congr_ae (h.mono fun _ h => h.1.2))⟩
end HasInt

theorem SM.hasInt (μ : SM X) {k : X → ℝ → ℝ} {v : X → ℝ} (h : ∀ x, HasInt (k x) (v x)) (p : ∀ x t, 0 < t → 0 ≤ k x t := by nice)
    (m : Meas₂ k := by nice) (n : Nice v := by nice) (b : ∀ t, 0 < t → Nice fun x => k x t := by nice) :
    HasInt (fun t => μ fun x => k x t) (μ v) := by
  have j (a : Measure X) [IsFiniteMeasure a] := HasInt.tonelli a (ae_of_all _ fun x => ⟨h x, p x⟩) m (n.int a)
  --> j : ∀ (a : Measure X) [IsFiniteMeasure a], HasInt (fun t => ∫ (x : X), k x t ∂a) (∫ (x : X), v x ∂a)
  obtain ⟨a, b, _, _, e⟩ := μ.jordan
  --> a b : Measure X;  w✝¹ : IsFiniteMeasure a;  w✝ : IsFiniteMeasure b;  e : μ ≡ ofM a - ofM b
  refine ((j a).sub (j b)).congr (fun t _ => ?_) ?_ <;> rw [e.eq, sub_apply, ofM_apply, ofM_apply]

theorem hasInt_gamma (n : ℕ) (z : ℝ) (p : 0 < z := by nice) : HasInt (fun t => t ^ n * exp (-(t * z))) (n.factorial / z ^ (n + 1)) := by
  have e : ∫ t in .Ioi 0, t ^ n * exp (-(t * z)) = n.factorial / z ^ (n + 1) := by
    have := Real.integral_rpow_mul_exp_neg_mul_Ioi (a := (n + 1 : ℕ)) (by positivity) p
    --> this : ∫ (t : ℝ) in Set.Ioi 0, t ^ (↑(n + 1) - 1) * exp (-(z * t)) = (1 / z) ^ ↑(n + 1) * Real.Gamma ↑(n + 1)
    rw [Real.rpow_natCast] at this
    --> this : ∫ (t : ℝ) in Set.Ioi 0, t ^ (↑(n + 1) - 1) * exp (-(z * t)) = (1 / z) ^ (n + 1) * Real.Gamma ↑(n + 1)
    simpa [Real.Gamma_nat_eq_factorial, mul_comm z, div_eq_inv_mul] using this
  exact ⟨.of_integral_ne_zero (by rw [e]; nice), e⟩

theorem hasInt_exp (z : ℝ) (p : 0 < z := by nice) : HasInt (fun t => exp (-(t * z))) z⁻¹ := by simpa using hasInt_gamma 0 z

theorem hasInt_log (z : ℝ) (p : 1 ≤ z := by nice) : HasInt (fun t => (exp (-t) - exp (-(t * z))) / t) (log z) := by
  refine (HasInt.tonelli (volume.restrict (.Icc 1 z)) (ae_restrict_of_forall_mem measurableSet_Icc fun x ⟨_, _⟩ => ⟨hasInt_exp x, by nice⟩)
    (by nice) (ContinuousOn.integrableOn_Icc <| continuousOn_id.inv₀ fun x ⟨_, _⟩ => by nice)).congr (fun t q => ?_) ?_ <;>
    rw [integral_Icc_eq_integral_Ioc, ← intervalIntegral.integral_of_le p]
  --> t : ℝ;  q : 0 < t  ⊢ ∫ (x : ℝ) in 1..z, exp (-(t * x)) = (exp (-t) - exp (-(t * z))) / t
  · simp [intervalIntegral.integral_comp_mul_left (fun x => exp (-x)) q.ne', div_eq_inv_mul]
  --> ⊢ ∫ (x : ℝ) in 1..z, x⁻¹ = log z
  · rw [integral_inv_of_pos one_pos (by nice), div_one]

theorem SM.hasInt_log (μ : SM X) (z : X → ℝ) (p : ∀ x, 1 ≤ z x := by nice) (n : Nice z := by nice) :
    HasInt (fun t => μ fun x => (exp (-t) - exp (-(t * z x))) / t) (μ fun x => log (z x)) :=
  have : UPos z := ⟨n, 1, one_pos, p⟩
  μ.hasInt (fun x => _root_.hasInt_log _ (p x)) fun x t q => div_nonneg (by simp [q, p]) q.le

end

section -- Pi
/-! Finite products. -/
open MeasureTheory Function
variable {X Y W ι J : Type} [MeasurableSpace X] [MeasurableSpace Y] [MeasurableSpace W] [Fintype ι] [Fintype J]

theorem Matrix.vecCons.meas {n : ℕ} {f : X → Y} {g : X → Fin n → Y} (h : Measurable f) (k : Measurable g) :
    Measurable fun x => vecCons (f x) (g x) := measurable_pi_lambda _ (Fin.cases h fun _ => k.eval)

@[irreducible] def pro (μ : ι → SM X) : SM (ι → X) := .ofM (.pi fun i => (μ i).m)

instance (μ : ι → SM X) : Pos (pro μ) := by unfold pro; /-> ⊢ Pos (SM.ofM (Measure.pi fun i => (μ i).m)) -/ infer_instance
instance (μ : ι → SM X) [∀ i, Prob (μ i)] : Prob (pro μ) := by unfold pro; /-> ⊢ Prob (SM.ofM (Measure.pi fun i => (μ i).m)) -/ infer_instance

section pos
variable (μ : ι → SM X) [∀ i, Pos (μ i)]

theorem pro_prod (f : ι → X → ℝ) (n : ∀ i, Nice (f i) := by nice) : pro μ (fun x => ∏ i, f i (x i)) = ∏ i, μ i (f i) := by
  rw [pro, SM.ofM_apply, integral_fintype_prod_eq_prod]; /-> ⊢ ∏ i, ∫ (x : X), f i x ∂(μ i).m = ∏ i, ↑(μ i) (f i) -/ nsimp [SM.eq_integral]

theorem pro_unique (ρ : SM (ι → X)) (F : (ι → X) → ℝ)
    (h : ∀ f : ι → X → ℝ, (∀ i, Nice (f i)) → ρ (fun x => ∏ i, f i (x i)) = ∏ i, μ i (f i)) (n : Nice F := by nice) : ρ F = pro μ F :=
  (SM.eqClass _ _).of_pi (fun f n => by rw [h f n, pro_prod ..]) F n

theorem pro_dens (ν : ι → SM Y) [∀ i, Pos (ν i)] (w : ι → X → ℝ) (h : ι → X → Y) (F : (ι → Y) → ℝ)
    (e : ∀ i f, Nice f → μ i (fun x => w i x * f (h i x)) = ν i f)
    (_ : ∀ i, Nice (w i) := by nice) (_ : ∀ i, Measurable (h i) := by nice) (_ : Nice F := by nice) :
    pro μ (fun x => (∏ i, w i (x i)) * F fun i => h i (x i)) = pro ν F :=
  pro_unique ν (((pro μ).dens fun x => ∏ i, w i (x i)).map fun x i => h i (x i)) F fun f n => by
    --> ⊢ (↑(((pro μ).dens (fun x => ∏ i, w i (x i)) ⋯).map (fun x i => h i (x i)) ⋯) fun x => ∏ i, f i (x i)) = ∏ i, ↑(ν i) (f i)
    simpa [prod_mul_distrib, e _ _ (n _)] using pro_prod μ fun i x => w i x * f i (h i x)

theorem pro_map (ν : ι → SM Y) [∀ i, Pos (ν i)] (h : ι → X → Y) (F : (ι → Y) → ℝ) (e : ∀ i f, Nice f → μ i (fun x => f (h i x)) = ν i f)
    (_ : ∀ i, Measurable (h i) := by nice) (_ : Nice F := by nice) : pro μ (fun x => F fun i => h i (x i)) = pro ν F := by
  simpa using pro_dens μ ν (fun _ _ => 1) h F (by simpa)

theorem pro_map₂ (ν : ι → SM Y) (ρ : ι → SM W) [∀ i, Pos (ν i)] [∀ i, Pos (ρ i)] (h : ι → X → Y → W) (F : (ι → W) → ℝ)
    (e : ∀ i f, Nice f → μ i (fun x => ν i fun y => f (h i x y)) = ρ i f) (_ : ∀ i, Meas₂ (h i) := by nice) (_ : Nice F := by nice) :
    pro μ (fun x => pro ν fun y => F fun i => h i (x i) (y i)) = pro ρ F :=
  pro_unique ρ (((pro μ).prod (pro ν)).map fun p i => h i (p.1 i) (p.2 i)) F fun f n => by
    --> ⊢ (↑(((pro μ).prod (pro ν)).map (fun p i => h i (p.1 i) (p.2 i)) ⋯) fun x => ∏ i, f i (x i)) = ∏ i, ↑(ρ i) (f i)
    simpa [e _ _ (n _), fun x : ι → X => pro_prod ν fun i y => f i (h i (x i) y)] using pro_prod μ fun i x => ν i fun y => f i (h i x y)

theorem pro_curry (μ : ι × J → SM X) [∀ i, Pos (μ i)] (F : (ι × J → X) → ℝ) (_ : Nice F := by nice) :
    pro (fun i => pro fun j => μ (i, j)) (fun x => F fun p => x p.1 p.2) = pro μ F :=
  pro_unique μ ((pro fun i => pro fun j => μ (i, j)).map fun x p => x p.1 p.2) F fun f n => by
    --> ⊢ (↑((pro fun i => pro fun j => μ (i, j)).map (fun x p => x p.1 p.2) ⋯) fun x => ∏ i, f i (x i)) = ∏ i, ↑(μ i) (f i)
    simpa [Fintype.prod_prod_type, fun i => pro_prod (fun j => μ (i, j)) fun j => f (i, j)]
      using pro_prod (fun i => pro fun j => μ (i, j)) fun i x => ∏ j, f (i, j) (x j)

theorem pro_comm (μ : SM X) [Pos μ] (F : (J → ι → X) → ℝ) (_ : Nice F := by nice) :
    pro (fun _ => pro fun _ => μ) (fun x => F fun j i => x i j) = pro (fun _ => pro fun _ => μ) F := by
  rw [pro_curry (fun _ => μ) fun x => F fun j i => x (i, j), pro_curry (fun _ => μ) fun x => F fun j i => x (j, i)]
  --> ⊢ (↑(pro fun x => μ) fun x => F fun j i => x (i, j)) = ↑(pro fun x => μ) fun x => F fun j i => x (j, i)
  refine pro_unique _ ((pro fun _ : ι × J => μ).map fun x (p : J × ι) => x p.swap) (fun x => F fun j i => x (j, i)) fun f n => ?_
  --> f : J × ι → X → ℝ;  n : ∀ (i : J × ι), Nice (f i)
  --> ⊢ (↑((pro fun x => μ).map (fun x p => x p.swap) ⋯) fun x => ∏ i, f i (x i)) = ∏ i, ↑μ (f i)
  simpa [← (Equiv.prodComm ι J).prod_comp] using pro_prod (fun _ => μ) fun p : ι × J => f p.swap

theorem pro_dirac (a : ι → X) (F : (ι → X) → ℝ) (_ : Nice F := by nice) : pro (fun i => .dirac (a i)) F = F a :=
  (pro_unique _ (.dirac a) F (by simp)).symm

theorem pro_zero (μ : Fin 0 → SM X) (F : (Fin 0 → X) → ℝ) : pro μ F = F ![] := by
  have : ∀ i, Prob (μ i) := nofun
  pw x; congr; /-> x : Fin 0 → X  ⊢ x = ![] -/ subsingleton

theorem pro_succ {n : ℕ} (μ : Fin (n + 1) → SM X) [∀ i, Pos (μ i)] (F : (Fin (n + 1) → X) → ℝ) (_ : Nice F := by nice) :
    pro μ F = μ 0 fun a => pro (fun i : Fin n => μ i.succ) fun x => F (Matrix.vecCons a x) :=
  .symm <| pro_unique μ (((μ 0).prod (pro fun i : Fin n => μ i.succ)).map fun p => Matrix.vecCons p.1 p.2) F fun f _ => by
    --> ⊢ (↑(((μ 0).prod (pro fun i => μ i.succ)).map (fun p => Matrix.vecCons p.1 p.2) ⋯) fun x => ∏ i, f i (x i)) = ∏ i, ↑(μ i) (f i)
    simp [Fin.prod_univ_succ, pro_prod (fun i : Fin n => μ i.succ) fun i => f i.succ]

theorem pro_three (μ : Fin 3 → SM X) [∀ i, Pos (μ i)] (F : (Fin 3 → X) → ℝ) (_ : Nice F := by nice) :
    pro μ F = μ 0 fun a => μ 1 fun b => μ 2 fun c => F ![a, b, c] := by
  nsimp [pro_succ, pro_zero]; /-> ⊢ (↑(μ 0) fun a => ↑(μ (Fin.succ 0)) fun a_1 => ↑(μ (Fin.succ 0).succ) fun a_2 => F ![a, a_1, a_2]) = … -/ rfl

theorem pro_fibers [DecidableEq ι] [Fintype Y] [MeasurableSingletonClass Y] (h : X → Y) (F : (ι → Y) → ℝ) (_ : Measurable h := by nice) :
    pro μ (fun x => F fun i => h (x i)) = ∑ a : ι → Y, (∏ i, μ i fun x => ind (h x = a i)) * F a := by
  rw [(pro μ).fibers (fun x i => h (x i)) fun a _ => F a]
  --> ⊢ (∑ y, ↑(pro μ) fun x => ind ((fun i => h (x i)) = y) * F y) = …
  pw a
  --> a : ι → Y;  ha : a ∈ univ
  --> ⊢ (↑(pro μ) fun x => ind ((fun i => h (x i)) = a) * F a) = (∏ i, ↑(μ i) fun x => ind (h x = a i)) * F a
  simp only [SM.e_mulc, funext_iff, ind_forall, pro_prod μ fun i x => ind (h x = a i)]
end pos

theorem pro.nice {κ : X → ι → SM Y} [∀ x i, Prob (κ x i)] {k : X → (ι → Y) → ℝ}
    (m : ∀ i f, Nice f → Measurable fun x => κ x i f) (n : Nice₂ k) : Nice fun x => pro (κ x) (k x) :=
  Kern.of (fun x => (pro (κ x)).bnd_one) ((SM.measClass _).of_pi fun f n => by simp only [pro_prod _ f n]; nice) X id k measurable_id n

variable (μ : ι → SM X) [∀ i, Prob (μ i)]

theorem pro_bind (κ : ι → X → SM Y) (ν : ι → SM Y) [∀ i x, Prob (κ i x)] [∀ i, Pos (ν i)] (F : (ι → Y) → ℝ)
    (e : ∀ i f, Nice f → μ i (fun x => κ i x f) = ν i f) (_ : ∀ i, Kern (κ i) := by nice) (_ : Nice F := by nice) :
    pro μ (fun x => pro (fun i => κ i (x i)) F) = pro ν F :=
  pro_unique ν ((pro μ).bind fun x => pro fun i => κ i (x i)) F fun f n => by
    --> ⊢ (↑((pro μ).bind (fun x => pro fun i => κ i (x i)) ⋯) fun x => ∏ i, f i (x i)) = ∏ i, ↑(ν i) (f i)
    simpa [e _ _ (n _), pro_prod _ f n] using pro_prod μ fun i x => κ i x (f i)

theorem pro_eval (i : ι) (f : X → ℝ) (_ : Nice f := by nice) : pro μ (fun x => f (x i)) = μ i f := by
  classical
  have := pro_prod μ fun j x => if j = i then f x else 1
  --> this : (↑(pro μ) fun x => ∏ i_1, if i_1 = i then f (x i_1) else 1) = ∏ i_1, ↑(μ i_1) fun x => if i_1 = i then f x else 1
  rw [Fintype.prod_eq_single i (by simp +contextual)] at this
  --> this : (↑(pro μ) fun x => ∏ i_1, if i_1 = i then f (x i_1) else 1) = ↑(μ i) fun x => if i = i then f x else 1
  simpa

variable [DecidableEq ι]

instance (i j : ι) (ν : SM X) [Prob ν] : Prob (update μ i ν j) := by rw [update_apply]; /-> ⊢ Prob (if j = i then ν else μ j) -/ split <;> infer_instance

theorem pro_update (i : ι) (ν : SM X) [Prob ν] (F : (ι → X) → ℝ) (_ : Nice F := by nice) :
    pro (update μ i ν) F = pro μ fun x => ν fun t => F (update x i t) :=
  .symm <| pro_unique _ (((pro μ).prod ν).map fun p => update p.1 i p.2) F fun f n => by
    --> ⊢ (↑(((pro μ).prod ν).map (fun p => update p.1 i p.2) ⋯) fun x => ∏ i, f i (x i)) = ∏ i_1, ↑(update μ i ν i_1) (f i_1)
    have := pro_prod μ (update f i fun _ => ν (f i)) fun j => by rw [update_apply]; /-> j : ι  ⊢ Nice (if j = i then fun x => ↑ν (f i) else f j) -/ split <;> nice
    --> this : (↑(pro μ) fun x => ∏ i_1, update f i (fun x => ↑ν (f i)) i_1 (x i_1)) = ∏ i_1, ↑(μ i_1) (update f i (fun x => ↑ν (f i)) i_1)
    simp [fun x : ι → X => apply_update (fun j (g : X → ℝ) => g (x j)), apply_update fun j => ⇑(μ j), prod_update_of_mem, -mul_eq_mul_left_iff] at this
    --> this : (↑ν (f i) * ↑(pro μ) fun x => ∏ k ∈ univ \ {i}, f k (x k)) = ↑ν (f i) * ∏ k ∈ univ \ {i}, ↑(μ k) (f k)
    simp [apply_update f, apply_update fun j (m : SM X) => m (f j), prod_update_of_mem, this]

theorem pro_resample (i : ι) (F : (ι → X) → ℝ) (_ : Nice F := by nice) : pro μ F = pro μ fun x => μ i fun t => F (update x i t) := by
  rw [← pro_update .., update_eq_self]

theorem hybrid (ν : ι → SM X) [∀ i, Prob (ν i)] (P : Finset ι → SM (ι → X) → Prop) (h0 : P ∅ (pro ν))
    (h : ∀ (s : Finset ι) (ρ ρ' : SM (ι → X)) [Prob ρ] (i : ι), i ∉ s → (∀ F, Nice F → ρ F = ρ fun x => ν i fun t => F (update x i t)) →
      (∀ F, Nice F → ρ' F = ρ fun x => μ i fun t => F (update x i t)) → P s ρ → P (insert i s) ρ') : P univ (pro μ) := by
  suffices ∀ s, P s (pro (s.piecewise μ ν)) by simpa using this univ
  refine Finset.induction (by simpa) fun i s n => ?_
  --> i : ι;  s : Finset ι;  n : i ∉ s
  --> ⊢ P s (pro (s.piecewise μ ν)) → P (insert i s) (pro ((insert i s).piecewise μ ν))
  have p (j) : Prob (s.piecewise μ ν j) := by unfold piecewise; /-> ⊢ Prob (if j ∈ s then μ j else ν j) -/ split <;> infer_instance
  rw [piecewise_insert]
  --> ⊢ P s (pro (s.piecewise μ ν)) → P (insert i s) (pro (update (s.piecewise μ ν) i (μ i)))
  exact h s _ _ i n (fun F _ => by simpa [n] using pro_resample (s.piecewise μ ν) i F) fun F _ => pro_update ..

theorem pro_bnd (ν : ι → SM X) [∀ i, Prob (ν i)] {ε : ℝ} (h : ∀ i, (μ i - ν i).Bnd ε) : (pro μ - pro ν).Bnd (Fintype.card ι * ε) := by
  refine hybrid μ ν (fun s ρ => (ρ - pro ν).Bnd (#s * ε)) (by simp [SM.Bnd]) fun s ρ ρ' _ i hi e e' ih F B n p b => ?_
  --> s : Finset ι;  ρ ρ' : SM (ι → X);  x✝ : Prob ρ;  i : ι;  hi : i ∉ s
  --> e : ∀ (F : (ι → X) → ℝ), Nice F → ↑ρ F = ↑ρ fun x => ↑(ν i) fun t => F (update x i t)
  --> e' : ∀ (F : (ι → X) → ℝ), Nice F → ↑ρ' F = ↑ρ fun x => ↑(μ i) fun t => F (update x i t)
  --> ih : (ρ - pro ν).Bnd (↑(#s) * ε);  F : (ι → X) → ℝ;  B : ℝ;  n : Nice F;  p : 0 ≤ B
  --> b : ∀ (x : ι → X), |F x| ≤ B  ⊢ |↑(ρ' - pro ν) F| ≤ B * (↑(#(insert i s)) * ε)
  have : |ρ' F - ρ F| ≤ B * ε := by
    rw [e F n, e' F n, ← SM.e_sub]
    --> ⊢ |↑ρ fun x => (↑(μ i) fun t => F (update x i t)) - ↑(ν i) fun t => F (update x i t)| ≤ B * ε
    exact ρ.abs_le_const fun x => h i _ B (by nice) p fun _ => b _
  have k : |ρ F - pro ν F| ≤ _ := ih F B n p b
  --> k : |↑ρ F - ↑(pro ν) F| ≤ B * (↑(#s) * ε)
  push_cast [card_insert_of_notMem hi, SM.sub_apply]
  --> ⊢ |↑ρ' F - ↑(pro ν) F| ≤ B * ((↑(#s) + 1) * ε)
  linear_combination abs_sub_le (ρ' F) (ρ F) (pro ν F) + this + k

theorem pro_expand (a : ι → X) {ε B : ℝ} (h : ∀ i, (μ i - .dirac (a i)).Bnd ε) (F : (ι → X) → ℝ) (b : ∀ x, |F x| ≤ B) (n : Nice F := by nice) :
    |pro μ F - F a - ∑ i, (μ i (fun t => F (update a i t)) - F a)| ≤ B * (Fintype.card ι * ε) ^ 2 := by
  refine (hybrid μ (fun i => .dirac (a i)) (fun s ρ => ∀ F B, Nice F → (∀ x, |F x| ≤ B) → |ρ F - F a| ≤ B * (#s * ε) ∧
    |ρ F - F a - ∑ i ∈ s, (μ i (fun t => F (update a i t)) - F a)| ≤ B * (#s * ε) ^ 2) (by simp +contextual [pro_dirac])
    (fun s ρ ρ' _ i hi e e' ih F B n b => ?_) F B n b).2
  --> b✝ : ∀ (x : ι → X), |F✝ x| ≤ B✝;  n✝ : Nice F✝;  s : Finset ι;  ρ ρ' : SM (ι → X);  x✝ : Prob ρ
  --> i : ι;  hi : i ∉ s
  --> e : ∀ (F : (ι → X) → ℝ), Nice F → ↑ρ F = ↑ρ fun x => ↑(SM.dirac (a i)) fun t => F (update x i t)
  --> e' : ∀ (F : (ι → X) → ℝ), Nice F → ↑ρ' F = ↑ρ fun x => ↑(μ i) fun t => F (update x i t)
  --> ih : ∀ (F : (ι → X) → ℝ) (B : ℝ), Nice F → (∀ (x : ι → X), |F x| ≤ B) → |↑ρ F - F a| ≤ B * (↑(#s) * ε) ∧ |↑ρ F - F a - ∑ i ∈ s, ((↑(μ i) fun t => F (update a i t)) - F a)| ≤ B * (↑(#s) * ε) ^ 2
  --> ⊢ |↑ρ' F - F a| ≤ B * (↑(#(insert i s)) * ε) ∧ |↑ρ' F - F a - ∑ i ∈ insert i s, …| ≤ B * (↑(#(insert i s)) * ε) ^ 2
  have p := (abs_nonneg _).trans (b a)
  --> p : 0 ≤ B
  have g (x) := h i (fun t => F (update x i t)) B (by nice) p fun _ => b _
  --> g : ∀ (x : ι → X), |↑(μ i - SM.dirac (a i)) fun t => F (update x i t)| ≤ B * ε
  have k := (ih _ _ (by nice) g).1
  --> k : |(↑ρ fun x => ↑(μ i - SM.dirac (a i)) fun t => F (update x i t)) - ↑(μ i - SM.dirac (a i)) fun t => F (update a i t)| ≤ B * ε * (↑(#s) * ε)
  have ga := ρ.abs_le_const g
  --> ga : |↑ρ fun x => ↑(μ i - SM.dirac (a i)) fun t => F (update x i t)| ≤ B * ε
  have ih := ih F B n b
  --> ih : |↑ρ F - F a| ≤ B * (↑(#s) * ε) ∧ |↑ρ F - F a - ∑ i ∈ s, ((↑(μ i) fun t => F (update a i t)) - F a)| ≤ B * (↑(#s) * ε) ^ 2
  have e := e F n
  --> e : ↑ρ F = ↑ρ fun x => ↑(SM.dirac (a i)) fun t => F (update x i t)
  have : 0 ≤ B * ε ^ 2 * (#s + 1) := by nice
  simp only [SM.sub_apply, SM.dirac_apply, SM.e_sub, update_eq_self, abs_le, card_insert_of_notMem hi, sum_insert hi, e' F n, Nat.cast_succ] at e k ga ih ⊢
  --> e : ↑ρ F = ↑ρ fun x => F (update x i (a i))
  --> k : -(B * ε * (↑(#s) * ε)) ≤ ((↑ρ fun x => ↑(μ i) fun t => F (update x i t)) - ↑ρ fun x => F (update x i (a i))) - ((↑(μ i) fun t => F (update a i t)) - F a) ∧ ((↑ρ fun x => ↑(μ i) fun t => F (update x i t)) - ↑ρ fun x => F (update x i (a i))) - ((↑(μ i) fun t => F (update a i t)) - F a) ≤ B * ε * (↑(#s) * ε)
  --> ga : (-(B * ε) ≤ (↑ρ fun x => ↑(μ i) fun t => F (update x i t)) - ↑ρ fun x => F (update x i (a i))) ∧ ((↑ρ fun x => ↑(μ i) fun t => F (update x i t)) - ↑ρ fun x => F (update x i (a i))) ≤ B * ε
  --> ih : (-(B * (↑(#s) * ε)) ≤ ↑ρ F - F a ∧ ↑ρ F - F a ≤ B * (↑(#s) * ε)) ∧ -(B * (↑(#s) * ε) ^ 2) ≤ … ∧ ↑ρ F - F a - ∑ i ∈ s, ((↑(μ i) fun t => F (update a i t)) - F a) ≤ B * (↑(#s) * ε) ^ 2
  --> ⊢ (long)
  casesm* _ ∧ _
  --> ih : ∀ (F : (ι → X) → ℝ) (B : ℝ), Nice F → (∀ (x : ι → X), |F x| ≤ B) → |↑ρ F - F a| ≤ B * (↑(#s) * ε) ∧ |…| ≤ B * (↑(#s) * ε) ^ 2
  --> left✝³ : -(B * ε * (↑(#s) * ε)) ≤ ((↑ρ fun x => ↑(μ i) fun t => F (update x i t)) - ↑ρ fun x => F (update x i (a i))) - ((↑(μ i) fun t => F (update a i t)) - F a)
  --> right✝³ : ((↑ρ fun x => ↑(μ i) fun t => F (update x i t)) - ↑ρ fun x => F (update x i (a i))) - ((↑(μ i) fun t => F (update a i t)) - F a) ≤ B * ε * (↑(#s) * ε)
  --> left✝² : -(B * ε) ≤ (↑ρ fun x => ↑(μ i) fun t => F (update x i t)) - ↑ρ fun x => F (update x i (a i))
  --> right✝² : ((↑ρ fun x => ↑(μ i) fun t => F (update x i t)) - ↑ρ fun x => F (update x i (a i))) ≤ B * ε
  --> left✝¹ : -(B * (↑(#s) * ε)) ≤ ↑ρ F - F a;  right✝¹ : ↑ρ F - F a ≤ B * (↑(#s) * ε)
  --> left✝ : -(B * (↑(#s) * ε) ^ 2) ≤ ↑ρ F - F a - ∑ i ∈ s, ((↑(μ i) fun t => F (update a i t)) - F a)
  --> right✝ : ↑ρ F - F a - ∑ i ∈ s, ((↑(μ i) fun t => F (update a i t)) - F a) ≤ B * (↑(#s) * ε) ^ 2
  --> ⊢ (long)
  refine ⟨⟨?_, ?_⟩, ?_, ?_⟩ <;> linarith

theorem SM.hoeffding (μ : SM X) [Prob μ] {f : X → ℝ} {c : ℝ} (c1 : c ≤ 1) (h : ∀ x y, f x ≤ f y + c) (n : Nice f := by nice) :
    μ (fun x => exp (f x)) ≤ exp (μ f + c ^ 2) := calc
  _ ≤ μ fun x => exp (μ f) * (f x - μ f + (c ^ 2 + 1)) := by
    refine μ.mono fun x => ?_
    --> x : X  ⊢ exp (f x) ≤ exp (↑μ f) * (f x - ↑μ f + (c ^ 2 + 1))
    have b : |f x - μ f| ≤ c := by
      simpa using μ.abs_le_const (f := fun y => f x - f y) (B := c) fun y => by simp only [abs_sub_le_iff, sub_le_iff_le_add', h, and_self]
    have := le_of_abs_le (Real.abs_exp_sub_one_sub_id_le (b.trans c1))
    --> this : exp (f x - ↑μ f) - 1 - (f x - ↑μ f) ≤ (f x - ↑μ f) ^ 2
    grw [← sq_abs, b] at this
    --> this : exp (f x - ↑μ f) - 1 - (f x - ↑μ f) ≤ c ^ 2
    rw [show exp (f x) = exp (μ f) * exp (f x - μ f) by simp [← Real.exp_add]]
    --> ⊢ exp (↑μ f) * exp (f x - ↑μ f) ≤ exp (↑μ f) * (f x - ↑μ f + (c ^ 2 + 1))
    linear_combination exp (μ f) * this
  _ ≤ _ := by grw [Real.exp_add, ← Real.add_one_le_exp (c ^ 2)]; /-> ⊢ (↑μ fun x => exp (↑μ f) * (f x - ↑μ f + (c ^ 2 + 1))) ≤ exp (↑μ f) * (c ^ 2 + 1) -/ simp

theorem mcdiarmid [Nonempty X] {F : (ι → X) → ℝ} {c : ℝ} (c1 : c ≤ 1) (h : ∀ i x y, (∀ j ≠ i, x j = y j) → F x ≤ F y + c) (n : Nice F := by nice) :
    pro μ (fun x => exp (F x)) ≤ exp (pro μ F + Fintype.card ι * c ^ 2) := by
  refine hybrid μ (fun i => .dirac Classical.ofNonempty) (fun s ρ => ∀ F : (ι → X) → ℝ, Nice F → (∀ i x y, (∀ j ≠ i, x j = y j) → F x ≤ F y + c) →
    ρ (fun x => exp (F x)) ≤ exp (ρ F + #s * c ^ 2)) (fun F _ _ => by nsimp [pro_dirac]; simp) (fun s ρ ρ' _ i hi _ e ih F n h => ?_) F n h
  --> h✝ : ∀ (i : ι) (x y : ι → X), (∀ (j : ι), j ≠ i → x j = y j) → F✝ x ≤ F✝ y + c;  n✝ : Nice F✝
  --> s : Finset ι;  ρ ρ' : SM (ι → X);  x✝¹ : Prob ρ;  i : ι;  hi : i ∉ s
  --> x✝ : ∀ (F : (ι → X) → ℝ), Nice F → ↑ρ F = ↑ρ fun x => ↑(SM.dirac Classical.ofNonempty) fun t => F (update x i t)
  --> e : ∀ (F : (ι → X) → ℝ), Nice F → ↑ρ' F = ↑ρ fun x => ↑(μ i) fun t => F (update x i t)
  --> ih : ∀ (F : (ι → X) → ℝ), Nice F → (∀ (i : ι) (x y : ι → X), (∀ (j : ι), j ≠ i → x j = y j) → F x ≤ F y + c) → (↑ρ fun x => exp (F x)) ≤ exp (↑ρ F + ↑(#s) * c ^ 2)
  --> ⊢ (↑ρ' fun x => exp (F x)) ≤ exp (↑ρ' F + ↑(#(insert i s)) * c ^ 2)
  nsimp [e]
  --> ⊢ (↑ρ fun x => ↑(μ i) fun t => exp (F (update x i t))) ≤ exp ((↑ρ fun x => ↑(μ i) fun t => F (update x i t)) + ↑(#(insert i s)) * c ^ 2)
  refine (ρ.mono fun x => (μ i).hoeffding c1 fun a b => h i _ _ (by simp +contextual)).trans ((ih _ (by nice) fun j x y k => ?_).trans_eq ?_)
  --> j : ι;  x y : ι → X;  k : ∀ (j_1 : ι), j_1 ≠ j → x j_1 = y j_1
  --> ⊢ (↑(μ i) fun a => F (update x i a)) + c ^ 2 ≤ (↑(μ i) fun a => F (update y i a)) + c ^ 2 + c
  · pw t; /-> t : X  ⊢ F (update x i t) + c ^ 2 ≤ F (update y i t) + c ^ 2 + c -/ linear_combination h j (update x i t) (update y i t) (by simp +contextual [update_apply, k])
  --> ⊢ exp ((↑ρ fun x => (↑(μ i) fun a => F (update x i a)) + c ^ 2) + ↑(#s) * c ^ 2) = …
  · simp [hi]; /-> ⊢ (↑ρ fun x => ↑(μ i) fun a => F (update x i a)) + c ^ 2 + ↑(#s) * c ^ 2 = (↑ρ fun x => ↑(μ i) fun a => F (update x i a)) + (↑(#s) + 1) * c ^ 2 -/ ring

end

section -- Poi
/-! Poisson processes, as random lists. -/
open MeasureTheory
open List (ofFn)
variable {X Y W : Type} [MeasurableSpace X] [MeasurableSpace Y] [MeasurableSpace W]

instance : MeasurableSpace (List X) := ⨅ n, .map (ofFn (n := n)) inferInstance

instance [MeasurableSingletonClass X] : MeasurableSingletonClass (List X) :=
  ⟨fun _ => MeasurableSpace.measurableSet_iInf.2 fun n => (Set.subsingleton_singleton.preimage (List.ofFn_injective (α := X) (n := n))).measurableSet⟩

theorem List.ofFn.meas {n : ℕ} : Measurable (ofFn : (Fin n → X) → _) := .of_le_map (iInf_le _ n)

theorem meas_list₀ {f : List X → Y} (h : ∀ n, Measurable fun v : Fin n → X => f (ofFn v)) : Measurable f :=
  fun _ m => MeasurableSpace.measurableSet_iInf.2 fun n => h n m

theorem List.length.meas : Measurable (length : List X → ℕ) := meas_list₀ (by simp)

theorem meas_list {f : Y × List X → W} (h : ∀ n, Measurable fun p : Y × (Fin n → X) => f (p.1, ofFn p.2)) : Measurable f := by
  rcases isEmpty_or_nonempty X with _ | ⟨⟨a⟩⟩
  --> h✝ : IsEmpty X
  · convert (h 0).comp (measurable_fst.prodMk (measurable_const (a := ![]))) using 1
    --> ⊢ f = (fun p => f (p.1, ofFn p.2)) ∘ fun a => (a.1, ![])
    exact funext fun p => congrArg f (Prod.ext rfl (by subsingleton))
  --> a : X
  have g (i : ℕ) : Measurable fun l : List X => l.getD i a := meas_list₀ fun n => by
    --> i n : ℕ  ⊢ Measurable fun v => (ofFn v).getD i a
    by_cases k : i < n <;> simp [k]; /-> k : i < n  ⊢ Measurable fun v => v ⟨i, ⋯⟩ -/ exact measurable_pi_apply (Fin.mk i k)
  simpa using NiceTac.cases.meas (fun (p : Y × List X) n => f (p.1, ofFn fun i : Fin n => p.2.getD i a)) (·.2.length) (by nice)
    fun n => by nice

theorem List.map.meas {l : Y → List X} {f : Y → X → W} (h : Measurable l) (k : Meas₂ f) : Measurable fun y => (l y).map (f y) := by
  have : Measurable fun p : Y × List X => p.2.map (f p.1) := meas_list (by simp only [map_ofFn]; /-> ⊢ ∀ (n : ℕ), Measurable fun p => ofFn (f p.1 ∘ p.2) -/ nice)
  nice
theorem List.prod.meas [CommMonoid X] [MeasurableMul₂ X] : Measurable (prod : List X → X) := meas_list₀ (by simp only [prod_ofFn]; /-> ⊢ ∀ (n : ℕ), Measurable fun v => ∏ i, v i -/ nice)
theorem List.sum.meas [AddCommMonoid X] [MeasurableAdd₂ X] : Measurable (sum : List X → X) := meas_list₀ (by simp only [sum_ofFn]; /-> ⊢ ∀ (n : ℕ), Measurable fun v => ∑ i, v i -/ nice)
theorem List.cons.meas : Measurable fun p : X × List X => p.1 :: p.2 := meas_list fun n => by
  --> ⊢ Measurable fun p => (p.1, ofFn p.2).1 :: (p.1, ofFn p.2).2
  have : Measurable fun p : X × (Fin n → X) => ofFn (Matrix.vecCons p.1 p.2) := by nice
  simpa

/-- `f` is integrable, and `μ f` is its integral. -/
structure SM.Int (μ : SM X) (f : X → ℝ) : Prop where
  meas : Measurable f
  int : Integrable f μ.m
  eq : μ f = ∫ x, f x ∂μ.m

theorem SM.int (μ : SM X) [Pos μ] {f : X → ℝ} (n : Nice f := by nice) : μ.Int f := ⟨n.1, n.int _, μ.eq_integral⟩

theorem SM.m_eq {μ : SM X} [Pos μ] {a : Measure X} [IsFiniteMeasure a] (h : μ ≡ ofM a) : μ.m = a :=
  Measure.ext fun s m => by rw [← measureReal_eq_measureReal_iff, m_real _ m, h.eq, ofM_ind _ m]

def iid (μ : SM X) (n : ℕ) : SM (List X) := (pro fun _ : Fin n => μ).map ofFn
instance (μ : SM X) (n) : Pos (iid μ n) := by unfold iid; /-> ⊢ Pos ((pro fun x => μ).map ofFn ⋯) -/ infer_instance
instance (μ : SM X) [Prob μ] (n) : Prob (iid μ n) := by unfold iid; /-> ⊢ Prob ((pro fun x => μ).map ofFn ⋯) -/ infer_instance

theorem hasSum_exp (x : ℝ) : HasSum (fun n => x ^ n / n.factorial) (exp x) := Real.exp_eq_exp_ℝ ▸ NormedSpace.expSeries_div_hasSum_exp x

/-- Measurable, and of at most exponential growth. -/
structure Temp (f : List X → ℝ) : Prop where
  meas : Measurable f
  bdd : ∃ A C : ℝ, ∀ l, |f l| ≤ A * C ^ l.length

theorem Nice.temp {f : List X → ℝ} (n : Nice f := by nice) : Temp f := ⟨n.1, n.2.imp fun _ h => ⟨1, by simpa⟩⟩

theorem Temp.nice {f : List X → ℝ} (h : Temp f) (n : ℕ) : Nice fun v : Fin n → X => f (ofFn v) :=
  let ⟨_, A, C, b⟩ := h; ⟨by nice, A * C ^ n, fun v => by simpa using b (ofFn v)⟩

/-- A character. -/
def chr (φ : X → ℝ) (l : List X) : ℝ := (l.map φ).prod

@[simp] theorem chr_nil {X} (φ : X → ℝ) : chr φ [] = 1 := rfl
@[simp] theorem chr_cons {X} (φ : X → ℝ) (x l) : chr φ (x :: l) = φ x * chr φ l := rfl
theorem chr_mul {X} (φ ψ : X → ℝ) (l) : chr φ l * chr ψ l = chr (fun x => φ x * ψ x) l := List.prod_map_mul.symm
@[simp] theorem chr_const {X} (c : ℝ) (l : List X) : chr (fun _ => c) l = c ^ l.length := by simp [chr]
theorem chr.nn {X} {φ : X → ℝ} {l} (h : ∀ x, 0 ≤ φ x) : 0 ≤ chr φ l := List.prod_nonneg (by simp [h])
theorem abs_chr_le {X} {φ : X → ℝ} {C : ℝ} (h : ∀ x, |φ x| ≤ C) (l) : |chr φ l| ≤ C ^ l.length := by
  induction l with
  --> ⊢ |chr φ []| ≤ C ^ [].length
  | nil => simp
  --> x : X;  ih : |chr φ l| ≤ C ^ l.length  ⊢ |chr φ (x :: l)| ≤ C ^ (x :: l).length
  | cons x l ih => have := (abs_nonneg _).trans (h x); grw [chr_cons, abs_mul, h, ih, ← pow_succ']; /-> this : 0 ≤ C  ⊢ C ^ (l.length + 1) ≤ C ^ (x :: l).length -/ rfl
theorem chr.le {X} {φ : X → ℝ} {l} (h : ∀ x, |φ x| ≤ 1) : chr φ l ≤ 1 := by simpa using le_of_abs_le (abs_chr_le h l)
theorem abs.le {a b : ℝ} (h : 0 ≤ a) (k : a ≤ b) : |a| ≤ b := by rwa [abs_of_nonneg h]
theorem chr.nice {φ : Y → X → ℝ} {l : Y → List X} (h : ∀ y x, |φ y x| ≤ 1) (_ : Meas₂ φ) (_ : Measurable l) : Nice fun y => chr (φ y) (l y) :=
  ⟨by nice, 1, fun y => by simpa using abs_chr_le (h y) (l y)⟩

theorem Temp.chr {φ : X → ℝ} (n : Nice φ := by nice) : Temp (chr φ) :=
  let ⟨C, b⟩ := n.2; ⟨by nice, 1, C, by simpa using abs_chr_le b⟩

section
variable (μ : SM X) [Pos μ] {f g : List X → ℝ}

@[simp] theorem iid_zero : iid μ 0 f = f [] := by simp [iid, pro_zero]
theorem iid_succ (n : ℕ) (h : Temp f := by exact Nice.temp) : iid μ (n + 1) f = μ fun x => iid μ n fun l => f (x :: l) :=
  (pro_succ _ _ (h.nice _)).trans (by simp [iid])
theorem iid_chr (n : ℕ) {φ : X → ℝ} (_ : Nice φ := by nice) : iid μ n (chr φ) = μ φ ^ n := by
  simp [iid, chr, List.prod_ofFn, pro_prod (fun _ : Fin n => μ) fun _ => φ]
theorem iid_const (n : ℕ) (c : ℝ) : iid μ n (fun _ => c) = c * μ (fun _ => 1) ^ n := by
  rw [← iid_chr ..]; pw l; /-> l : List X  ⊢ c = c * chr (fun x => 1) l -/ simp

def poiM (a : Measure X) : Measure (List X) :=
  .sum fun n => ENNReal.ofReal (exp (-a.real .univ) / n.factorial) • (Measure.pi fun _ : Fin n => a).map ofFn

theorem poiM_int (a : Measure X) [IsFiniteMeasure a] (h : Temp f) : Integrable f (poiM a) := by
  have ⟨m, A, C, b⟩ := h
  --> m : Measurable f;  A C : ℝ;  b : ∀ (l : List X), |f l| ≤ A * C ^ l.length
  refine integrable_sum_measure (fun n => .smul_measure ((integrable_map_measure m.aestronglyMeasurable List.ofFn.meas.aemeasurable).2
    ((h.nice n).int _)) (by simp)) (((hasSum_exp (C * a.real .univ)).summable.mul_left (exp (-a.real .univ) * A)).of_nonneg_of_le
    (fun _ => by positivity) fun n => ?_)
  --> n : ℕ
  --> ⊢ ∫ (x : List X), ‖f x‖ ∂ENNReal.ofReal (exp (-a.real Set.univ) / ↑n.factorial) • Measure.map ofFn (Measure.pi fun x => a) ≤ exp (-a.real Set.univ) * A * ((C * a.real Set.univ) ^ n / ↑n.factorial)
  rw [integral_smul_measure, ENNReal.toReal_ofReal (by nice), integral_map List.ofFn.meas.aemeasurable m.norm.aestronglyMeasurable, smul_eq_mul]
  --> ⊢ (exp (-a.real Set.univ) / ↑n.factorial * ∫ (x : Fin n → X), ‖f (ofFn x)‖ ∂Measure.pi fun x => a) ≤ …
  grw [integral_mono ((h.nice n).int _).norm (integrable_const (A * C ^ n)) fun v => by simpa using b (ofFn v)]
  --> ⊢ (… * ∫ (x : Fin n → X), A * C ^ n ∂Measure.pi fun x => a) ≤ …
  simp [Measure.real, Measure.pi_univ]; apply le_of_eq; /-> ⊢ exp (-(a Set.univ).toReal) / ↑n.factorial * ((a Set.univ).toReal ^ n * (A * C ^ n)) = exp (-(a Set.univ).toReal) * A * ((C * (a Set.univ).toReal) ^ n / ↑n.factorial) -/ ring

instance (a : Measure X) [IsFiniteMeasure a] : IsFiniteMeasure (poiM a) :=
  (integrable_const_iff_isFiniteMeasure (one_ne_zero' ℝ)).1 (poiM_int a Nice.temp)

@[irreducible] def poi (μ : SM X) : SM (List X) := .ofM (poiM μ.m)
instance (μ : SM X) : Pos (poi μ) := by unfold poi; /-> ⊢ Pos (SM.ofM (poiM μ.m)) -/ infer_instance

theorem poi_m (μ : SM X) : (poi μ).m = poiM μ.m := SM.m_eq (by rw [poi])

theorem Temp.int (h : Temp f) (μ : SM X) : (poi μ).Int f :=
  ⟨h.1, poi_m μ ▸ poiM_int _ h, by rw [poi_m, poi, SM.ofM_int (poiM_int _ h)]⟩

theorem poi_hasSum (h : Temp f := by exact Nice.temp) : HasSum (fun n => iid μ n f / n.factorial) (exp (μ fun _ => 1) * poi μ f) := by
  rw [poi, SM.ofM_int (poiM_int _ h)]
  --> ⊢ HasSum (fun n => ↑(iid μ n) f / ↑n.factorial) (exp (↑μ fun x => 1) * ∫ (x : List X), f x ∂poiM μ.m)
  refine ((hasSum_integral_measure (poiM_int μ.m h)).mul_left _).congr_fun fun n => ?_
  --> n : ℕ
  --> ⊢ ↑(iid μ n) f / ↑n.factorial = exp (↑μ fun x => 1) * ∫ (x : List X), f x ∂ENNReal.ofReal (exp (-μ.m.real Set.univ) / ↑n.factorial) • Measure.map ofFn (Measure.pi fun x => μ.m)
  rw [integral_smul_measure, ENNReal.toReal_ofReal (by nice), integral_map List.ofFn.meas.aemeasurable h.1.aestronglyMeasurable,
    iid, SM.map_apply, pro, SM.ofM_apply (h.nice n)]
  --> ⊢ (∫ (x : Fin n → X), f (ofFn x) ∂Measure.pi fun i => μ.m) / ↑n.factorial = exp (↑μ fun x => 1) * … • ∫ (x : Fin n → X), f (ofFn x) ∂Measure.pi fun x => μ.m
  simp [SM.m_real, Real.exp_neg, field]

theorem poi_eq {v : ℝ} {a : ℕ → ℝ} (h : HasSum a (exp (μ fun _ => 1) * v)) (e : ∀ n, iid μ n f / n.factorial = a n)
    (t : Temp f := by exact Nice.temp) : poi μ f = v := by
  simpa using (poi_hasSum μ t).unique (h.congr_fun e)

theorem poi_chr {φ : X → ℝ} (_ : Nice φ := by nice) : poi μ (chr φ) = exp (μ fun x => φ x - 1) :=
  poi_eq μ (by simpa [← Real.exp_add] using hasSum_exp (μ φ)) (fun n => by rw [iid_chr ..]) .chr

instance : Prob (poi μ) := ⟨by simpa [funext (chr_const 1)] using poi_chr μ (φ := fun _ => 1)⟩

theorem poi_shift (f : List X → ℝ) (_ : Nice f := by nice) :
    HasSum (fun n : ℕ => n * iid μ (n - 1) f / n.factorial) (exp (μ fun _ => 1) * poi μ f) := by
  rw [← hasSum_nat_add_iff' 1]
  --> ⊢ HasSum (fun n => ↑(n + 1) * ↑(iid μ (n + 1 - 1)) f / ↑(n + 1).factorial) (exp (↑μ fun x => 1) * ↑(poi μ) f - ∑ i ∈ range 1, ↑i * ↑(iid μ (i - 1)) f / ↑i.factorial)
  simpa [Nat.factorial_succ, mul_div_mul_left, Nat.cast_add_one_ne_zero] using poi_hasSum μ (f := f)

/-- The sum, over the members of a list, of a function of the member and the rest. -/
def msum (g : X → List X → ℝ) (l : List X) : ℝ := ∑ i : Fin l.length, g (l.get i) (l.eraseIdx i)

@[simp] theorem msum_nil {X} (g : X → List X → ℝ) : msum g [] = 0 := rfl
@[simp] theorem msum_cons {X} (g : X → List X → ℝ) (x l) : msum g (x :: l) = g x l + msum (fun y m => g y (x :: m)) l :=
  Fin.sum_univ_succ _

theorem msum_mono {X} {g h : X → List X → ℝ} {l} (k : ∀ x m, (x :: m).Perm l → g x m ≤ h x m) : msum g l ≤ msum h l :=
  sum_le_sum fun _ _ => k _ _ (List.getElem_cons_eraseIdx_perm _)
theorem msum_mul {X} {g h : X → List X → ℝ} {l} {c : ℝ} (k : ∀ x m, (x :: m).Perm l → c * g x m = h x m) : c * msum g l = msum h l := by
  unfold msum; pw i; /-> i : Fin l.length;  hi : i ∈ univ  ⊢ c * g (l.get i) (l.eraseIdx ↑i) = h (l.get i) (l.eraseIdx ↑i) -/ exact k _ _ (List.getElem_cons_eraseIdx_perm _)

theorem msum.meas {g : X → List X → ℝ} (h : Meas₂ g) : Measurable (msum g) := meas_list₀ fun n => by
  --> ⊢ Measurable fun v => msum g (ofFn v)
  suffices k : ∀ (Y : Type) [MeasurableSpace Y] (g : Y → X → List X → ℝ) (v : Y → Fin n → X), Measurable v →
    (Measurable fun p : _ × _ × _ => g p.1 p.2.1 p.2.2) → Measurable fun y => msum (g y) (ofFn (v y)) by nice
  --> ⊢ ∀ (Y : Type) [inst : MeasurableSpace Y] (g : Y → X → List X → ℝ) (v : Y → Fin n → X), Measurable v → (Measurable fun p => g p.1 p.2.1 p.2.2) → Measurable fun y => msum (g y) (ofFn (v y))
  induction n with
  --> ⊢ ∀ (Y : Type) [inst : MeasurableSpace Y] (g : Y → X → List X → ℝ) (v : Y → Fin 0 → X), …
  | zero => simp
  --> ih : ∀ (Y : Type) [inst : MeasurableSpace Y] (g : Y → X → List X → ℝ) (v : Y → Fin n → X), Measurable v → (Measurable fun p => g p.1 p.2.1 p.2.2) → Measurable fun y => msum (g y) (ofFn (v y))
  --> ⊢ ∀ (Y : Type) [inst : MeasurableSpace Y] (g : Y → X → List X → ℝ) (v : Y → Fin (n + 1) → X), …
  | succ n ih => simp only [List.ofFn_succ, msum_cons]; /-> ⊢ ∀ (Y : Type) [inst : MeasurableSpace Y] (g : Y → X → List X → ℝ) (v : Y → Fin (n + 1) → X), Measurable v → … → Measurable fun y => g y (v y 0) (ofFn fun i => v y i.succ) + msum (fun y_1 m => g y y_1 (v y 0 :: m)) (ofFn fun i => v y i.succ) -/ nice

theorem Temp.msum {g : X → List X → ℝ} (n : Nice₂ g := by nice) : Temp (msum g) := by
  obtain ⟨A, p, b⟩ := n.bound
  --> A : ℝ;  p : A > 0;  b : ∀ (x : X × List X), |g x.1 x.2| ≤ A
  refine ⟨by nice, A, 2, fun l => (abs_sum_le_sum_abs ..).trans ((sum_le_sum fun i _ => b (_, _)).trans ?_)⟩
  --> l : List X  ⊢ ∑ i, A ≤ A * 2 ^ l.length
  simpa [mul_comm A, p] using mod_cast l.length.lt_two_pow_self.le

theorem mecke (g : X → List X → ℝ) (h : Nice₂ g := by nice) : poi μ (msum g) = poi μ fun l => μ fun x => g x l := by
  refine poi_eq μ (poi_shift μ _) (fun n => ?_) .msum
  --> n : ℕ
  --> ⊢ ↑(iid μ n) (msum g) / ↑n.factorial = (↑n * ↑(iid μ (n - 1)) fun l => ↑μ fun x => g x l) / ↑n.factorial
  congr 1
  --> ⊢ ↑(iid μ n) (msum g) = ↑n * ↑(iid μ (n - 1)) fun l => ↑μ fun x => g x l
  induction n generalizing g with
  --> ⊢ ↑(iid μ 0) (msum g) = ↑0 * ↑(iid μ (0 - 1)) fun l => ↑μ fun x => g x l
  | zero => simp
  | succ n ih =>
    --> ih : ∀ (g : X → List X → ℝ), (Nice fun p => g p.1 p.2) → ↑(iid μ n) (msum g) = ↑n * ↑(iid μ (n - 1)) fun l => ↑μ fun x => g x l
    --> ⊢ ↑(iid μ (n + 1)) (msum g) = ↑(n + 1) * ↑(iid μ (n + 1 - 1)) fun l => ↑μ fun x => g x l
    nsimp [iid_succ μ n (.msum h), msum_cons, SM.e_add, ih, SM.e_cmul]
    --> ⊢ ((↑μ fun x => ↑(iid μ n) (g x)) + ↑n * ↑μ fun x => ↑(iid μ (n - 1)) fun l => ↑μ fun x_1 => g x_1 (x :: l)) = …
    rw [μ.swap]
    --> ⊢ ((↑(iid μ n) fun y => ↑μ fun x => g x y) + …) = …
    cases n with
    --> ih : ∀ (g : X → List X → ℝ), (Nice fun p => g p.1 p.2) → ↑(iid μ 0) (msum g) = ↑0 * ↑(iid μ (0 - 1)) fun l => ↑μ fun x => g x l
    --> ⊢ ((↑(iid μ 0) fun y => ↑μ fun x => g x y) + ↑0 * ↑μ fun x => ↑(iid μ (0 - 1)) …) = ↑(0 + 1) * ↑(iid μ (0 + 1 - 1)) fun l => ↑μ fun x => g x l
    | zero => simp
    --> ih : ∀ (g : X → List X → ℝ), (Nice fun p => g p.1 p.2) → ↑(iid μ (n + 1)) (msum g) = ↑(n + 1) * ↑(iid μ (n + 1 - 1)) fun l => ↑μ fun x => g x l
    --> ⊢ ((↑(iid μ (n + 1)) fun y => ↑μ fun x => g x y) + ↑(n + 1) * ↑μ fun x => ↑(iid μ (n + 1 - 1)) …) = ↑(n + 1 + 1) * ↑(iid μ (n + 1 + 1 - 1)) fun l => ↑μ fun x => g x l
    | succ n => simp only [Nat.add_sub_cancel]; rw [iid_succ ..]; push_cast; /-> ⊢ ((↑μ fun x => ↑(iid μ n) …) + (↑n + 1) * ↑μ fun x => ↑(iid μ n) fun l => ↑μ fun x_1 => g x_1 (x :: l)) = (↑n + 1 + 1) * ↑μ fun x => ↑(iid μ n) fun l => ↑μ fun x_1 => g x_1 (x :: l) -/ ring

theorem poi_mono (μ : SM X) (h : Temp f) (k : Temp g) (l : ∀ x, f x ≤ g x) : poi μ f ≤ poi μ g := by
  rw [(h.int μ).eq, (k.int μ).eq]; /-> ⊢ ∫ (x : List X), f x ∂(poi μ).m ≤ ∫ (x : List X), g x ∂(poi μ).m -/ exact integral_mono (h.int μ).int (k.int μ).int l
end

/-- `h` carries `μ` to `ν`. -/
structure Push (h : X → Y) (μ : SM X) (ν : SM Y) : Prop where
  out : ∀ f, Nice f → μ (fun x => f (h x)) = ν f

theorem Push.eq {h : X → Y} {μ ν} (p : Push h μ ν) (f : Y → ℝ) (n : Nice f := by nice) : ν f = μ fun x => f (h x) := (p.1 f n).symm

theorem Push.poi {h : X → Y} {μ ν} [Pos μ] [Pos ν] (p : Push h μ ν) (_ : Measurable h := by nice) : Push (List.map h) (poi μ) (poi ν) :=
  ⟨fun f _ => poi_eq μ (p.eq (fun _ => 1) ▸ poi_hasSum ν (f := f)) fun n => by
    --> ⊢ (↑(iid μ n) fun x => f (List.map h x)) / ↑n.factorial = ↑(iid ν n) f / ↑n.factorial
    simp [iid, Function.comp_def, ← pro_map (fun _ : Fin n => μ) (fun _ => ν) (fun _ => h) (fun v => f (ofFn v)) fun _ => p.1]⟩

end

section -- Weak
/-! The weak topology. -/
open MeasureTheory
variable {X Y W T ι : Type} [MeasurableSpace X] [TopologicalSpace X] [Cpt X] [MeasurableSpace Y] [TopologicalSpace Y] [Cpt Y]
  [MeasurableSpace W] [TopologicalSpace T]

theorem SM.cont_of {κ : T → SM X} {k : T → X → ℝ} {C : T → ℝ} (b : ∀ t, (κ t).Bnd (C t)) (c : Continuous C)
    (h : ∀ f, Continuous f → Continuous fun t => κ t f) (hk : Cont₂ k) : Continuous fun t => κ t (k t) := by
  let K : C(T, C(X, ℝ)) := .curry ⟨_, hk⟩
  refine continuous_iff_continuousAt.2 fun s => ((h (k s) (by nice)).tendsto s).congr_dist (squeeze_zero (by nice) (fun t => ?_)
    (Continuous.tendsto' (f := fun t => dist (K s) (K t) * C t) (by fun_prop) _ _ (by simp)))
  --> s t : T  ⊢ dist (↑(κ t) (k s)) (↑(κ t) (k t)) ≤ dist (K s) (K t) * C t
  rw [Real.dist_eq, ← e_sub]
  --> ⊢ |↑(κ t) fun x => k s x - k t x| ≤ dist (K s) (K t) * C t
  exact b t _ _ (by nice) dist_nonneg (ContinuousMap.dist_apply_le_dist (f := K s) (g := K t))

theorem SM.E.cont {μ : SM X} {k : T → X → ℝ} (h : Cont₂ k) : Continuous fun t => μ (k t) :=
  let ⟨_, b⟩ := μ.exists_bnd; cont_of (fun _ => b) (by nice) (by nice) h

def PM (X : Type) [MeasurableSpace X] := ProbabilityMeasure X
instance : TopologicalSpace (PM X) := ProbabilityMeasure.instTopologicalSpace
instance : MeasurableSpace (PM X) := borel _
instance : Cpt (PM X) :=
  have : CompactSpace (PM X) := inferInstanceAs (CompactSpace (ProbabilityMeasure X))
  have : TopologicalSpace.MetrizableSpace (PM X) := instMetrizableSpaceProbabilityMeasure X
  { measurable_eq := rfl }

namespace PM
@[coe] def sm (P : PM W) : SM W := have := P.2; .ofM P.1
instance : CoeFun (PM W) fun _ => (W → ℝ) → ℝ := ⟨fun P => P.sm⟩
instance (P : PM W) : Prob P.sm := have := P.2; inferInstanceAs (Prob (.ofM P.1))
def of (μ : SM W) [Prob μ] : PM W := ⟨μ.m, inferInstance⟩
theorem of_apply (μ : SM W) [Prob μ] {f : W → ℝ} (n : Nice f := by nice) : of μ f = μ f := (μ.eqv_m.eq n).symm

@[ext] theorem ext {P Q : PM W} (h : ∀ f, Nice f → P f = Q f) : P = Q :=
  have := P.2; have := Q.2; Subtype.ext ((SM.m_eq (.refl P.sm)).symm.trans (SM.m_eq ⟨h⟩))

theorem tendsto_iff {l : Filter ι} {P : ι → PM X} {Q : PM X} : Tendsto P l (𝓝 Q) ↔ ∀ f, Continuous f → Tendsto (fun i => P i f) l (𝓝 (Q f)) := by
  have e (P : PM X) (f) (c : Continuous f) : P f = ∫ x, f x ∂P.1 := have := P.2; SM.ofM_apply
  simp +contextual only [e]
  --> ⊢ Tendsto P l (𝓝 Q) ↔ ∀ (f : X → ℝ), Continuous[inst✝¹, _] f → Tendsto (fun i => ∫ (x : X), f x ∂↑(P i)) l (𝓝 (∫ (x : X), f x ∂↑Q))
  exact ProbabilityMeasure.tendsto_iff_forall_integral_tendsto.trans ⟨fun h f c => h (.mkOfCompact ⟨f, c⟩), fun h f => h f f.continuous⟩

attribute [irreducible] sm of PM instTopologicalSpacePM instMeasurableSpacePM

theorem ext_cont {P Q : PM X} (h : ∀ f, Continuous f → P f = Q f) : P = Q := ext (SM.Eqv.of_cont h).1

theorem cont_iff {P : T → PM X} : Continuous P ↔ ∀ f, Continuous f → Continuous fun t => P t f := by
  rw [continuous_iff_continuousAt]
  --> ⊢ (∀ (x : T), ContinuousAt P x) ↔ …
  exact ⟨fun h f c => continuous_iff_continuousAt.2 fun t => tendsto_iff.1 (h t) f c, fun h t => tendsto_iff.2 fun f c => (h f c).tendsto t⟩

theorem of.cont {κ : T → SM X} [∀ t, Prob (κ t)] (h : ∀ f, Continuous f → Continuous fun t => κ t f) : Continuous fun t => of (κ t) :=
  cont_iff.2 fun f c => by nsimp [of_apply]; /-> ⊢ Continuous[inst✝¹, _] fun t => ↑(κ t) f -/ exact h f c

theorem sm.cont {P : T → PM X} {k : T → X → ℝ} (c : Continuous P) (h : Cont₂ k) : Continuous fun t => P t (k t) :=
  SM.cont_of (fun _ => SM.bnd_one _) (by nice) (cont_iff.1 c) h

theorem sm.nice {P : W → PM X} {k : W → X → ℝ} (c : Measurable P) (h : Nice₂ k) : Nice fun t => P t (k t) :=
  Kern.of (fun P : PM X => P.sm.bnd_one) ((SM.measClass _).of_cont fun f c => (cont_iff.1 continuous_id f c).measurable) W P k c h
end PM

theorem pro.cont {κ : T → SM X} [∀ t, Pos (κ t)] {n : ℕ} {k : T → (Fin n → X) → ℝ}
    (c : ∀ f, Continuous f → Continuous fun t => κ t f) (h : Cont₂ k) : Continuous fun t => pro (fun _ => κ t) (k t) := by
  induction n generalizing T with
  --> k : T → (Fin 0 → X) → ℝ
  | zero => simp only [pro_zero]; /-> ⊢ Continuous[inst✝¹, _] fun t => k t ![] -/ nice
  | succ n ih =>
    --> ih : ∀ {T : Type} [inst : TopologicalSpace T] {κ : T → SM X} [∀ (t : T), Pos (κ t)] {k : T → (Fin n → X) → ℝ}, (∀ (f : X → ℝ), Continuous[inst✝³, _] f → Continuous fun t => ↑(κ t) f) → (Continuous[instTopologicalSpaceProd, _] fun p => k p.1 p.2) → Continuous fun t => ↑(pro fun x => κ t) (k t)
    --> k : T → (Fin (n + 1) → X) → ℝ
    nsimp [pro_succ]
    --> ⊢ Continuous[inst✝¹, _] fun t => ↑(κ t) fun a => ↑(pro fun i => κ t) fun x => k t (Matrix.vecCons a x)
    have : Continuous fun p : X × (Fin n → X) => Matrix.vecCons p.1 p.2 := by fun_prop
    exact SM.cont_of (fun t => (κ t).bnd) (c _ (by nice)) c (ih (fun f h => (c f h).fst') (by nice))

theorem poi.cont [CommMonoid X] [ContinuousMul X] {κ : T → SM X} [∀ t, Pos (κ t)] {f : X → ℝ}
    (c : ∀ f, Continuous f → Continuous fun t => κ t f) (h : Continuous f) : Continuous fun t => poi (κ t) fun l => f l.prod := by
  have c1 := c (fun _ => 1) (by nice)
  --> c1 : Continuous[inst✝³, _] fun t => ↑(κ t) fun x => 1
  obtain ⟨B, _, b⟩ := Nice.bound (f := f) (by nice)
  --> B : ℝ;  left✝ : B > 0;  b : ∀ (x : X), |f x| ≤ B
  suffices Continuous fun t => ∑' n, iid (κ t) n (fun l => f l.prod) / n.factorial by
    --> this : Continuous[inst✝³, _] fun t => ∑' (n : ℕ), (↑(iid (κ t) n) fun l => f l.prod) / ↑n.factorial
    simpa [fun t => (poi_hasSum (κ t) (f := fun l => f l.prod)).tsum_eq] using this.div₀ c1.rexp (by nice)
  refine continuous_iff_continuousAt.2 fun s => (continuousOn_tsum (fun n => Continuous.continuousOn ?_)
    ((hasSum_exp (κ s (fun _ => 1) + 1)).summable.mul_left B) fun n t (l : _ ≤ _) => ?_).continuousAt ((c1.tendsto s).eventually_le_const (lt_add_one _))
  --> s : T;  n : ℕ  ⊢ Continuous[inst✝³, _] fun t => (↑(iid (κ t) n) fun l => f l.prod) / ↑n.factorial
  · simp only [iid, SM.map_apply, List.prod_ofFn]; /-> ⊢ Continuous[inst✝³, _] fun t => (↑(pro fun x => κ t) fun x => f (∏ i, x i)) / ↑n.factorial -/ exact (pro.cont c (by nice)).div_const _
  --> s : T;  n : ℕ;  t : T;  l : (↑(κ t) fun x => 1) ≤ (↑(κ s) fun x => 1) + 1
  --> ⊢ ‖(↑(iid (κ t) n) fun l => f l.prod) / ↑n.factorial‖ ≤ B * (((↑(κ s) fun x => 1) + 1) ^ n / ↑n.factorial)
  · grw [norm_div, Real.norm_eq_abs, (iid _ n).abs_le fun l => b l.prod, iid_const, l]; /-> ⊢ B * ((↑(κ s) fun x => 1) + 1) ^ n / ‖↑n.factorial‖ ≤ B * (((↑(κ s) fun x => 1) + 1) ^ n / ↑n.factorial) -/ simp [mul_div_assoc]

/-- A separating multiplicative family determines a measure. -/
theorem SM.Eqv.of_family {μ ν : SM X} (S : (X → ℝ) → Prop) (c : ∀ f, S f → Continuous f) (one : S fun _ => 1)
    (mul : ∀ f g, S f → S g → S fun x => f x * g x) (sep : ∀ x y, (∀ f, S f → f x = f y) → x = y) (h : ∀ f, S f → μ f = ν f) : μ ≡ ν := by
  let A : Submonoid C(X, ℝ) := ⟨⟨{f | S f}, mul _ _⟩, one⟩
  have k (μ : SM X) : Continuous fun f : C(X, ℝ) => μ f := E.cont continuous_eval
  refine .of_cont fun f cf => closure_minimal (fun g m => ?_) (isClosed_eq (k μ) (k ν))
    (ContinuousMap.continuousMap_mem_subalgebra_closure_of_separatesPoints (Algebra.adjoin ℝ A) (fun x y n => ?_) ⟨f, cf⟩)
  --> f : X → ℝ;  cf : Continuous[inst✝¹, _] f;  g : C(X, ℝ);  m : g ∈ ↑(Algebra.adjoin ℝ ↑A).toSubsemiring
  --> ⊢ g ∈ {y | ↑μ ⇑y = ↑ν ⇑y}
  · replace m := (Algebra.adjoin_eq_span ℝ _).le m
    --> m : g ∈ Submodule.span ℝ ↑(Submonoid.closure ↑A)
    rw [A.closure_eq] at m
    --> m : g ∈ Submodule.span ℝ ↑A
    induction m using Submodule.span_induction with
    --> m : g ∈ ↑A
    | mem g m => exact h g m
    | _ => simp_all [Pi.zero_def, Pi.add_def, Pi.smul_def]
  --> f : X → ℝ;  cf : Continuous[inst✝¹, _] f;  x y : X;  n : x ≠ y
  --> ⊢ ∃ f ∈ (fun f => ⇑f) '' ↑(Algebra.adjoin ℝ ↑A), f x ≠ f y
  · contrapose! n
    --> n : ∀ f ∈ (fun f => ⇑f) '' ↑(Algebra.adjoin ℝ ↑A), f x = f y  ⊢ x = y
    exact sep x y fun f s => n f ⟨⟨f, c f s⟩, Algebra.subset_adjoin s, rfl⟩

theorem tendsto_of_subseq {P : ℕ → X} {Q : X} (h : ∀ R (φ : ℕ → ℕ), Tendsto φ atTop atTop → (fun n => P (φ n)) ~> R → R = Q) : P ~> Q :=
  tendsto_nhds_of_unique_mapClusterPt fun R c => let ⟨φ, m, t⟩ := c.tendsto_subseq; h R φ m.tendsto_atTop t

theorem Filter.Tendsto.app {S : Type} [TopologicalSpace S] {l : Filter ι} {P : ι → T} {Q : T} (h : Tendsto P l (𝓝 Q)) (f : T → S)
    (c : Continuous f := by nice) : Tendsto (fun i => f (P i)) l (𝓝 (f Q)) := (c.tendsto Q).comp h

/-- Uniform continuity, in the form of a domination. -/
theorem exists_dom (f d : X → ℝ) (h : ∀ x, d x = 0 → f x < 0) (p : ∀ x, 0 ≤ d x := by nice) (_ : Continuous f := by nice)
    (_ : Continuous d := by nice) : ∃ C, ∀ x, f x ≤ C * d x := by
  have u : UPos fun x => max (d x) (-f x) := Continuous.toUPos (by nice) fun x => by grind
  obtain ⟨C, _, b⟩ := Nice.bound (f := fun x => f x / max (d x) (-f x)) (by nice)
  --> C : ℝ;  left✝ : C > 0;  b : ∀ (x : X), |f x / max (d x) (-f x)| ≤ C
  refine ⟨C, fun x => (le_total (f x) 0).elim (·.trans (by nice)) fun l => ?_⟩
  --> x : X;  l : 0 ≤ f x
  have := le_of_abs_le (b x)
  --> this : f x / max (d x) (-f x) ≤ C
  rwa [div_le_iff₀ (u.pos x), max_eq_left (by linarith [p x])] at this

end

section -- Survey
/-! Surveys and the distributional recursion. -/

/-- An upper bound for `20 y`. -/
@[irreducible] def Lm : ℝ := 12.4
theorem Lm.pos : 0 < Lm := by norm_num [Lm]
def Λ : ℝ := exp Lm
theorem Λ.ge : 1 ≤ Λ := Real.one_le_exp Lm.pos.le

def Pt : Type := Set.Icc 1 Λ deriving TopologicalSpace, MeasurableSpace
instance : Cpt Pt := ({} : Cpt (Set.Icc 1 Λ))

namespace Pt
def v (x : Pt) : ℝ := x.1
def of (a : ℝ) : Pt := Set.projIcc 1 Λ Λ.ge a
variable (x y : Pt)
theorem v.ge : 1 ≤ x.v := x.2.1
theorem v.le : x.v ≤ Λ := x.2.2
theorem v.pos : 0 < x.v := one_pos.trans_le (v.ge x)
theorem v.cont : Continuous v := continuous_subtype_val
theorem v.upos : UPos v := v.cont.toUPos v.pos
theorem of.cont : Continuous of := continuous_projIcc (h := Λ.ge)
theorem of.meas : Measurable of := of.cont.measurable
@[ext] theorem ext {x y : Pt} (h : x.v = y.v) : x = y := Subtype.ext h
theorem of_eq (a : ℝ) : (of a).v = max 1 (min Λ a) := rfl
theorem of_v {a : ℝ} (h : 1 ≤ a := by nice) (k : a ≤ Λ := by nice) : (of a).v = a := by simp [of_eq, *]
@[simp] theorem v_ne : x.v ≠ 0 := by nice
attribute [irreducible] Pt v of
theorem log_le : log x.v ≤ Lm := (Real.log_le_iff_le_exp (v.pos x)).2 (v.le x)

instance : One Pt := ⟨of 1⟩
instance : Mul Pt := ⟨fun x y => of (max x.v y.v)⟩
@[simp] theorem one_v : (1 : Pt).v = 1 := of_v
@[simp] theorem mul_v : (x * y).v = max x.v y.v := of_v
instance : CommMonoid Pt where
  mul_assoc _ _ _ := ext (by simp [max_assoc])
  one_mul _ := ext (by simp [v.ge])
  mul_one _ := ext (by simp [v.ge])
  mul_comm _ _ := ext (by simp [max_comm])
end Pt

/-- A space of messages. A vertex multiplies them. -/
class Msg (M : Type) [MeasurableSpace M] [TopologicalSpace M] [CommMonoid M] extends Cpt M, ContinuousMul M where
  edge : Pt → M → M → M
  cont : Continuous fun p : _ × _ × _ => edge p.1 p.2.1 p.2.2
  edge_comm : ∀ l p q, edge l p q = edge l q p
export Msg (edge edge_comm)

variable {M N : Type} [MeasurableSpace M] [TopologicalSpace M] [CommMonoid M] [Msg M] [MeasurableSpace N] [TopologicalSpace N] [CommMonoid N] [Msg N]

theorem Msg.edge.cont : Continuous fun p : _ × M × M => edge p.1 p.2.1 p.2.2 := Msg.cont

instance : Msg Pt where
  continuous_mul := show Continuous fun p : Pt × Pt => Pt.of (max p.1.v p.2.v) by nice
  edge l x y := .of (l.v / (x.v * y.v))
  cont := by nice
  edge_comm _ _ _ := by rw [mul_comm]

theorem Pt.edge_v (l x y : Pt) : (edge l x y).v = max 1 (l.v / (x.v * y.v)) :=
  (of_eq _).trans (by rw [min_eq_right ((div_le_self (by nice) (by nice)).trans (v.le l))])

instance : Msg (M × N) where
  edge l p q := (edge l p.1 q.1, edge l p.2 q.2)
  cont := by nice
  edge_comm _ _ _ := by simp [edge_comm]

theorem edge_mk (l : Pt) (p q : M × N) : edge l p q = (edge l p.1 q.1, edge l p.2 q.2) := rfl
@[simp] theorem edge_fst (l : Pt) (p q : M × N) : (edge l p q).1 = edge l p.1 q.1 := rfl
@[simp] theorem edge_snd (l : Pt) (p q : M × N) : (edge l p q).2 = edge l p.2 q.2 := rfl

abbrev Sv := PM Pt

namespace PM
def Z (F : Sv) : ℝ := F Pt.v
variable (F G : Sv) (l : Pt) {f : Pt → ℝ}
theorem Z.ge : 1 ≤ F.Z := by unfold Z; /-> ⊢ 1 ≤ ↑↑F Pt.v -/ nice
theorem Z.le : F.Z ≤ Λ := by unfold Z; /-> ⊢ ↑↑F Pt.v ≤ Λ -/ nice
theorem Z.pos : 0 < F.Z := by nice
@[simp] theorem Z_ne : F.Z ≠ 0 := by nice
theorem Z.cont : Continuous Z := by nice
theorem Z.upos : UPos Z := by nice
@[simp] theorem e_v : F (fun x => x.v) = F.Z := rfl

def tilt : SM Pt := F.sm.dens fun x => x.v / F.Z
@[simp] theorem tilt_apply : F.tilt f = F (fun x => x.v * f x) / F.Z := by rw [tilt, SM.dens_apply]; pw x; /-> x : Pt  ⊢ x.v / Z F * f x = x.v * f x / Z F -/ ring
instance : Prob F.tilt := { F.sm.pos_dens _ with one := by simp }

def pure (x : Pt) : Sv := of (.dirac x)
def mul : Sv := of ((F.sm.prod G.sm).map fun p => p.1 * p.2)
protected def edge : Sv := of ((F.tilt.prod G.tilt).map fun p => edge l p.1 p.2)
theorem pure.cont : Continuous pure := by nice
instance : One Sv := ⟨pure 1⟩
instance : Mul Sv := ⟨mul⟩

theorem pure_apply (_ : Nice f := by nice) : pure l f = f l := of_apply _
theorem one_apply (_ : Nice f := by nice) : (1 : Sv) f = f 1 := of_apply _
theorem mul_apply (_ : Nice f := by nice) : (F * G) f = F fun x => G fun y => f (x * y) := of_apply _

instance : CommMonoid Sv where
  mul_assoc _ _ _ := ext fun _ _ => by nsimp [mul_apply, mul_assoc]
  one_mul _ := ext fun _ _ => by nsimp [mul_apply, one_apply, one_mul]
  mul_one _ := ext fun _ _ => by nsimp [mul_apply, one_apply, mul_one]
  mul_comm _ _ := ext fun _ _ => by nsimp [mul_apply]; pw x y; /-> x y : Pt  ⊢ x✝¹ (x * y) = x✝¹ (y * x) -/ rw [mul_comm]

instance : Msg Sv where
  continuous_mul := show Cont₂ mul by nice
  edge l F G := PM.edge F G l
  cont := by nice
  edge_comm _ _ _ := ext fun _ _ => by nsimp [PM.edge, of_apply, SM.map_apply, SM.prod_apply]; pw x y; /-> x y : Pt  ⊢ x✝¹ (edge x✝⁴ x y) = x✝¹ (edge x✝⁴ y x) -/ rw [edge_comm]

theorem edge_apply (_ : Nice f := by nice) : edge l F G f = F.tilt fun x => G.tilt fun y => f (edge l x y) := of_apply _
attribute [irreducible] pure mul PM.edge

@[simp] theorem Z_pure : (pure l).Z = l.v := pure_apply l
@[simp] theorem Z_one : Z 1 = 1 := (Z_pure 1).trans Pt.one_v
theorem Z_mul : (F * G).Z = F fun x => G fun y => max x.v y.v := by simp [Z, mul_apply F G (f := Pt.v)]
theorem Z_le_mul : F.Z ≤ (F * G).Z := by rw [Z_mul, Z]; pw x y; /-> x y : Pt  ⊢ x.v ≤ max x.v y.v -/ nice
theorem pure_mul (x y : Pt) : pure (x * y) = pure x * pure y := ext fun _ _ => by nsimp [mul_apply, pure_apply]
theorem pure_edge (x y : Pt) : pure (edge l x y) = edge l (pure x) (pure y) :=
  ext fun _ _ => by nsimp [edge_apply, tilt_apply, pure_apply]; /-> ⊢ x✝¹ (edge l x y) = x.v * (y.v * x✝¹ (edge l x y) / Z (pure y)) / Z (pure x) -/ simp
end PM

/-- The partition function of an edge. -/
def KK (l : Pt) (F G H : Sv) : ℝ := F fun x => G fun y => H fun z => max (x.v * y.v * z.v) l.v

theorem KK.cont : Continuous fun p : _ × _ × _ × _ => KK p.1 p.2.1 p.2.2.1 p.2.2.2 := by nice
theorem KK.upos : UPos fun p : _ × _ × _ × _ => KK p.1 p.2.1 p.2.2.1 p.2.2.2 := by nice
theorem KK.pos (l F G H) : 0 < KK l F G H := by nice
theorem KK_comm (l F G H) : KK l F G H = KK l G F H := by unfold KK; pw x y z; /-> x y z : Pt  ⊢ max (x.v * y.v * z.v) l.v = max (y.v * x.v * z.v) l.v -/ ring_nf
theorem KK_comm' (l F G H) : KK l F G H = KK l F H G := by unfold KK; pw x y z; /-> x y z : Pt  ⊢ max (x.v * y.v * z.v) l.v = max (x.v * z.v * y.v) l.v -/ ring_nf
theorem Z_mul_edge (l) (F G H : Sv) : (F * edge l G H).Z = KK l F G H / (G.Z * H.Z) := by
  nsimp [KK, PM.Z_mul, PM.edge_apply, PM.tilt_apply, Pt.edge_v, ← max_assoc, max_eq_left (Pt.v.ge _)]
  --> ⊢ (↑↑F fun x => (↑↑G fun x_1 => x_1.v * ((↑↑H fun x_2 => x_2.v * max x.v (l.v / (x_1.v * x_2.v))) / PM.Z H)) / PM.Z G) = (↑↑F fun x => ↑↑G fun y => ↑↑H fun z => max (x.v * y.v * z.v) l.v) / (PM.Z G * PM.Z H)
  pw x y z
  --> x y z : Pt
  --> ⊢ y.v * (z.v * max x.v (l.v / (y.v * z.v)) / PM.Z H) / PM.Z G = max (x.v * y.v * z.v) l.v / (PM.Z G * PM.Z H)
  nsimp [mul_max_of_nonneg, ← max_div_div_right]
  --> ⊢ max (y.v * (z.v * x.v / PM.Z H) / PM.Z G) (y.v * (z.v * (l.v / (y.v * z.v)) / PM.Z H) / PM.Z G) = max (x.v * y.v * z.v / (PM.Z G * PM.Z H)) (l.v / (PM.Z G * PM.Z H))
  congr 1 <;> field_simp

/-- The Parisi parameter. -/
structure Par where
  v : ℝ
  pos : 0 < v
  le : v * 20 ≤ Lm
alias Par.v.pos := Par.pos

def Par.lift (y : Par) (w : ℝ) : Pt := .of (exp (y.v * w))
theorem Par.lift_v (y : Par) {w : ℝ} (h : 0 ≤ w) (k : w ≤ 20) : (y.lift w).v = exp (y.v * w) :=
  Pt.of_v (Real.one_le_exp (by nice)) (by grw [k, y.le]; /-> ⊢ exp Lm ≤ Λ -/ rfl)

/-- The intensity of edge weights. -/
@[irreducible] def Par.lam (y : Par) : SM Pt := (20 : ℝ) • unif.map fun u => y.lift (20 * u)
variable (y : Par)
instance : Pos y.lam := by rw [Par.lam]; /-> ⊢ Pos (20 • unif.map (fun u => y.lift (20 * ↑u)) ⋯) -/ exact SM.pos_smul ..
@[simp high] theorem Par.lam_const (c : ℝ) : y.lam (fun _ => c) = 20 * c := by simp [lam]
theorem Par.lam_eq (f : ℝ → ℝ) (n : Nice fun l : Pt => f l.v := by nice) : y.lam (fun l => f l.v) = ∫ w in 0..20, f (exp (y.v * w)) := by
  have e (u : UI) := y.lift_v (w := 20 * u) (by nice) (by simpa using u.2.2)
  --> e : ∀ (u : ↑UI), (y.lift (20 * ↑u)).v = exp (y.v * (20 * ↑u))
  have : Nice fun u : UI => f (y.lift (20 * u)).v := by nice
  rw [← unif_affine _ _ _ (by simpa [e])]
  --> ⊢ (↑y.lam fun l => f l.v) = (20 - 0) * ↑unif fun u => f (exp (y.v * (0 + (20 - 0) * ↑u)))
  simp [lam, e]

/-- The edge map, before tilting. -/
def Te (a b : SM M) : SM M := (y.lam.prod (a.prod b)).map fun p => edge p.1 p.2.1 p.2.2
theorem Te_apply (a b : SM M) (f) : Te y a b f = y.lam fun l => a fun p => b fun q => f (edge l p q) := rfl
instance (a b : SM M) [Pos a] [Pos b] : Pos (Te y a b) := by unfold Te; /-> ⊢ Pos ((y.lam.prod (a.prod b)).map (fun p => edge p.1 p.2.1 p.2.2) ⋯) -/ infer_instance
theorem Te_comm (a b : SM M) : Te y a b ≡ Te y b a := ⟨fun _ _ => by simp only [Te_apply]; pw l p q; /-> l : Pt;  p q : M  ⊢ x✝¹ (edge l p q) = x✝¹ (edge l q p) -/ rw [edge_comm]⟩

/-- The vertex map. -/
def Tv (μ : SM M) [Pos μ] : PM M := .of ((poi μ).map List.prod)
theorem Tv_apply (μ : SM M) [Pos μ] {f : M → ℝ} (_ : Nice f := by nice) : Tv μ f = poi μ fun l => f l.prod := PM.of_apply _

/-- The untilted recursion. -/
def TT (ν : PM M) : PM M := Tv (Te y ν.sm ν.sm)

theorem Tv_hom (μ : SM M) (μ' : SM N) [Pos μ] [Pos μ'] (K : M → SM N) [∀ p, Prob (K p)] (_ : Kern K) (one : ∀ f, Nice f → K 1 f = f 1)
    (mul : ∀ p q f, Nice f → K (p * q) f = K p fun a => K q fun b => f (a * b)) (h : ∀ f, Nice f → μ (K · f) = μ' f)
    (f : N → ℝ) (n : Nice f) : Tv μ (K · f) = Tv μ' f := by
  nsimp [Tv_apply]
  --> ⊢ (↑(poi μ) fun l => ↑(K l.prod) f) = ↑(poi μ') fun l => f l.prod
  refine poi_eq μ (by simpa [← h (fun _ => 1) (by nice)] using poi_hasSum μ' (f := fun l => f l.prod)) fun k => ?_
  --> k : ℕ
  --> ⊢ (↑(iid μ k) fun l => ↑(K l.prod) f) / ↑k.factorial = (↑(iid μ' k) fun l => f l.prod) / ↑k.factorial
  congr 1
  --> ⊢ (↑(iid μ k) fun l => ↑(K l.prod) f) = ↑(iid μ' k) fun l => f l.prod
  induction k generalizing f with
  --> ⊢ (↑(iid μ 0) fun l => ↑(K l.prod) f) = ↑(iid μ' 0) fun l => f l.prod
  | zero => simp [one f n]
  | succ k ih =>
    --> ih : ∀ (f : N → ℝ), Nice f → (↑(iid μ k) fun l => ↑(K l.prod) f) = ↑(iid μ' k) fun l => f l.prod
    --> ⊢ (↑(iid μ (k + 1)) fun l => ↑(K l.prod) f) = ↑(iid μ' (k + 1)) fun l => f l.prod
    rw [iid_succ .., iid_succ .., ← h _ (by nice)]
    --> ⊢ (↑μ fun x => ↑(iid μ k) fun l => ↑(K (x :: l).prod) f) = ↑μ fun x => ↑(K x) fun x => ↑(iid μ' k) fun l => f (x :: l).prod
    nsimp [List.prod_cons, mul, ← fun a => ih (fun b => f (a * b)) (by nice)]
    --> ⊢ (↑μ fun x => ↑(iid μ k) fun l => ↑(K x) fun a => ↑(K l.prod) fun b => f (a * b)) = ↑μ fun x => ↑(K x) fun x => ↑(iid μ k) fun l => ↑(K l.prod) fun b => f (x * b)
    pw p l a; /-> p : M;  l : List M;  a : N  ⊢ (↑(K l.prod) fun b => f (a * b)) = ↑(K l.prod) fun b => f (a * b) -/ rfl

theorem Tv_congr {μ μ' : SM M} [Pos μ] [Pos μ'] (h : μ ≡ μ') : Tv μ = Tv μ' :=
  PM.ext (Tv_hom μ μ' .dirac (by nice) (by simp) (by simp) h.1)

/-- A type and a posterior. -/
abbrev Ty := Sv × Sv
def tau (p : Ty) : ℝ := p.2.Z / p.1.Z
theorem tau.cont : Continuous tau := by nice
theorem tau.upos : UPos tau := by nice
theorem tau.pos (p) : 0 < tau p := by nice

/-- The tilted edge map. -/
def Tt (a b : SM Ty) : SM Ty := Te y (a.dens tau) (b.dens tau)
instance (a : SM Ty) [Pos a] (m) : Pos (a.dens tau m) := a.pos_dens _
instance (a b : SM Ty) [Pos a] [Pos b] : Pos (Tt y a b) := by unfold Tt; /-> ⊢ Pos (Te y (a.dens tau Tt._proof_1) (b.dens tau Tt._proof_1)) -/ infer_instance
theorem Tt_apply (a b : SM Ty) (f) : Tt y a b f = y.lam fun l => a fun p => tau p * b fun q => tau q * f (edge l p q) := rfl

def TTt (π : PM Ty) : PM Ty := Tv (Tt y π.sm π.sm)

def PM.triv (ν : PM M) : PM (M × M) := .of (ν.sm.map fun F => (F, F))
def PM.full (ν : PM Sv) : PM Ty := .of (ν.sm.bind fun F => F.sm.map fun x => (F, .pure x))
theorem PM.triv_apply (ν : PM M) {f} (_ : Nice f := by nice) : ν.triv f = ν fun F => f (F, F) := of_apply _
theorem PM.full_apply (ν : PM Sv) {f} (_ : Nice f := by nice) : ν.full f = ν fun F => F fun x => f (F, .pure x) := of_apply _

/-- A random homomorphism between systems with tilts `s` and `t`. -/
structure Hom (K : M → SM N) (s : M → ℝ) (t : N → ℝ) : Prop where
  one : ∀ f, Nice f → K 1 f = f 1
  mul : ∀ p q f, Nice f → K (p * q) f = K p fun a => K q fun b => f (a * b)
  edge : ∀ l p q f, Nice f → s p * (s q * K (edge l p q) f) = K p fun a => t a * K q fun b => t b * f (edge l a b)
  kern : Kern K := by nice
  prob : ∀ p, Prob (K p) := by nice

theorem Hom.Te {K : M → SM N} {s t} (h : Hom K s t) {a : SM M} {b : SM N} (e : ∀ f, Nice f → a (K · f) = b f) (f) (_ : Nice f)
    (_ : Nice s := by nice) (_ : Nice t := by nice) : Te y (a.dens s) (a.dens s) (K · f) = Te y (b.dens t) (b.dens t) f := by
  have := h.kern
  --> this : Kern K
  nsimp [Te_apply, SM.dens_apply, ← e]
  --> ⊢ (↑y.lam fun l => ↑a fun x => s x * ↑a fun x_1 => s x_1 * ↑(K (Msg.edge l x x_1)) f) = ↑y.lam fun l => ↑a fun x => ↑(K x) fun x => t x * ↑a fun x_1 => ↑(K x_1) fun x_2 => t x_2 * f (Msg.edge l x x_2)
  pw l p q
  --> l : Pt;  p q : M
  --> ⊢ s p * (s q * ↑(K (Msg.edge l p q)) f) = ↑(K p) fun x => t x * ↑(K q) fun x_1 => t x_1 * f (Msg.edge l x x_1)
  exact h.edge _ _ _ _ ‹_›

theorem Hom.TT {K : M → SM N} {s t} (h : Hom K s t) {a : SM M} {b : SM N} (e : ∀ f, Nice f → a (K · f) = b f)
    {μ : SM M} {μ' : SM N} [Pos μ] [Pos μ'] {f} (n : Nice f := by nice) (_ : Nice s := by nice) (_ : Nice t := by nice)
    (p : ∀ f, μ f = _root_.Te y (a.dens s) (a.dens s) f := by simp [Te_apply, Tt])
    (q : ∀ f, μ' f = _root_.Te y (b.dens t) (b.dens t) f := by simp [Te_apply, Tt]) : Tv μ (K · f) = Tv μ' f :=
  have := h.prob
  Tv_hom μ μ' K h.kern h.one h.mul (fun f n => by rw [p, q, h.Te y e f n]) f n

theorem hom_diag {t : M × M → ℝ} (h : ∀ p, t (p, p) = 1) : Hom (fun p : M => .dirac (p, p)) (fun _ => 1) t where
  one _ _ := rfl
  mul _ _ _ _ := rfl
  edge := by simp [h, edge_mk]

macro "hom_tac" : tactic => `(tactic| (
  refine { one := ?_, mul := ?_, edge := ?_ } <;> intros <;> nsimp [SM.map_apply, Prod.fst_one, Prod.snd_one, Prod.mul_def, edge_mk, tau,
    PM.one_apply, PM.mul_apply, PM.edge_apply, PM.pure_mul, PM.pure_edge, PM.tilt_apply, PM.Z_pure]
  rfl
  pw x z; field_simp))

theorem hom_full : Hom (fun F : Sv => F.sm.map fun x => (F, PM.pure x)) (fun _ => 1) tau := by hom_tac

theorem TTt_triv (ν : PM Sv) : TTt y ν.triv = (TT y ν).triv := PM.ext fun f _ => by
  --> ⊢ ↑↑(TTt y ν.triv) f = ↑↑(TT y ν).triv f
  rw [PM.triv_apply _]
  --> ⊢ ↑↑(TTt y ν.triv) f = ↑↑(TT y ν) fun F => f (F, F)
  exact .symm ((hom_diag (t := tau) (by simp [tau])).TT y fun _ _ => ν.triv_apply.symm)

theorem TT_triv (ν : PM Sv) : TT y ν.triv = (TT y ν).triv := PM.ext fun f _ => by
  --> ⊢ ↑↑(TT y ν.triv) f = ↑↑(TT y ν).triv f
  rw [PM.triv_apply _]
  --> ⊢ ↑↑(TT y ν.triv) f = ↑↑(TT y ν) fun F => f (F, F)
  exact .symm ((hom_diag (t := fun _ => 1) (by simp)).TT y fun _ _ => ν.triv_apply.symm)

theorem TTt_full (ν : PM Sv) : TTt y ν.full = (TT y ν).full := PM.ext fun f _ => by
  --> ⊢ ↑↑(TTt y ν.full) f = ↑↑(TT y ν).full f
  rw [PM.full_apply _]
  --> ⊢ ↑↑(TTt y ν.full) f = ↑↑(TT y ν) fun F => ↑↑F fun x => f (F, PM.pure x)
  exact .symm (hom_full.TT y fun _ _ => ν.full_apply.symm)

def ent (p : Ty) : ℝ := tau p * log (tau p)
def link (p q : Ty) : ℝ := ent (p * q) - log (tau p) * tau (p * q)

/-- Minus the complexity of a typed fixed point. -/
def Bethe (π : PM Ty) : ℝ := 3 * π ent - 2 * π fun p => Tt y π.sm π.sm (link p)

/-- The mean free energy of an edge of weight `l`. -/
def edgeFE (ν : SM Sv) (l : Pt) : ℝ := ν fun F => ν fun G => ν fun H => log (KK l F G H / (F.Z * G.Z * H.Z))

/-- The vertex term minus the leg term. -/
def vertFE (μ : SM Sv) [Pos μ] : ℝ := Tv μ fun F => log F.Z - μ fun G => log (F * G).Z - log F.Z

def Phi (μ : SM Sv) [Pos μ] : ℝ := 3 * vertFE μ + y.lam (edgeFE (Tv μ).sm)

/-- `y` times the weight of the planted matching. -/
def Wt (ν : SM Sv) : ℝ := y.lam fun l => ν fun F => ν fun G => ν fun H =>
  log l.v * l.v / KK l F G H * F fun a => G fun b => H fun c => ind (a.v * b.v * c.v < l.v)

end

section -- Char
/-! Distribution functions and characters. -/
open MeasureTheory

theorem unif_lt {a c : ℝ} (p : 0 ≤ a := by nice) (l : a ≤ c := by nice) : c * unif (fun u => ind (c * u < a)) = a := by
  obtain rfl | q := (p.trans l).eq_or_lt
  --> l : a ≤ 0  ⊢ (0 * ↑unif fun u => ind (0 * ↑u < a)) = a
  · simpa using p.antisymm l
  --> q : 0 < c
  have := SM.ofM_ind volume (measurableSet_Iio (a := (⟨a / c, by nice, by nice⟩ : UI)))
  --> this : (↑(SM.ofM volume) fun x => ind (x ∈ Set.Iio ⟨a / c, ⋯⟩)) = volume.real (Set.Iio ⟨a / c, ⋯⟩)
  simp [← Subtype.coe_lt_coe, lt_div_iff₀' q, Measure.real, div_nonneg p q.le] at this
  --> this : (↑(SM.ofM volume) fun x => ind (c * ↑x < a)) = a / c
  rw [unif, this]; /-> ⊢ c * (a / c) = a -/ field_simp

/-- Lebesgue measure. -/
@[irreducible] def leb : SM Pt := (Λ - 1) • unif.map fun u => .of (1 + (Λ - 1) * u)
instance : Pos leb := by rw [leb]; /-> ⊢ Pos ((Λ - 1) • unif.map (fun u => Pt.of (1 + (Λ - 1) * ↑u)) leb._proof_1) -/ exact SM.pos_smul ..

theorem leb_aux (u : UI) : (Pt.of (1 + (Λ - 1) * u)).v = 1 + (Λ - 1) * u := Pt.of_v (by nice) (by grw [u.2.2]; /-> ⊢ 1 + (Λ - 1) * 1 ≤ Λ -/ simp)

theorem leb_eq (f : ℝ → ℝ) (n : Nice fun x : Pt => f x.v := by nice) : leb (fun x => f x.v) = ∫ x in 1..Λ, f x := by
  have : Nice fun u : UI => f (Pt.of (1 + (Λ - 1) * u)).v := by nice
  rw [← unif_affine _ _ _ (by simpa [leb_aux])]
  --> ⊢ (↑leb fun x => f x.v) = (Λ - 1) * ↑unif fun u => f (1 + (Λ - 1) * ↑u)
  simp [leb, leb_aux]

theorem leb_lt (a : Pt) : leb (fun x => ind (x.v < a.v)) = a.v - 1 := by
  simpa [leb, leb_aux, lt_sub_iff_add_lt'] using unif_lt (a := a.v - 1) (c := Λ - 1) (l := by simp [Pt.v.le])

theorem leb_deriv {f g : ℝ → ℝ} (a : Pt) (d : ∀ x, 1 ≤ x → HasDerivAt f (g x) x) (c : ContinuousOn g (.Ici 1)) :
    leb (fun x => ind (x.v < a.v) * g x.v) = f a.v - f 1 := by
  have : Continuous fun x : Pt => g x.v := c.comp_continuous Pt.v.cont Pt.v.ge
  have s : Set.uIcc 1 a.v ⊆ .Ici 1 := Set.uIcc_of_le (Pt.v.ge a) ▸ Set.Icc_subset_Ici_self
  rw [leb_eq fun x => ind (x < a.v) * g x, ← intervalIntegral.integral_eq_sub_of_hasDerivAt (fun x h => d x (s h)) (c.mono s).intervalIntegrable,
    ← intervalIntegral.integral_indicator ⟨Pt.v.ge a, Pt.v.le a⟩]
  --> ⊢ ∫ (x : ℝ) in 1..Λ, ind (x < a.v) * g x = ∫ (x : ℝ) in 1..Λ, {x | x ≤ a.v}.indicator g x
  refine intervalIntegral.integral_congr_ae ((volume.ae_ne a.v).mono fun x n _ => ?_)
  --> x : ℝ;  n : x ≠ a.v;  x✝ : x ∈ Set.uIoc 1 Λ  ⊢ ind (x < a.v) * g x = {x | x ≤ a.v}.indicator g x
  simp [Set.indicator, n.le_iff_lt, ind_eq]

theorem Polynomial.eval.cont {T : Type} [TopologicalSpace T] {g : Polynomial ℝ} {f : T → ℝ} (h : Continuous f) : Continuous fun x => g.eval (f x) := g.continuous.comp h
theorem Polynomial.eval.cont' {g : Polynomial ℝ} : Continuous fun x : Pt => g.eval x.v := by nice

namespace PM
variable (F G : Sv) (x a : Pt)
def S : ℝ := F fun a => ind (x.v < a.v)
theorem S.nn : 0 ≤ F.S x := by nice
theorem S.le : F.S x ≤ 1 := by unfold S; /-> ⊢ (↑↑F fun a => ind (x.v < a.v)) ≤ 1 -/ nice
theorem S.nice : Nice₂ S := by nice
theorem leb_S : leb (fun x => F.S x) = F.Z - 1 := by unfold S Z; pw a; /-> a : Pt  ⊢ (↑leb fun x => ind (x.v < a.v)) = a.v - 1 -/ exact leb_lt a
theorem poly_eq (g : Polynomial ℝ) : leb (fun x => F.S x * g.derivative.eval x.v) = F (fun x => g.eval x.v) - g.eval 1 := by
  unfold S; pw (a : F.sm); /-> a : Pt  ⊢ (↑leb fun x => ind (x.v < a.v) * …) = Polynomial.eval a.v g - Polynomial.eval 1 g -/ exact leb_deriv a (fun x _ => g.hasDerivAt x) (Polynomial.continuousOn _)
theorem ext_poly {F G : Sv} (h : ∀ g : Polynomial ℝ, F (fun x => g.eval x.v) = G fun x => g.eval x.v) : F = G :=
  ext (SM.Eqv.of_family (fun f : Pt → ℝ => ∃ g : Polynomial ℝ, f = fun x => g.eval x.v) (by rintro _ ⟨_, rfl⟩; nice) ⟨1, by simp⟩
    (by rintro _ _ ⟨f, rfl⟩ ⟨g, rfl⟩; exact ⟨f * g, by simp⟩) (fun x y k => Pt.ext (by simpa using k _ ⟨.X, rfl⟩)) (by rintro _ ⟨g, rfl⟩; exact h g)).1
@[simp] theorem S_pure : (pure a).S x = ind (x.v < a.v) := pure_apply _
@[simp] theorem S_one : S 1 x = 0 := (S_pure x 1).trans (ind_neg (by simp [Pt.v.ge]))
theorem S_mul : 1 - (F * G).S x = (1 - F.S x) * (1 - G.S x) := by
  nsimp [S, mul_apply]; pw a b; /-> a b : Pt  ⊢ 1 - ind (x.v < (a * b).v) = (1 - ind (x.v < a.v)) * (1 - ind (x.v < b.v)) -/ simp [← ind_not, ← ind_and]
end PM

variable {M : Type} [MeasurableSpace M] [TopologicalSpace M] [CommMonoid M] [Msg M]

theorem Tv_char (μ : SM M) [Pos μ] (χ : M → ℝ) (one : χ 1 = 1) (mul : ∀ a b, χ (a * b) = χ a * χ b) (_ : Nice χ := by nice) :
    Tv μ χ = exp (μ fun a => χ a - 1) := by
  rw [Tv_apply μ, ← poi_chr μ]; pw l; /-> l : List M  ⊢ χ l.prod = chr χ l -/ exact map_list_prod (⟨⟨χ, one⟩, mul⟩ : M →* ℝ) l

end

section -- Opt
/-! The heaviest matching of a hypergraph whose legs may be blocked. -/
open Function
variable {E E' V V' X ι : Type} [Fintype E] [Fintype E'] [MeasurableSpace X]

def Ok (σ : E × Fin 3 → Option V) (M : Finset E) : Prop :=
  ∀ a : E × Fin 3, a.1 ∈ M → σ a ≠ none ∧ ∀ b : E × Fin 3, b.1 ∈ M → σ a = σ b → a = b

def opt (w : E → ℝ) (σ : E × Fin 3 → Option V) : ℝ := univ.sup' univ_nonempty fun M => ind (Ok σ M) * ∑ e ∈ M, w e

section
variable (w : E → ℝ) (σ : E × Fin 3 → Option V)
theorem le_opt {σ : E × Fin 3 → Option V} {M} (h : Ok σ M) : ∑ e ∈ M, w e ≤ opt w σ := le_sup'_of_le _ (mem_univ M) (by simp [h])
theorem opt.nn : 0 ≤ opt w σ := le_opt w (M := ∅) (by simp [Ok])
theorem opt_le {w : E → ℝ} {σ : E × Fin 3 → Option V} {t : ℝ} (h : ∀ M, Ok σ M → (∀ e ∈ M, 0 < w e) → ∑ e ∈ M, w e ≤ t) : opt w σ ≤ t :=
  sup'_le _ _ fun M _ => by
    --> ⊢ ind (Ok σ M) * ∑ e ∈ M, w e ≤ t
    by_cases k : Ok σ M
    --> k : Ok σ M
    · refine le_trans ?_ (h {e ∈ M | 0 < w e} (by unfold Ok at *; grind) (by simp))
      --> ⊢ ind (Ok σ M) * ∑ e ∈ M, w e ≤ ∑ e ∈ M with 0 < w e, w e
      rw [ind_pos k, one_mul, sum_filter]; pw e; /-> e : E;  he : e ∈ M  ⊢ w e ≤ if 0 < w e then w e else 0 -/ grind
    --> k : ¬Ok σ M
    · simpa [k] using h ∅ (by simp [Ok])

theorem opt.nice {w : X → E → ℝ} (h : ∀ e, Nice fun x => w x e) : Nice fun x => opt (w x) σ := by
  convert sup'_induction univ_nonempty (fun M x => ind (Ok σ M) * ∑ e ∈ M, w x e) (p := Nice) (fun _ a _ b => Max.max.nice a b) (by nice)
  --> x✝ : X  ⊢ opt (w x✝) σ = univ.sup' ⋯ (fun M x => ind (Ok σ M) * ∑ e ∈ M, w x e) x✝
  rw [Finset.sup'_apply, opt]
attribute [irreducible] opt

theorem opt_le_sum : opt w σ ≤ ∑ e, max 0 (w e) :=
  opt_le fun _ _ _ => (sum_le_sum (by nice)).trans (sum_le_univ_sum_of_nonneg (by nice))

variable {w σ}
theorem opt_le_opt {w' : E' → ℝ} {σ' : E' × Fin 3 → Option V'} (g : Option V' → Option V) (g0 : g none = none)
    (h : ∀ e, 0 < w e → (∀ i, σ (e, i) ≠ none) → ∃ f, w e ≤ w' f ∧ ∀ i, g (σ' (f, i)) = σ (e, i)) : opt w σ ≤ opt w' σ' := by
  classical
  refine opt_le fun M k p => ?_
  --> M : Finset E;  k : Ok σ M;  p : ∀ e ∈ M, 0 < w e  ⊢ ∑ e ∈ M, w e ≤ opt w' σ'
  choose f l s using fun e : M => h e (p e e.2) fun i => (k (e, i) e.2).1
  --> f : ↥M → E';  l : ∀ (e : ↥M), w ↑e ≤ w' (f e)
  --> s : ∀ (e : ↥M) (i : Fin 3), g (σ' (f e, i)) = σ (↑e, i)
  have j (e e' i i') (h : σ' (f e, i) = σ' (f e', i')) : e = e' ∧ i = i' := by
    simpa using (k (e, i) e.2).2 (e', i') e'.2 (by rw [← s, h, s])
  refine le_trans ?_ (le_opt w' (M := univ.image f) ?_)
  --> ⊢ ∑ e ∈ M, w e ≤ ∑ e ∈ image f univ, w' e
  · rw [sum_image fun a _ b _ e => (j a b 0 0 (by rw [e])).1, ← M.sum_coe_sort]; pw e; /-> e : ↥M;  he : e ∈ univ  ⊢ w ↑e ≤ w' (f e) -/ exact l e
  --> ⊢ Ok σ' (image f univ)
  simp only [Ok, mem_image]
  --> ⊢ ∀ (a : E' × Fin 3), (∃ a_1 ∈ univ, f a_1 = a.1) → σ' a ≠ none ∧ ∀ (b : E' × Fin 3), (∃ a ∈ univ, f a = b.1) → σ' a = σ' b → a = b
  rintro ⟨_, i⟩ ⟨e, -, rfl : _ = _⟩
  --> i : Fin 3;  e : ↥M
  --> ⊢ σ' (f e, i) ≠ none ∧ ∀ (b : E' × Fin 3), (∃ a ∈ univ, f a = b.1) → σ' (f e, i) = σ' b → (f e, i) = b
  refine ⟨fun n => (k (e, i) e.2).1 (by rw [← s, n, g0]), ?_⟩
  --> ⊢ ∀ (b : E' × Fin 3), (∃ a ∈ univ, f a = b.1) → σ' (f e, i) = σ' b → (f e, i) = b
  rintro ⟨_, i'⟩ ⟨e', -, rfl : _ = _⟩ h
  --> i' : Fin 3;  e' : ↥M;  h : σ' (f e, i) = σ' (f e', i')  ⊢ (f e, i) = (f e', i')
  simp [j _ _ _ _ h]

theorem opt_lip {w' : E → ℝ} {σ' : E × Fin 3 → Option V} (e : E) {c : ℝ} (l : w e ≤ c) (p : 0 ≤ c)
    (h : ∀ f ≠ e, w f = w' f ∧ ∀ i, σ (f, i) = σ' (f, i)) : opt w σ ≤ opt w' σ' + c := by
  classical
  refine opt_le fun M k _ => ?_
  --> M : Finset E;  k : Ok σ M;  x✝ : ∀ e ∈ M, 0 < w e  ⊢ ∑ e ∈ M, w e ≤ opt w' σ' + c
  grw [← le_opt w' (σ := σ') (M := M.erase e), ← sum_congr rfl fun f m => (h f (ne_of_mem_erase m)).1]
  --> ⊢ ∑ e ∈ M, w e ≤ (M.erase e).sum w + c
  · by_cases m : e ∈ M <;> simp [m, p]; /-> m : e ∈ M  ⊢ ∑ e ∈ M, w e ≤ ∑ e ∈ M, w e - w e + c -/ linarith
  --> ⊢ Ok σ' (M.erase e)
  · intro (f, i) m
    --> f : E;  i : Fin 3;  m : (f, i).1 ∈ M.erase e
    --> ⊢ σ' (f, i) ≠ none ∧ ∀ (b : E × Fin 3), b.1 ∈ M.erase e → σ' (f, i) = σ' b → (f, i) = b
    refine ⟨(h f (ne_of_mem_erase m)).2 i ▸ (k _ (mem_of_mem_erase m)).1, fun (f', i') m' s => (k _ (mem_of_mem_erase m)).2 _ (mem_of_mem_erase m') ?_⟩
    --> x✝ : E × Fin 3;  f' : E;  i' : Fin 3;  m' : (f', i').1 ∈ M.erase e;  s : σ' (f, i) = σ' (f', i')
    --> ⊢ σ (f, i) = σ (f', i')
    rwa [(h f (ne_of_mem_erase m)).2, (h f' (ne_of_mem_erase m')).2]
end

/-- The same, for multiplicative weights. -/
def optL (w : E → Pt) (σ : E × Fin 3 → Option V) : ℝ := opt (fun e => log (w e).v) σ

theorem optL_le (w : E → Pt) (σ : E × Fin 3 → Option V) : optL w σ ≤ Fintype.card E * Lm := by
  grw [optL, opt_le_sum, Pt.log_le]; /-> ⊢ ∑ e, max 0 Lm ≤ ↑(Fintype.card E) * Lm -/ simp [Lm.pos.le]

/-- Keeps, of the legs at `v`, those in `B`. -/
def thin [DecidableEq V] (σ : ι → Option V) (v : V) (B : ι → Bool) (a : ι) : Option V := if σ a = some v ∧ B a = false then none else σ a

/-- The value on a set is the largest value on its members. -/
def Maxi [DecidableEq ι] (h : (ι → Bool) → ℝ) : Prop := ∀ B t, h B ≤ t ↔ h ⊥ ≤ t ∧ ∀ a, B a → h (· = a) ≤ t

variable [DecidableEq V] [DecidableEq E] (w : E → ℝ) (σ : E × Fin 3 → Option V) (v : V)

theorem opt_maxi : Maxi fun B => opt w (thin σ v B) := fun B t => by
  --> ⊢ (fun B => opt w (thin σ v B)) B ≤ t ↔ (fun B => opt w (thin σ v B)) ⊥ ≤ t ∧ ∀ (a : E × Fin 3), B a = true → ((fun B => opt w (thin σ v B)) fun x => decide (x = a)) ≤ t
  have m (C : _ → Bool) (h : ∀ a, C a → B a) : opt w (thin σ v C) ≤ opt w (thin σ v B) :=
    opt_le_opt id rfl fun e _ n => ⟨e, le_rfl, fun i => by have := n i; /-> C : E × Fin 3 → Bool;  h : ∀ (a : E × Fin 3), C a = true → B a = true;  e : E;  x✝ : 0 < w e;  n : ∀ (i : Fin 3), thin σ v C (e, i) ≠ none;  i : Fin 3;  this : thin σ v C (e, i) ≠ none  ⊢ id (thin σ v B (e, i)) = thin σ v C (e, i) -/ grind [thin]⟩
  refine ⟨fun l => ⟨(m _ (by simp)).trans l, fun a b => (m _ (by simpa)).trans l⟩, fun ⟨h0, h⟩ => opt_le fun M k _ => ?_⟩
  --> x✝¹ : (fun B => opt w (thin σ v B)) ⊥ ≤ t ∧ ∀ (a : E × Fin 3), B a = true → ((fun B => opt w (thin σ v B)) fun x => decide (x = a)) ≤ t
  --> h0 : (fun B => opt w (thin σ v B)) ⊥ ≤ t
  --> h : ∀ (a : E × Fin 3), B a = true → ((fun B => opt w (thin σ v B)) fun x => decide (x = a)) ≤ t
  --> M : Finset E;  k : Ok (thin σ v B) M;  x✝ : ∀ e ∈ M, 0 < w e  ⊢ ∑ e ∈ M, w e ≤ t
  have c (C) (h : ∀ a : E × _, a.1 ∈ M → thin σ v C a = thin σ v B a) : Ok (thin σ v C) M := by simpa +contextual only [Ok, h] using k
  by_cases! e : ∃ a : E × _, a.1 ∈ M ∧ thin σ v B a = some v
  --> e : ∃ a, a.1 ∈ M ∧ thin σ v B a = some v
  · obtain ⟨a, m, e⟩ := e
    --> a : E × Fin 3;  m : a.1 ∈ M;  e : thin σ v B a = some v
    exact (le_opt w (c _ fun b n => by have := (k a m).2 b n; grind [thin])).trans (h a (by grind [thin]))
  --> e : ∀ (a : E × Fin 3), a.1 ∈ M → thin σ v B a ≠ some v
  · exact (le_opt w (c _ fun b n => by have := e b n; simp only [thin, Pi.bot_apply, bot_eq_false] at *; grind)).trans h0

theorem opt_thin_le (h : ∀ e, w e ≤ Lm) (B) : opt w (thin σ v B) ≤ opt w (thin σ v ⊥) + Lm :=
  (opt_maxi w σ v B _).2 ⟨by nice, fun a _ => opt_lip a.1 (h _) Lm.pos.le (by simp +contextual [thin, Prod.ext_iff])⟩

end

section -- Swap
/-! Replacing the slots of a random hypergraph one at a time. -/
open Function
variable {V H C ι : Type} [Fintype V] [DecidableEq V] [Fintype H] [Fintype C] [DecidableEq C] [Fintype ι]

@[simp] theorem sum_ind_eq (a : ι) (f : ι → ℝ) : ∑ i, ind (a = i) * f i = f a := by classical simp [ind_eq]
@[simp] theorem sum_ind_eq' (a : ι) (f : ι → ℝ) : ∑ i, ind (i = a) * f i = f a := by classical simp [ind_eq]
@[simp] theorem sum_ind_eq₁ (a : ι) : ∑ i, ind (a = i) = 1 := by classical simp [ind_eq]

def dev (P : V → H → ℝ) (S : Finset V) (g : V → H) (k : H) : ℝ := ∑ v ∈ Sᶜ, (ind (g v = k) - P v k)

theorem walk (P : V → H → ℝ) (p : ∀ v k, 0 ≤ P v k) (one : ∀ v, ∑ k, P v k = 1) (f : (V → H) → ℝ) (f0 : ∀ g, 0 ≤ f g) (g₀ : V → H)
    {R A c t : ℝ} (R0 : 0 ≤ R) (A0 : 0 ≤ A) (c0 : 0 ≤ c) (tA : t ≤ A * R ^ 2)
    (step : ∀ S g, ∀ v ∈ S, (∀ u ∈ S, g u = g₀ u) → (∀ k, |dev P S g k| ≤ R) → ∑ k, P v k * f (update g v k) ≤ f g + c)
    (stop : ∀ g, (∀ k, |dev P ∅ g k| ≤ R) → t ≤ f g) : t ≤ f g₀ + Fintype.card V * (c + A) := by
  suffices ∀ S g, (∀ u ∈ S, g u = g₀ u) → t ≤ f g + #S * (c + A) + A * ∑ k, dev P S g k ^ 2 by simpa [dev] using this univ g₀
  have far (S g) (h : (∀ k, |dev P S g k| ≤ R) → t ≤ f g + #S * (c + A) + A * ∑ k, dev P S g k ^ 2) :
      t ≤ f g + #S * (c + A) + A * ∑ k, dev P S g k ^ 2 := (em _).elim h fun n => by
    --> S : Finset V;  g : V → H
    --> h : (∀ (k : H), |dev P S g k| ≤ R) → t ≤ f g + ↑(#S) * (c + A) + A * ∑ k, dev P S g k ^ 2
    --> n : ¬∀ (k : H), |dev P S g k| ≤ R
    obtain ⟨k, l⟩ := not_forall.1 n
    --> k : H;  l : ¬|dev P S g k| ≤ R
    grw [tA, pow_le_pow_left₀ R0 (le_of_not_ge l) 2, sq_abs, ← single_le_sum (f := fun k => dev P S g k ^ 2) (by nice) (mem_univ k)]; /-> ⊢ A * dev P S g k ^ 2 ≤ f g + ↑(#S) * (c + A) + A * dev P S g k ^ 2 -/ nice
  refine Finset.induction (fun g _ => far _ _ fun h => ?_) fun v S n ih g e => far _ _ fun h => ?_
  --> g : V → H;  x✝ : ∀ u ∈ ∅, g u = g₀ u;  h : ∀ (k : H), |dev P ∅ g k| ≤ R
  --> ⊢ t ≤ f g + ↑(#∅) * (c + A) + A * ∑ k, dev P ∅ g k ^ 2
  · have := stop g h; /-> this : t ≤ f g -/ nice
  --> v : V;  S : Finset V;  n : v ∉ S
  --> ih : ∀ (g : V → H), (∀ u ∈ S, g u = g₀ u) → t ≤ f g + ↑(#S) * (c + A) + A * ∑ k, dev P S g k ^ 2
  --> g : V → H;  e : ∀ u ∈ insert v S, g u = g₀ u;  h : ∀ (k : H), |dev P (insert v S) g k| ≤ R
  --> ⊢ t ≤ f g + ↑(#(insert v S)) * (c + A) + A * ∑ k, dev P (insert v S) g k ^ 2
  set d := dev P (insert v S) g
  --> ⊢ t ≤ f g + ↑(#(insert v S)) * (c + A) + A * ∑ k, d k ^ 2
  have k (j k) : dev P S (update g v j) k ^ 2 = (d k - P v k) ^ 2 + ind (j = k) * (2 * (d k - P v k) + 1) := by
    rw [dev, ← insert_compl_insert n, sum_insert (by simp), show ∑ u ∈ _, _ = d k from sum_congr rfl (by simp +contextual)]
    --> ⊢ (ind (update g v j v = k) - P v k + d k) ^ 2 = (d k - P v k) ^ 2 + ind (j = k) * (2 * (d k - P v k) + 1)
    by_cases h : j = k <;> simp [h] <;> ring
  have a := sum_le_sum (s := univ) fun j _ => mul_le_mul_of_nonneg_left (ih (update g v j) (by grind)) (p v j)
  --> a : ∑ i, P v i * t ≤ ∑ i, P v i * (f (update g v i) + ↑(#S) * (c + A) + A * ∑ k, dev P S (update g v i) k ^ 2)
  have b : ∑ k, (d k - P v k) ^ 2 + ∑ k, P v k * (2 * (d k - P v k) + 1) ≤ ∑ k, d k ^ 2 + 1 := by
    nth_rw 2 [← one v]; pw k; /-> k : H;  hk : k ∈ univ  ⊢ (d k - P v k) ^ 2 + P v k * (2 * (d k - P v k) + 1) ≤ d k ^ 2 + P v k -/ linear_combination sq_nonneg (P v k)
  simp only [k, sum_add_distrib, sum_ind_eq] at a
  --> a : ∑ i, P v i * t ≤ ∑ x, P v x * (f (update g v x) + ↑(#S) * (c + A) + A * (∑ x, (d x - P v x) ^ 2 + (2 * (d x - P v x) + 1)))
  simp only [mul_add, sum_add_distrib, ← sum_mul, one, mul_left_comm (P v _) A, ← mul_sum] at a b
  --> a : 1 * t ≤ ∑ x, P v x * f (update g v x) + (1 * (↑(#S) * c) + 1 * (↑(#S) * A)) + (A * (1 * ∑ x, (d x - P v x) ^ 2) + (A * ∑ i, P v i * (2 * (d i - P v i)) + A * (1 * 1)))
  --> b : ∑ k, (d k - P v k) ^ 2 + (∑ x, P v x * (2 * (d x - P v x)) + 1 * 1) ≤ ∑ k, d k ^ 2 + 1
  push_cast [card_insert_of_notMem n]
  --> ⊢ t ≤ f g + (↑(#S) + 1) * (c + A) + A * ∑ k, d k ^ 2
  linear_combination a + A * b + step _ g v (by simp) e h

def pick (q : V → ℝ) : SM (Option V) := .fin fun o => o.elim (1 - ∑ v, q v) q
theorem pick_apply (q : V → ℝ) (f) : pick q f = f none + ∑ v, q v * (f v - f none) := by simp [pick, mul_sub, ← sum_mul]; /-> ⊢ (1 - ∑ v, q v) * f none + ∑ i, q i * f (some i) = f none + (∑ x, q x * f (some x) - (∑ v, q v) * f none) -/ ring
theorem prob_pick {q : V → ℝ} (l : ∑ v, q v ≤ 1) (p : ∀ v, 0 ≤ q v := by nice) : Prob (pick q) where
  nn := by simp only [pick, SM.fin_apply, Fintype.sum_option, Option.elim]; /-> ⊢ ∀ (f : Option V → ℝ), Nice f → (∀ (x : Option V), 0 ≤ f x) → 0 ≤ (1 - ∑ v, q v) * f none + ∑ x, q x * f (some x) -/ nice
  one := by simp [pick_apply]

/-- Leg `a` goes to `v` with probability `r v a`. -/
abbrev wire (r : V → ι → ℝ) : SM (ι → Option V) := pro fun a => pick (r · a)

abbrev coins (p : ι → ℝ) : SM (ι → Bool) := pro fun a => .mix (p a) (.dirac false) (.dirac true)

theorem cavity (r : V → ι → ℝ) (v : V) {δ : ℝ} (d : 0 ≤ δ) (r0 : ∀ v a, 0 ≤ r v a) (l : ∀ a, δ * (∑ v, r v a + 1) ≤ 1) :
    ∃ ρ : SM (ι → Option V), Prob ρ ∧ ∀ (p : ι → ℝ) Ψ, (∀ a, 0 ≤ p a) → (∀ a, p a ≤ 1) →
      wire (fun u a => δ * update r v p u a) Ψ = ρ fun σ => coins p fun B => Ψ (thin σ v B) := by
  have e (p u a) : update r v p u a = r u a + ind (u = v) * (p a - r v a) := by by_cases h : u = v <;> simp [h]
  have k (p : ι → ℝ) (a) (p0 : 0 ≤ p a) (p1 : p a ≤ 1) : Prob (pick fun u => δ * update r v p u a) :=
    prob_pick (le_trans (by simp only [e, ← mul_sum, sum_add_distrib, sum_ind_eq']; gcongr; nice) (l a)) fun u => by rw [update_apply]; /-> p : ι → ℝ;  a : ι;  p0 : 0 ≤ p a;  p1 : p a ≤ 1;  u : V  ⊢ 0 ≤ δ * (if u = v then p else r u) a -/ split <;> nice
  have k1 (a) := k 1 a zero_le_one le_rfl
  --> k1 : ∀ (a : ι), Prob (pick fun u => δ * update r v 1 u a)
  refine ⟨wire fun u a => δ * update r v 1 u a, inferInstance, fun p Ψ p0 p1 => ?_⟩
  --> p : ι → ℝ;  Ψ : (ι → Option V) → ℝ;  p0 : ∀ (a : ι), 0 ≤ p a;  p1 : ∀ (a : ι), p a ≤ 1
  --> ⊢ … = ↑(wire fun u a => δ * update r v 1 u a) …
  have kp (a) := k p a (p0 a) (p1 a)
  --> kp : ∀ (a : ι), Prob (pick fun u => δ * update r v p u a)
  have kb (a) := SM.prob_mix (p a) (.dirac false) (.dirac true)
  --> kb : ∀ (a : ι), Prob (SM.mix (p a) (SM.dirac false) (SM.dirac true))
  refine .symm (pro_map₂ _ _ _ (fun _ o b => if o = some v ∧ b = false then none else o) Ψ fun a f _ => ?_)
  --> a : ι;  f : Option V → ℝ;  x✝ : Nice f
  --> ⊢ (↑(pick fun x => (fun u a => δ * update r v 1 u a) x a) fun x => ↑(SM.mix (p a) (SM.dirac false) (SM.dirac true)) fun y => f (if x = some v ∧ y = false then none else x)) = ↑(pick fun x => (fun u a => δ * update r v p u a) x a) f
  rw [pick_apply, pick_apply]
  congr 1
  --> ⊢ (… fun y => f (if none = some v ∧ y = false then none else none)) = f none
  · simp
  --> ⊢ ∑ v_1, (fun u a => δ * update r v 1 u a) v_1 a * ((… fun y => f (if some v_1 = some v ∧ y = false then none else some v_1)) - ↑(SM.mix (p a) (SM.dirac false) (SM.dirac true)) fun y => f (if none = some v ∧ y = false then none else none)) = ∑ v_1, (fun u a => δ * update r v p u a) v_1 a * (f (some v_1) - f none)
  · pw u; /-> u : V;  hu : u ∈ univ  ⊢ (fun u a => δ * update r v 1 u a) u a * ((… fun y => f (if some u = some v ∧ y = false then none else some u)) - …) = (fun u a => δ * update r v p u a) u a * (f (some u) - f none) -/ by_cases h : u = v <;> simp [h, -mul_eq_mul_left_iff] <;> ring

theorem wire_embed {E : Type} [Fintype E] (w : E → Pt) (r : V → E × Fin 3 → ℝ) (r0 : ∀ v a, 0 ≤ r v a) (l : ∀ a, ∑ v, r v a ≤ 1)
    (j : C → V) (inj : j.Injective) (s : V → Bool) (h : ∀ c, s (j c)) : wire (r ∘ j) (optL w) ≤ wire r fun σ => optL w fun a => (σ a).filter s := by
  have p (a) := prob_pick (l a)
  --> p : ∀ (a : E × Fin 3), Prob (pick fun v => r v a)
  have q (a) : Prob (pick ((r ∘ j) · a)) := prob_pick ((sum_map univ ⟨j, inj⟩ _).ge.trans ((sum_le_univ_sum_of_nonneg (r0 · a)).trans (l a)))
  have i := inj.isPartialInv
  --> i : IsPartialInv j (partialInv j)
  rw [← pro_map (fun a => pick (r · a)) _ (fun _ o => o.bind (partialInv j)) _ fun a f _ => ?_]
  --> ⊢ (↑(pro fun a => pick fun x => r x a) fun x => optL w fun i => (x i).bind (partialInv j)) ≤ …
  · pw σ
    --> σ : E × Fin 3 → Option V
    --> ⊢ (optL w fun i => (σ i).bind (partialInv j)) ≤ optL w fun a => Option.filter s (σ a)
    refine opt_le_opt (·.bind (partialInv j)) rfl fun e _ _ => ⟨e, le_rfl, fun k => ?_⟩
    --> e : E;  x✝¹ : 0 < log (w e).v;  x✝ : ∀ (i : Fin 3), (σ (e, i)).bind (partialInv j) ≠ none;  k : Fin 3
    --> ⊢ (Option.filter s (σ (e, k))).bind (partialInv j) = (σ (e, k)).bind (partialInv j)
    ext c; /-> c : C  ⊢ (Option.filter s (σ (e, k))).bind (partialInv j) = some c ↔ (σ (e, k)).bind (partialInv j) = some c -/ simp [Option.bind_eq_some_iff, i c, h]
  --> a : E × Fin 3;  f : Option C → ℝ;  x✝ : Nice f
  --> ⊢ (↑(pick fun x => r x a) fun x => f (x.bind (partialInv j))) = ↑(pick fun x => (r ∘ j) x a) f
  simp only [pick_apply, Option.bind_none, Option.bind_some, add_right_inj]
  --> ⊢ ∑ x, r x a * (f (partialInv j x) - f none) = ∑ v, (r ∘ j) v a * (f (some v) - f none)
  refine .symm (Fintype.sum_of_injective j inj _ _ (fun v n => ?_) (by simp [partialInv_left inj]))
  --> v : V;  n : v ∉ Set.range j  ⊢ r v a * (f (partialInv j v) - f none) = 0
  rw [show partialInv j v = none from dif_neg n]; /-> ⊢ r v a * (f none - f none) = 0 -/ simp

theorem swap_slots {E : Type} [Fintype E] (w : E → Pt) (n : ℕ) (p : C ⊕ H → E × Fin 3 → ℝ) (p0 : ∀ k a, 0 ≤ p k a) (p1 : ∀ k a, p k a ≤ 1)
    (P : V → C ⊕ H → ℝ) (P0 : ∀ v k, 0 ≤ P v k) (one : ∀ v, ∑ k, P v k = 1) (g₀ : V → C ⊕ H)
    (Ψ : (V → C ⊕ H) → (E × Fin 3 → Option V) → ℝ) (hΨ : ∀ g σ, (optL w fun a => (σ a).filter fun v => (g v).isLeft) ≤ Ψ g σ)
    (δ R c : ℝ) (δ0 : 0 ≤ δ) (R0 : 0 < R) (c0 : 0 ≤ c) (mean : ∀ v a, ∑ k, P v k * p k a ≤ p (g₀ v) a)
    (room : ∀ a, δ * (∑ v, p (g₀ v) a + R * ∑ k, p k a + 1) ≤ 1) (count : ∀ k, n + R ≤ ∑ v, P v (.inl k))
    (step : ∀ g v σ, g v = g₀ v → ∑ k, P v k * coins (p k) (fun B => Ψ (update g v k) (thin σ v B)) ≤ coins (p (g₀ v)) (fun B => Ψ g (thin σ v B)) + c) :
    wire (fun (v : C × Fin n) a => δ * p (.inl v.1) a) (optL w) ≤
      wire (fun v a => δ * p (g₀ v) a) (Ψ g₀) + Fintype.card V * (c + Fintype.card E * Lm / R ^ 2) := by
  classical
  have adm (S g) (e : ∀ u ∈ S, g u = g₀ u) (h : ∀ k, |dev P S g k| ≤ R) (a) : δ * (∑ v, p (g v) a + 1) ≤ 1 := by
    refine le_trans ?_ (room a); gcongr _ * (?_ + _)
    --> ⊢ ∑ v, p (g v) a ≤ ∑ v, p (g₀ v) a + R * ∑ k, p k a
    have x : ∑ v ∈ S, p (g v) a = ∑ v ∈ S, p (g₀ v) a := by pw v; /-> v : V;  hv : v ∈ S  ⊢ p (g v) a = p (g₀ v) a -/ rw [e v hv]
    have y : ∑ k, dev P S g k * p k a ≤ R * ∑ k, p k a := by pw k; /-> k : C ⊕ H;  hk : k ∈ univ  ⊢ dev P S g k * p k a ≤ R * p k a -/ grw [le_of_abs_le (h k)]
    have z : ∑ v ∈ Sᶜ, p (g v) a ≤ ∑ v ∈ Sᶜ, p (g₀ v) a + ∑ k, dev P S g k * p k a := by
      unfold dev; pw v; simp only [sub_mul, sum_sub_distrib, sum_ind_eq]; /-> v : V;  hv : v ∈ Sᶜ  ⊢ p (g v) a ≤ p (g₀ v) a + (p (g v) a - ∑ x, P v x * p x a) -/ linear_combination mean v a
    simp only [← S.sum_add_sum_compl]; /-> ⊢ ∑ v ∈ S, p (g v) a + ∑ v ∈ Sᶜ, p (g v) a ≤ ∑ v ∈ S, p (g₀ v) a + ∑ v ∈ Sᶜ, p (g₀ v) a + R * ∑ k, p k a -/ linear_combination x + y + z
  have q (a) : Prob (pick fun v : C × Fin n => δ * p (.inl v.1) a) := by
    refine prob_pick (le_trans ?_ (room a)); rw [← mul_sum, add_assoc, Fintype.sum_prod_type]; gcongr
    --> ⊢ ∑ x, ∑ y, p (Sum.inl (x, y).1) a ≤ ∑ v, p (g₀ v) a + (R * ∑ k, p k a + 1)
    refine le_add_of_le_of_nonneg ?_ (by nice)
    --> ⊢ ∑ x, ∑ y, p (Sum.inl (x, y).1) a ≤ ∑ v, p (g₀ v) a
    calc _ ≤ ∑ k, (∑ v, P v (.inl k)) * p (.inl k) a := by pw k; grw [← count, ← R0]; /-> k : C;  hk : k ∈ univ  ⊢ ∑ y, p (Sum.inl (k, y).1) a ≤ (↑n + 0) * p (Sum.inl k) a -/ simp
      _ ≤ _ := by pw v; grw [← mean, Fintype.sum_sum_type]; /-> v : V;  hv : v ∈ univ  ⊢ ∑ k, P v (Sum.inl k) * p (Sum.inl k) a ≤ ∑ a₁, P v (Sum.inl a₁) * p (Sum.inl a₁) a + ∑ a₂, P v (Sum.inr a₂) * p (Sum.inr a₂) a -/ nice
  refine walk P P0 one (fun g => wire (fun v a => δ * p (g v) a) (Ψ g)) (fun g => SM.E.nn fun σ => (opt.nn ..).trans (hΨ g σ)) g₀ R0.le (by nice) c0
    (SM.E.le fun σ => (optL_le w σ).trans_eq (by field_simp)) (fun S g v m e h => ?_) fun g h => ?_
  --> S : Finset V;  g : V → C ⊕ H;  v : V;  m : v ∈ S;  e : ∀ u ∈ S, g u = g₀ u
  --> h : ∀ (k : C ⊕ H), |dev P S g k| ≤ R
  --> ⊢ ∑ k, P v k * ↑(wire fun v_1 a => δ * p (update g v k v_1) a) (Ψ (update g v k)) ≤ ↑(wire fun v a => δ * p (g v) a) (Ψ g) + c
  · obtain ⟨ρ, _, k⟩ := cavity (p ∘ g) v δ0 (by nice) (adm S g e h)
    --> ρ : SM (E × Fin 3 → Option V);  left✝ : Prob ρ
    --> k : ∀ (p_1 : E × Fin 3 → ℝ) (Ψ : (E × Fin 3 → Option V) → ℝ), (∀ (a : E × Fin 3), 0 ≤ p_1 a) → (∀ (a : E × Fin 3), p_1 a ≤ 1) → ↑(wire fun u a => δ * update (p ∘ g) v p_1 u a) Ψ = ↑ρ fun σ => ↑(coins p_1) fun B => Ψ (thin σ v B)
    have k (j Ψ) := k _ Ψ (p0 j) (p1 j)
    --> k : ∀ (j : C ⊕ H) (Ψ : (E × Fin 3 → Option V) → ℝ), ↑(wire fun u a => δ * update (p ∘ g) v (p j) u a) Ψ = ↑ρ fun σ => ↑(coins (p j)) fun B => Ψ (thin σ v B)
    simp only [← comp_update, comp_apply] at k
    --> k : ∀ (j : C ⊕ H) (Ψ : (E × Fin 3 → Option V) → ℝ), ↑(wire fun u a => δ * p (update g v j u) a) Ψ = …
    have k' := k (g v)
    --> k' : ∀ (Ψ : (E × Fin 3 → Option V) → ℝ), ↑(wire fun u a => δ * p (update g v (g v) u) a) Ψ = ↑ρ fun σ => ↑(coins (p (g v))) fun B => Ψ (thin σ v B)
    rw [update_eq_self, e v m] at k'
    --> k' : ∀ (Ψ : (E × Fin 3 → Option V) → ℝ), ↑(wire fun u a => δ * p (g u) a) Ψ = ↑ρ fun σ => ↑(coins (p (g₀ v))) fun B => Ψ (thin σ v B)
    simp only [k, k']; pw σ; /-> σ : E × Fin 3 → Option V  ⊢ (∑ x, P v x * ↑(coins (p x)) fun B => Ψ (update g v x) (thin σ v B)) ≤ (↑(coins (p (g₀ v))) fun B => Ψ g (thin σ v B)) + c -/ exact step g v σ (e v m)
  --> g : V → C ⊕ H;  h : ∀ (k : C ⊕ H), |dev P ∅ g k| ≤ R
  --> ⊢ ↑(wire fun v a => δ * p (Sum.inl v.1) a) (optL w) ≤ ↑(wire fun v a => δ * p (g v) a) (Ψ g)
  have l (a) : ∑ v, δ * p (g v) a ≤ 1 := by rw [← mul_sum]; /-> ⊢ δ * ∑ i, p (g i) a ≤ 1 -/ linear_combination adm ∅ g (by simp) h a + δ0
  have j (k) : Fin n ↪ {v // g v = .inl k} := Nonempty.some <| Embedding.nonempty_of_card_le <| by
    --> k : C  ⊢ Fintype.card (Fin n) ≤ Fintype.card { v // g v = Sum.inl k }
    have := neg_le_of_abs_le (h (.inl k))
    --> this : -R ≤ dev P ∅ g (Sum.inl k)
    simp only [dev, compl_empty, sum_sub_distrib, ind_eq, sum_boole] at this
    --> this : -R ≤ ↑(#{x | g x = Sum.inl k}) - ∑ x, P x (Sum.inl k)
    rw [Fintype.card_subtype, Fintype.card_fin, ← Nat.cast_le (α := ℝ)]; /-> ⊢ ↑n ≤ ↑(#{x | g x = Sum.inl k}) -/ linear_combination this + count k
  have e (k i) := (j k i).2
  --> e : ∀ (k : C) (i : Fin n), g ↑((j k) i) = Sum.inl k
  grw [← hΨ, ← wire_embed w _ (by nice) l (fun v : C × _ => j v.1 v.2) ?_ _ (by simp [e])]
  --> ⊢ … ≤ ↑(wire ((fun v a => δ * p (g v) a) ∘ fun v => ↑((j v.1) v.2))) (optL w)
  · simp [comp_def, e]
  --> ⊢ Injective fun v => ↑((j v.1) v.2)
  intro (k, i) (k', i') h
  --> k : C;  i : Fin n;  k' : C;  i' : Fin n
  --> h : (fun v => ↑((j v.1) v.2)) (k, i) = (fun v => ↑((j v.1) v.2)) (k', i')  ⊢ (k, i) = (k', i')
  obtain rfl : k = k' := by simpa [e] using congr(g $h)
  --> ⊢ (k, i) = (k, i')
  rw [(j k).injective (Subtype.ext h : j k i = j k i')]

end

section -- Interp
/-! The two interpolations. -/
open Function
variable {ι K X E V : Type} [Fintype ι] [DecidableEq ι] [Fintype K] [MeasurableSpace X] [Fintype E] [DecidableEq E] [Fintype V] [DecidableEq V]

theorem coins_prod (p x : ι → ℝ) (p0 : ∀ a, 0 ≤ p a := by nice) (p1 : ∀ a, p a ≤ 1 := by nice) :
    coins p (fun B => ∏ a, if B a then 1 - x a else 1) = ∏ a, (1 - p a * x a) := by
  have k (a) := SM.prob_mix (p a) (.dirac false) (.dirac true)
  --> k : ∀ (a : ι), Prob (SM.mix (p a) (SM.dirac false) (SM.dirac true))
  rw [pro_prod _ fun a (b : Bool) => if b then 1 - x a else 1]
  --> ⊢ (∏ i, ↑(SM.mix (p i) (SM.dirac false) (SM.dirac true)) fun b => if b = true then 1 - x i else 1) = ∏ a, (1 - p a * x a)
  congr! 1; simp; /-> x✝ : ι;  a✝ : x✝ ∈ univ  ⊢ 1 - p x✝ + p x✝ * (1 - x x✝) = 1 - p x✝ * x x✝ -/ ring

theorem exp_le_prod {δ : ℝ} (θ x : ι → ℝ) (d : δ ≤ 1) (t0 : ∀ a, 0 ≤ θ a) (t1 : ∀ a, θ a ≤ δ) (x0 : ∀ a, 0 ≤ x a := by nice) (x1 : ∀ a, x a ≤ 1 := by nice) :
    exp (∑ a, -(θ a * x a)) ≤ ∏ a, (1 - (1 - δ) * θ a * x a) := by
  rw [Real.exp_sum]; gcongr with a
  --> a : ι;  a✝ : a ∈ univ  ⊢ exp (-(θ a * x a)) ≤ 1 - (1 - δ) * θ a * x a
  have p : 0 ≤ θ a * x a := by nice
  have l : θ a * x a ≤ δ := by grw [x1, mul_one, t1]
  linear_combination le_of_abs_le (Real.abs_exp_sub_one_sub_id_le ((abs_neg _).trans_le (abs.le p (l.trans d)))) + θ a * x a * l

theorem Maxi.bot {h : (ι → Bool) → ℝ} (m : Maxi h) (B) : h ⊥ ≤ h B := ((m B _).1 le_rfl).1

theorem Maxi.ind {h : (ι → Bool) → ℝ} (m : Maxi h) (B) {t : ℝ} (p : 0 ≤ t := by nice) :
    ind (t < h B - h ⊥) = 1 - ∏ a, if B a then 1 - ind (t < h (· = a) - h ⊥) else 1 := by
  simp only [← not_le, ind_not, sub_le_iff_le_add, m B, le_add_iff_nonneg_left, p, true_and, ind_forall, sub_sub_cancel]
  --> ⊢ 1 - ∏ i, _root_.ind (B i = true → (h fun x => decide (x = i)) ≤ t + h ⊥) = 1 - ∏ x, if B x = true then _root_.ind ((h fun x_1 => decide (x_1 = x)) ≤ t + h ⊥) else 1
  congr! 2 with a; /-> a : ι;  a✝ : a ∈ univ  ⊢ _root_.ind (B a = true → (h fun x => decide (x = a)) ≤ t + h ⊥) = if B a = true then _root_.ind ((h fun x => decide (x = a)) ≤ t + h ⊥) else 1 -/ cases B a <;> simp

theorem Maxi.concave {h : (ι → Bool) → ℝ} (m : Maxi h) {δ : ℝ} (P : K → ℝ) (θ : K → ι → ℝ) (p : ι → ℝ) (one : ∑ k, P k = 1)
    (mean : ∀ a, ∑ k, P k * θ k a ≤ p a) (t1 : ∀ k a, θ k a ≤ δ) (d0 : 0 ≤ δ) (d : δ ≤ 1) (P0 : ∀ k, 0 ≤ P k := by nice)
    (t0 : ∀ k a, 0 ≤ θ k a := by nice) (p0 : ∀ a, 0 ≤ p a := by nice) (p1 : ∀ a, p a ≤ 1 := by nice) :
    ∑ k, P k * coins (fun a => (1 - δ) * θ k a) h ≤ coins p h := by
  obtain ⟨c, l⟩ := Finite.exists_le fun B => h B - h ⊥
  --> c : ℝ;  l : ∀ (i : ι → Bool), h i - h ⊥ ≤ c
  have c0 : 0 ≤ c := by simpa using l ⊥
  have t (k a) := (t1 k a).trans d
  --> t : ∀ (k : K) (a : ι), θ k a ≤ 1
  let x (u : UI) (a) := _root_.ind (c * u < h (· = a) - h ⊥)
  rw [show h = fun B => h ⊥ + c * unif fun u => 1 - ∏ a, if B a then 1 - x u a else 1 by
    ext B; simp only [x, ← fun u : UI => m.ind B (t := c * u), unif_lt (sub_nonneg.2 (m.bot B)) (l B)]; /-> B : ι → Bool  ⊢ h B = h ⊥ + (h B - h ⊥) -/ simp]
  --> ⊢ (∑ k, P k * ↑(coins fun a => (1 - δ) * θ k a) fun B => h ⊥ + c * ↑unif fun u => 1 - ∏ a, if B a = true then 1 - x u a else 1) ≤ ↑(coins p) fun B => h ⊥ + c * ↑unif fun u => 1 - ∏ a, if B a = true then 1 - x u a else 1
  have k (a) := SM.prob_mix (p a) (.dirac false) (.dirac true)
  --> k : ∀ (a : ι), Prob (SM.mix (p a) (SM.dirac false) (SM.dirac true))
  have k' (k a) := SM.prob_mix ((1 - δ) * θ k a) (.dirac false) (.dirac true)
  --> k' : ∀ (k : K) (a : ι), Prob (SM.mix ((1 - δ) * θ k a) (SM.dirac false) (SM.dirac true))
  pw (u : unif)
  --> u : ↑UI
  --> ⊢ (∑ k, P k * ↑(coins fun a => (1 - δ) * θ k a) fun B => h ⊥ + c * (1 - …)) ≤ ↑(coins p) fun B => h ⊥ + c * (1 - …)
  nsimp [SM.e_add, SM.e_const, SM.e_cmul, SM.e_sub, coins_prod]
  --> ⊢ ∑ x_1, P x_1 * (h ⊥ + c * (1 - ∏ a, (1 - (1 - δ) * θ x_1 a * x u a))) ≤ h ⊥ + c * (1 - ∏ a, (1 - p a * x u a))
  simp only [mul_add, mul_left_comm _ c, mul_sub (P _), sum_add_distrib, ← mul_sum, sum_sub_distrib, ← sum_mul, one, one_mul]
  --> ⊢ h ⊥ + c * (1 - ∑ x_1, P x_1 * ∏ a, (1 - (1 - δ) * θ x_1 a * x u a)) ≤ h ⊥ + c * (1 - ∏ a, (1 - p a * x u a))
  gcongr
  --> ⊢ ∏ a, (1 - p a * x u a) ≤ ∑ x_1, P x_1 * ∏ a, (1 - (1 - δ) * θ x_1 a * x u a)
  grw [← fun k => exp_le_prod (θ k) (x u) d (t0 k) (t1 k)]
  --> ⊢ ∏ a, (1 - p a * x u a) ≤ ∑ x_1, P x_1 * exp (∑ a, -(θ x_1 a * x u a))
  refine (prod_le_prod (by nice) fun _ _ => Real.one_sub_le_exp_neg _).trans (le_trans ?_ (convexOn_exp.map_sum_le (by nice) one (by simp)))
  --> ⊢ ∏ i, exp (-(p i * x u i)) ≤ exp (∑ i, P i • ∑ a, -(θ i a * x u a))
  rw [← Real.exp_sum, Real.exp_le_exp]; simp only [smul_eq_mul]
  --> ⊢ ∑ x_1, -(p x_1 * x u x_1) ≤ ∑ x_1, P x_1 * ∑ a, -(θ x_1 a * x u a)
  pw a; grw [← mean]; pw k; /-> a : ι;  ha : a ∈ univ;  k : K;  hk : k ∈ univ  ⊢ -(P k * θ k a * x u a) ≤ P k * -(θ k a * x u a) -/ simp [mul_assoc]

def ZZ (P : SM X) (G : X → Sv) : ℝ := P fun ω => (G ω).Z
def chi (G : X → Sv) : List (X × Pt) → ℝ := chr fun q => 1 - (G q.1).S q.2

theorem log_rep {Y : Type} [MeasurableSpace Y] (P : SM X) [Prob P] (δ : SM Y) (G : Y → X → Sv) (h : ∀ ξ, 0 ≤ δ fun y => 1 - chi (G y) ξ)
    (_ : Meas₂ G := by nice) : 0 ≤ δ fun y => log (P fun ω => (G y ω).Z) := by
  refine HasInt.zero.le (δ.hasInt_log _) fun t p => ?_
  --> t : ℝ;  p : 0 < t  ⊢ 0 ≤ ↑δ fun x => (exp (-t) - exp (-(t * ↑P fun ω => PM.Z (G x ω)))) / t
  have := (P.prod leb).pos_smul t
  --> this : Pos (t • P.prod leb)
  have e (y) : exp (-(t * P fun ω => (G y ω).Z)) = exp (-t) * poi (t • P.prod leb) (chi (G y)) := by
    rw [chi, poi_chr _, ← Real.exp_add]; simp [PM.leb_S]; /-> ⊢ -(t * ↑P fun ω => PM.Z (G y ω)) = -t + -(t * ((↑P fun ω => PM.Z (G y ω)) - 1)) -/ ring
  simp only [e, ← mul_one_sub]
  --> ⊢ 0 ≤ ↑δ fun x => exp (-t) * (1 - ↑(poi (t • P.prod leb)) (chi (G x))) / t
  pw (ξ : poi _)
  --> ξ : List (X × Pt)  ⊢ 0 ≤ ↑δ fun x => exp (-t) * (1 - chi (G x) ξ) / t
  rw [SM.e_div, SM.e_cmul]; /-> ⊢ 0 ≤ (exp (-t) * ↑δ fun x => 1 - chi (G x) ξ) / t -/ nice

theorem tangent₀ (μ : SM Sv) [Pos μ] (P : SM X) [Prob P] (R : (ι → Bool) → X → Sv) {δ : ℝ} {θ : ι → ℝ} (d : δ ≤ 1) (t0 : ∀ a, 0 ≤ θ a) (t1 : ∀ a, θ a ≤ δ)
    (h : ∀ B ω x, (R B ω).S x = 1 - ∏ a, if B a then 1 - (R (· = a) ω).S x else 1) (_ : ∀ B, Measurable (R B) := by nice) :
    coins (fun a => (1 - δ) * θ a) (fun B => log (P fun ω => (R B ω).Z)) ≤
      vertFE μ + ∑ a, θ a * Tv μ fun F => log (P fun ω => (F * R (· = a) ω).Z) - log F.Z := by
  have t2 (a) : (1 - δ) * θ a ≤ 1 := by have := (t1 a).trans d; have := t1 a; /-> this✝ : θ a ≤ 1;  this : θ a ≤ δ -/ nice
  have pb (a) := SM.prob_mix ((1 - δ) * θ a) (.dirac false) (.dirac true)
  --> pb : ∀ (a : ι), Prob (SM.mix ((1 - δ) * θ a) (SM.dirac false) (SM.dirac true))
  have k := log_rep P ((Tv μ).sm.bind (fun F => (1 - ∑ a, θ a + μ fun _ => 1) • .dirac (F, none) - μ.map (F * ·, none) +
    .sum univ fun a : ι => θ a • .dirac (F, some fun b => decide (b = a))) - (coins fun a => (1 - δ) * θ a).map (1, some ·))
    (fun p ω => p.1 * p.2.elim 1 (R · ω)) (fun ξ => ?_) ?_
  --> k : 0 ≤ ↑((↑(Tv μ)).bind (fun F => (1 - ∑ a, θ a + ↑μ fun x => 1) • SM.dirac (F, none) - μ.map (fun x => (F * x, none)) ⋯ + SM.sum univ fun a => θ a • SM.dirac (F, some fun b => decide (b = a))) ⋯ - (coins fun a => (1 - δ) * θ a).map (fun x => (1, some x)) ⋯) fun y => log (↑P fun ω => PM.Z (y.1 * y.2.elim 1 fun x => R x ω))
  · simp [vertFE, μ.e_const' (log _), mul_sub (θ _), ← sum_mul] at k ⊢; linear_combination k
  swap
  --> ⊢ Measurable fun p => p.1.1 * p.1.2.elim 1 fun x => R x p.2
  · have k (o : Option _) : Measurable fun ω => o.elim 1 (R · ω) := by cases o <;> simp [*]
    nice
  --> ξ : List (X × Pt)
  --> ⊢ 0 ≤ ↑((↑(Tv μ)).bind (fun F => (1 - ∑ a, θ a + ↑μ fun x => 1) • SM.dirac (F, none) - μ.map (fun x => (F * x, none)) ⋯ + SM.sum univ fun a => θ a • SM.dirac (F, some fun b => decide (b = a))) ⋯ - (coins fun a => (1 - δ) * θ a).map (fun x => (1, some x)) ⋯) fun y => 1 - chi (fun ω => y.1 * y.2.elim 1 fun x => R x ω) ξ
  have mul (F G : X → Sv) : chi (fun ω => F ω * G ω) ξ = chi F ξ * chi G ξ := by simp only [chi, chr_mul, PM.S_mul]
  have one : chi (fun _ => 1) ξ = 1 := by simp [chi]
  --> one : chi (fun x => 1) ξ = 1
  let x (a) := 1 - chi (R (· = a)) ξ
  have e (B) : chi (R B) ξ = ∏ a, if B a then 1 - x a else 1 := by
    simp only [x, chi, h B, sub_sub_cancel, chr, ← Fin.prod_univ_fun_getElem, ← prod_filter]; /-> ⊢ ∏ i, ∏ a with B a = true, (1 - PM.S (R (fun x => decide (x = a)) ξ[↑i].1) ξ[↑i].2) = ∏ a with B a = true, ∏ i, (1 - PM.S (R (fun x => decide (x = a)) ξ[↑i].1) ξ[↑i].2) -/ exact prod_comm
  have l := exp_le_prod θ x d t0 t1 (by unfold x chi; nice) (by unfold x; /-> ⊢ ∀ (a : ι), 1 - chi (R fun x => decide (x = a)) ξ ≤ 1 -/ nice)
  --> l : exp (∑ a, -(θ a * x a)) ≤ ∏ a, (1 - (1 - δ) * θ a * x a)
  rw [← coins_prod .., ← funext e, sum_neg_distrib] at l
  --> l : exp (-∑ x_1, θ x_1 * x x_1) ≤ ↑(coins fun a => (1 - δ) * θ a) fun x => chi (R x) ξ
  simp [mul, one, Tv_char μ (fun F => chi (fun _ => F) ξ) one fun _ _ => mul _ _, x, mul_sub (θ _), mul_left_comm (θ _) (exp _), ← mul_sum] at l ⊢
  --> l : exp (∑ x, θ x * chi (R fun x_1 => decide (x_1 = x)) ξ - ∑ x, θ x) ≤ …
  --> ⊢ ((1 - ∑ a, θ a + ↑μ fun x => 1) * exp ((↑μ fun x => chi (fun ω => x) ξ) - ↑μ fun x => 1) - exp ((↑μ fun x => chi (fun ω => x) ξ) - ↑μ fun x => 1) * ↑μ fun x => chi (fun ω => x) ξ) + exp ((↑μ fun x => chi (fun ω => x) ξ) - ↑μ fun x => 1) * ∑ i, θ i * chi (fun ω => R (fun b => decide (b = i)) ω) ξ ≤ ↑(coins fun a => (1 - δ) * θ a) fun x => chi (fun ω => R x ω) ξ
  generalize μ (fun _ => 1) = m, μ (fun F => chi (fun _ => F) ξ) = b, ∑ a, θ a * chi (R (· = a)) ξ = s at l ⊢
  --> m b s : ℝ;  l : exp (s - ∑ x, θ x) ≤ ↑(coins fun a => (1 - δ) * θ a) fun x => chi (R x) ξ
  --> ⊢ (1 - ∑ a, θ a + m) * exp (b - m) - exp (b - m) * b + exp (b - m) * s ≤ …
  have := Real.add_one_le_exp (s - ∑ a, θ a - (b - m))
  --> this : s - ∑ a, θ a - (b - m) + 1 ≤ exp (s - ∑ a, θ a - (b - m))
  rw [Real.exp_sub, le_div_iff₀ (by nice)] at this
  --> this : (s - ∑ a, θ a - (b - m) + 1) * exp (b - m) ≤ exp (s - ∑ a, θ a)
  linear_combination l + this

theorem tangent (μ : SM Sv) [Pos μ] (P : SM X) [Prob P] (h : (ι → Bool) → X → ℝ) {δ : ℝ} {θ : ι → ℝ} (d : δ ≤ 1) (t0 : ∀ a, 0 ≤ θ a) (t1 : ∀ a, θ a ≤ δ)
    (m : ∀ ω, Maxi (h · ω)) (l : ∀ B ω, h B ω ≤ h ⊥ ω + Lm) (_ : ∀ B, Nice (h B) := by nice) :
    coins (fun a => (1 - δ) * θ a) (fun B => log (P fun ω => exp (h B ω))) - log (P fun ω => exp (h ⊥ ω)) ≤ vertFE μ +
      ∑ a, θ a * (Tv μ (fun F => log (P fun ω => F.tilt fun x => exp (max (h ⊥ ω) (h (· = a) ω - log x.v)))) - log (P fun ω => exp (h ⊥ ω))) := by
  set z := P fun ω => exp (h ⊥ ω) with hz
  --> ⊢ … - log z ≤ vertFE μ + ∑ a, θ a * (… - log z)
  have z0 : z ≠ 0 := by nice
  let Q := P.dens fun ω => exp (h ⊥ ω) / z
  have : Prob Q := { P.pos_dens _ with one := by simp [Q, ← hz, z0] }
  have e (B ω) : (Pt.of (exp (h B ω - h ⊥ ω))).v = _ := Pt.of_v (by simp [(m ω).bot]) (by grw [l B]; /-> B : ι → Bool;  ω : X  ⊢ exp (h ⊥ ω + Lm - h ⊥ ω) ≤ Λ -/ simp [Λ])
  --> e : ∀ (B : ι → Bool) (ω : X), (Pt.of (exp (h B ω - h ⊥ ω))).v = exp (h B ω - h ⊥ ω)
  have t2 (a) : (1 - δ) * θ a ≤ 1 := by have := (t1 a).trans d; have := t1 a; nice
  have pb (a) := SM.prob_mix ((1 - δ) * θ a) (.dirac false) (.dirac true)
  --> pb : ∀ (a : ι), Prob (SM.mix ((1 - δ) * θ a) (SM.dirac false) (SM.dirac true))
  refine le_of_eq_of_le ?_ ((tangent₀ μ Q (fun B ω => .pure (.of (exp (h B ω - h ⊥ ω)))) d t0 t1 fun B ω x => ?_).trans_eq ?_)
  --> ⊢ … = ↑(coins fun a => (1 - δ) * θ a) fun B => log (↑Q fun ω => PM.Z (PM.pure (Pt.of (exp (h B ω - h ⊥ ω)))))
  · pw B; rw [← Real.log_div (by nice) z0]; congr 1
    --> B : ι → Bool
    --> ⊢ (↑P fun ω => exp (h B ω)) / z = ↑Q fun ω => PM.Z (PM.pure (Pt.of (exp (h B ω - h ⊥ ω))))
    simp only [Q, SM.dens_apply, PM.Z_pure, e]; pw ω; rw [Real.exp_sub]; /-> ω : X  ⊢ exp (h B ω) / z = exp (h ⊥ ω) / z * (exp (h B ω) / exp (h ⊥ ω)) -/ field_simp
  --> B : ι → Bool;  ω : X;  x : Pt
  --> ⊢ PM.S (PM.pure (Pt.of (exp (h B ω - h ⊥ ω)))) x = 1 - ∏ a, if B a = true then 1 - PM.S (PM.pure (Pt.of (exp (h (fun x => decide (x = a)) ω - h ⊥ ω)))) x else 1
  · simpa only [PM.S_pure, e, Real.log_lt_iff_lt_exp (Pt.v.pos x)] using (m ω).ind B (t := log x.v)
  --> ⊢ (vertFE μ + ∑ a, θ a * ↑↑(Tv μ) fun F => log (↑Q fun ω => PM.Z (F * PM.pure (Pt.of (exp (h (fun x => decide (x = a)) ω - h ⊥ ω))))) - log (PM.Z F)) = …
  congr 1; pw a F; congr 1
  --> a : ι;  ha : a ∈ univ;  F : Sv  ⊢ … = … - log z
  rw [← Real.log_div (by nice) z0, ← Real.log_div (by nice) (by nice)]; congr 1
  --> ⊢ … / PM.Z F = … / z
  nsimp [Q, SM.dens_apply, PM.Z_mul, PM.pure_apply, e, PM.tilt_apply]
  --> ⊢ (↑P fun x => exp (h ⊥ x) / z * ↑↑F fun x_1 => max x_1.v (exp (h (fun x => decide (x = a)) x - h ⊥ x))) / PM.Z F = (↑P fun ω => (↑↑F fun x => x.v * …) / PM.Z F) / z
  pw ω x
  --> ω : X;  x : Pt
  --> ⊢ exp (h ⊥ ω) / z * max x.v (exp (h (fun x => decide (x = a)) ω - h ⊥ ω)) / PM.Z F = … / PM.Z F / z
  nsimp [Real.exp_monotone.map_max, Real.exp_sub, Real.exp_log, mul_max_of_nonneg, ← max_div_div_right]
  --> ⊢ max (exp (h ⊥ ω) / z * x.v / PM.Z F) (exp (h ⊥ ω) / z * (exp (h (fun x => decide (x = a)) ω) / exp (h ⊥ ω)) / PM.Z F) = max (x.v * exp (h ⊥ ω) / PM.Z F / z) (x.v * (exp (h (fun x => decide (x = a)) ω) / x.v) / PM.Z F / z)
  congr 1 <;> field_simp

/-- The weights, after the legs in `s` have paid their prices. -/
def paid (w : E → Pt) (s : E × Fin 3 → Prop) (x : E × Fin 3 → Pt) (e : E) : ℝ := log (w e).v - ∑ i, ind (s (e, i)) * log (x (e, i)).v

def annealed (ν : SM Sv) (h : (ι → Pt) → ℝ) : ℝ := pro (fun _ => ν) fun F => log (pro (fun a => (F a).tilt) fun x => exp (h x))

section
variable (ν : SM Sv) [Prob ν]
theorem annealed_mono {h k : (ι → Pt) → ℝ} (l : ∀ x, h x ≤ k x) (_ : Nice h := by nice) (_ : Nice k := by nice) : annealed ν h ≤ annealed ν k := by
  unfold annealed; gcongr; /-> F : ι → Sv;  x : ι → Pt  ⊢ h x ≤ k x -/ apply l

theorem opt_paid_mono (w : E → Pt) {s s' : E × Fin 3 → Prop} {σ σ' : _ → Option V} (h : ∀ a, σ a ≠ none → σ' a = σ a ∧ (s' a → s a)) (x) :
    opt (paid w s x) σ ≤ opt (paid w s' x) σ' :=
  opt_le_opt id rfl fun e _ n => ⟨e, by unfold paid; gcongr 3; exact ind_mono (h _ (n _)).2, fun i => (h _ (n i)).1⟩

theorem annealed_le (w : E → Pt) (σ : _ → Option V) : annealed ν (fun x => opt (paid w (fun _ => True) x) σ) ≤ ∑ e, edgeFE ν (w e) := by
  refine (annealed_mono ν fun x => opt_le_sum ..).trans_eq ?_
  --> ⊢ (annealed ν fun x => ∑ e, max 0 (paid w (fun x => True) x e)) = ∑ e, edgeFE ν (w e)
  have k (F : E × Fin 3 → Sv) (e) : pro (fun i => (F (e, i)).tilt) (fun x => exp (max 0 (log (w e).v - ∑ i, log (x i).v))) =
      KK (w e) (F (e, 0)) (F (e, 1)) (F (e, 2)) / ((F (e, 0)).Z * (F (e, 1)).Z * (F (e, 2)).Z) := by
    nsimp [pro_three, KK, PM.tilt_apply]; pw a b c
    --> a b c : Pt
    --> ⊢ a.v * (b.v * (c.v * exp (max 0 (log (w e).v - ∑ i, log (![a, b, c] i).v)) / PM.Z (F (e, 2))) / PM.Z (F (e, 1))) / PM.Z (F (e, 0)) = max (a.v * b.v * c.v) (w e).v / …
    nsimp [Real.exp_monotone.map_max, Real.exp_sub, Real.exp_sum, Real.exp_log, mul_max_of_nonneg, ← max_div_div_right]
    --> ⊢ max (a.v * (b.v * (c.v * exp 0 / PM.Z (F (e, 2))) / PM.Z (F (e, 1))) / PM.Z (F (e, 0))) (a.v * (b.v * (c.v * ((w e).v / ∏ x, (![a, b, c] x).v) / PM.Z (F (e, 2))) / PM.Z (F (e, 1))) / PM.Z (F (e, 0))) = max (a.v * b.v * c.v / …) ((w e).v / (PM.Z (F (e, 0)) * PM.Z (F (e, 1)) * PM.Z (F (e, 2))))
    congr 1 <;> simp [Fin.prod_univ_three, field]
  trans pro (fun _ : E × Fin 3 => ν) fun F => ∑ e, log (KK (w e) (F (e, 0)) (F (e, 1)) (F (e, 2)) / ((F (e, 0)).Z * (F (e, 1)).Z * (F (e, 2)).Z))
  --> ⊢ … = ↑(pro fun x => ν) fun F => ∑ e, log (KK (w e) (F (e, 0)) (F (e, 1)) (F (e, 2)) / (PM.Z (F (e, 0)) * PM.Z (F (e, 1)) * PM.Z (F (e, 2))))
  · refine SM.congr _ fun F => ?_
    --> F : E × Fin 3 → Sv  ⊢ log (↑(pro fun a => PM.tilt (F a)) fun x => exp ((fun x => …) x)) = …
    rw [← Real.log_prod (by nice), ← pro_curry ..]
    --> ⊢ log (↑(pro fun i => pro fun j => PM.tilt (F (i, j))) fun x => exp (… fun p => x p.1 p.2)) = log (∏ i, KK (w i) (F (i, 0)) (F (i, 1)) (F (i, 2)) / (PM.Z (F (i, 0)) * PM.Z (F (i, 1)) * PM.Z (F (i, 2))))
    simp only [← k, paid, ind_true, one_mul, Real.exp_sum]; /-> ⊢ log (… fun x => ∏ x_1, exp (max 0 (log (w x_1).v - ∑ x_2, log (x x_1 x_2).v))) = log (∏ x, ↑(pro fun i => PM.tilt (F (x, i))) fun x_1 => exp (max 0 (log (w x).v - ∑ i, log (x_1 i).v))) -/ rw [← pro_prod ..]
  --> ⊢ (↑(pro fun x => ν) fun F => ∑ e, log (KK (w e) (F (e, 0)) (F (e, 1)) (F (e, 2)) / (PM.Z (F (e, 0)) * PM.Z (F (e, 1)) * PM.Z (F (e, 2))))) = ∑ e, edgeFE ν (w e)
  rw [← pro_curry ..]; pw (e : univ)
  --> e : E;  he : e ∈ univ
  --> ⊢ (↑(pro fun i => pro fun j => ν) fun x => log (KK (w e) ((fun p => x p.1 p.2) (e, 0)) ((fun p => x p.1 p.2) (e, 1)) ((fun p => x p.1 p.2) (e, 2)) / (PM.Z ((fun p => x p.1 p.2) (e, 0)) * PM.Z ((fun p => x p.1 p.2) (e, 1)) * PM.Z ((fun p => x p.1 p.2) (e, 2))))) = edgeFE ν (w e)
  rw [pro_eval _ e fun F : Fin 3 → Sv => log (KK (w e) (F 0) (F 1) (F 2) / ((F 0).Z * (F 1).Z * (F 2).Z)), pro_three ..]; /-> ⊢ (↑ν fun a => ↑ν fun b => ↑ν fun c => log (KK (w e) (![a, b, c] 0) (![a, b, c] 1) (![a, b, c] 2) / (PM.Z (![a, b, c] 0) * PM.Z (![a, b, c] 1) * PM.Z (![a, b, c] 2)))) = edgeFE ν (w e) -/ rfl

theorem annealed_single (w : E → Pt) (σ : _ → Option V) (v : V) (s : E × Fin 3 → Prop) (a : E × Fin 3) :
    pro (fun _ => ν) (fun F => ν fun G => log (pro (fun a => (F a).tilt) fun x => G.tilt fun t =>
      exp (max (opt (paid w (fun a => s a ∧ σ a ≠ v) x) (thin σ v ⊥)) (opt (paid w (fun a => s a ∧ σ a ≠ v) x) (thin σ v (· = a)) - log t.v)))) ≤
    annealed ν fun x => opt (paid w s x) (thin σ v (· = a)) := by
  have l := opt_paid_mono w (s := fun a => s a ∧ σ a ≠ v) (s' := s) (σ := thin σ v ⊥) (σ' := thin σ v (· = a)) (by simp +contextual [thin])
  --> l : ∀ (x : E × Fin 3 → Pt), opt (paid w (fun a => s a ∧ σ a ≠ some v) x) (thin σ v ⊥) ≤ opt (paid w s x) (thin σ v fun x => decide (x = a))
  unfold annealed
  --> ⊢ … ≤ ↑(pro fun x => ν) fun F => log (↑(pro fun a => PM.tilt (F a)) fun x => exp ((fun x => …) x))
  by_cases h : σ a = v
  swap
  --> h : ¬σ a = some v
  · pw F G; refine Real.log_le_log (by nice) ?_; pw x t
    --> F : E × Fin 3 → Sv;  G : Sv;  x : E × Fin 3 → Pt;  t : Pt
    --> ⊢ exp (max (opt (paid w (fun a => s a ∧ σ a ≠ some v) x) (thin σ v ⊥)) (opt (paid w (fun a => s a ∧ σ a ≠ some v) x) (thin σ v fun x => decide (x = a)) - log t.v)) ≤ exp ((fun x => opt (paid w s x) (thin σ v fun x => decide (x = a))) x)
    rw [show thin σ v (· = a) = thin σ v ⊥ by ext1 b; simp [thin]; grind] at l ⊢
    --> l : ∀ (x : E × Fin 3 → Pt), … ≤ opt (paid w s x) (thin σ v ⊥)
    --> ⊢ exp (max … (opt … (thin σ v ⊥) - log t.v)) ≤ exp ((fun x => opt (paid w s x) (thin σ v ⊥)) x)
    rw [Real.exp_le_exp]; /-> ⊢ max (opt (paid w (fun a => s a ∧ σ a ≠ some v) x) (thin σ v ⊥)) (opt (paid w (fun a => s a ∧ σ a ≠ some v) x) (thin σ v ⊥) - log t.v) ≤ (fun x => opt (paid w s x) (thin σ v ⊥)) x -/ nice
  --> h : σ a = some v
  refine le_of_le_of_eq ?_ (pro_resample _ a _).symm
  --> ⊢ … ≤ ↑(pro fun x => ν) fun x => ↑ν fun t => log (↑(pro fun a_1 => PM.tilt (update x a t a_1)) …)
  pw F G; refine Real.log_le_log (by nice) ?_
  --> F : E × Fin 3 → Sv;  G : Sv  ⊢ … ≤ ↑(pro fun a_1 => PM.tilt (update F a G a_1)) …
  simp only [apply_update fun _ => PM.tilt]; rw [pro_update ..]
  --> ⊢ … ≤ ↑(pro fun k => PM.tilt (F k)) fun x => ↑(PM.tilt G) fun t => exp (opt (paid w s (update x a t)) (thin σ v fun x => decide (x = a)))
  pw x t
  --> x : E × Fin 3 → Pt;  t : Pt
  --> ⊢ exp (max (opt (paid w (fun a => s a ∧ σ a ≠ some v) x) (thin σ v ⊥)) (opt (paid w (fun a => s a ∧ σ a ≠ some v) x) (thin σ v fun x => decide (x = a)) - log t.v)) ≤ exp (opt (paid w s (update x a t)) (thin σ v fun x => decide (x = a)))
  rw [show paid w (fun a => s a ∧ σ a ≠ v) x = paid w (fun a => s a ∧ σ a ≠ v) (update x a t) by
    ext e; unfold paid; congr 1; pw i; /-> e : E;  i : Fin 3;  hi : i ∈ univ  ⊢ ind ((fun a => s a ∧ σ a ≠ some v) (e, i)) * log (x (e, i)).v = ind ((fun a => s a ∧ σ a ≠ some v) (e, i)) * log (update x a t (e, i)).v -/ by_cases k : (e, i) = a <;> simp [k, h]]
  --> ⊢ exp (max (opt (paid w (fun a => s a ∧ σ a ≠ some v) (update x a t)) (thin σ v ⊥)) (opt (paid w (fun a => s a ∧ σ a ≠ some v) (update x a t)) (thin σ v fun x => decide (x = a)) - log t.v)) ≤ …
  refine Real.exp_monotone (max_le (l _) (sub_le_iff_le_add.2 (opt_le fun M k _ => ?_)))
  --> M : Finset E;  k : Ok (thin σ v fun x => decide (x = a)) M
  --> x✝ : ∀ e ∈ M, 0 < paid w (fun a => s a ∧ σ a ≠ some v) (update x a t) e
  --> ⊢ ∑ e ∈ M, paid w (fun a => s a ∧ σ a ≠ some v) (update x a t) e ≤ opt (paid w s (update x a t)) (thin σ v fun x => decide (x = a)) + log t.v
  have : ∑ e ∈ M, ∑ i, ind ((e, i) = a) * log t.v ≤ log t.v :=
    (sum_le_univ_sum_of_nonneg (by nice)).trans_eq (by rw [← Fintype.sum_prod_type']; /-> ⊢ ∑ x, ind ((x.1, x.2) = a) * log t.v = log t.v -/ exact sum_ind_eq' a fun _ => _)
  grw [← le_opt _ k, ← this]
  --> ⊢ … ≤ ∑ e ∈ M, paid w s (update x a t) e + ∑ e ∈ M, ∑ i, ind ((e, i) = a) * log t.v
  pw e
  --> e : E;  he : e ∈ M  ⊢ … ≤ paid w s (update x a t) e + ∑ i, ind ((e, i) = a) * log t.v
  rw [paid, paid, sub_add]; gcongr _ - ?_; pw i
  --> i : Fin 3;  hi : i ∈ univ
  --> ⊢ ind (s (e, i)) * log (update x a t (e, i)).v - ind ((e, i) = a) * log t.v ≤ ind (s (e, i) ∧ σ (e, i) ≠ some v) * log (update x a t (e, i)).v
  have := (k (e, i) he).1
  --> this : thin σ v (fun x => decide (x = a)) (e, i) ≠ none
  by_cases j : (e, i) = a
  --> j : (e, i) = a
  · simpa [j, h] using ind_mul_le (fun _ => le_rfl)
  --> j : ¬(e, i) = a
  · simp [thin, j] at this; /-> this : ¬σ (e, i) = some v ∧ ¬σ (e, i) = none -/ simp [j, this]
end

theorem coins_ge {p δ : ℝ} (p0 : 0 ≤ p) (p1 : p ≤ 1) (l : Fintype.card ι * p ≤ δ) (h : (ι → Bool) → ℝ) (m : ∀ B, 0 ≤ h B) :
    (1 - δ) * p * ∑ a, h (· = a) ≤ coins (fun _ => p) h := by
  have := SM.prob_mix p (.dirac false) (.dirac true)
  --> this : Prob (SM.mix p (SM.dirac false) (SM.dirac true))
  refine le_trans ?_ ((sum_le_univ_sum_of_nonneg (s := univ.image fun a b : ι => decide (b = a)) (by nice)).trans (pro_fibers _ id h).ge)
  --> ⊢ … ≤ ∑ x ∈ image (fun a b => decide (b = a)) univ, (∏ i, ↑(SM.mix ((fun x => p) i) (SM.dirac false) (SM.dirac true)) fun x_1 => ind (id x_1 = x i)) * h x
  rw [sum_image fun a _ b _ e => by simpa using congr($e a)]
  --> ⊢ … ≤ ∑ x, (∏ i, … fun x_1 => ind (id x_1 = (fun b => decide (b = x)) i)) * h fun b => decide (b = x)
  pw a; gcongr ?_ * _
  --> a : ι;  ha : a ∈ univ  ⊢ (1 - δ) * p ≤ ∏ i, … fun x => ind (id x = (fun b => decide (b = a)) i)
  calc _ ≤ ∏ b, (1 + -p) * if b = a then p else 1 := by
        grw [prod_mul_distrib, prod_const, ← one_add_mul_le_pow (by linarith), ← l]; /-> ⊢ (1 - ↑(Fintype.card ι) * p) * p ≤ (1 + ↑(#univ) * -p) * ∏ x, if x = a then p else 1 -/ simp [sub_eq_add_neg]
    _ ≤ _ := by rw [← sub_eq_add_neg]; gcongr with b; by_cases h : b = a <;> simp [h]; /-> m : ∀ (B : ι → Bool), 0 ≤ h✝ B;  b : ι;  a✝ : b ∈ univ;  h : b = a  ⊢ (1 - p) * p ≤ p -/ nlinarith

abbrev plain (n : ℕ) (q : ℝ) : SM (E × Fin 3 → Option (Fin 3 × Fin n)) := wire fun v a => q * ind (a.2 = v.1)

abbrev coupled (L k : ℕ) (q : ℝ) (z : E × Fin 3 → ℤ) : SM (E × Fin 3 → Option ((Fin 3 × Fin L) × Fin k)) :=
  wire fun v a => q * (ind (a.2 = v.1.1) * ind (z a = v.1.2))

theorem sum_ind_le_one {p : K → Prop} (h : ∀ a b, p a → p b → a = b) : ∑ k, ind (p k) ≤ 1 := by
  classical simp [ind_eq, card_le_one]; /-> ⊢ ∀ (a : K), p a → ∀ (b : K), p b → a = b -/ grind

theorem of_filter_ne {α : Type} {o : Option α} {p} (h : o.filter p ≠ none) : ∃ v, o = some v ∧ p v := by simpa using h

theorem coupled_le (w : E → Pt) (z : E × Fin 3 → ℤ) (L k n : ℕ) {δ θ R : ℝ} (L0 : 0 < L) (d : δ ≤ 1) (t0 : 0 ≤ θ) (t1 : θ * L ≤ δ) (R0 : 0 < R)
    (room : δ * (θ * (n + R * (L + 1)) + 1) ≤ 1) (count : k + R ≤ n / L) :
    coupled L k (δ * (1 - δ) * θ * L) z (optL w) ≤ plain n (δ * θ) (optL w) + 3 * n * (Fintype.card E * Lm / R ^ 2) := by
  have t2 := t1.trans d
  --> t2 : θ * ↑L ≤ 1
  have t3 : θ ≤ 1 := (le_mul_of_one_le_right t0 (mod_cast L0)).trans t2
  have s (a) : ∑ j : Fin L, ind (z a = j) ≤ 1 := sum_ind_le_one (by omega)
  have := swap_slots (V := Fin 3 × Fin n) w k (Sum.elim (fun (c : _ × Fin L) a => (1 - δ) * (θ * L * (ind (a.2 = c.1) * ind (z a = c.2)))) fun i a => θ * ind (a.2 = i))
    (by rintro (_ | _) <;> dsimp <;> nice) (by rintro (_ | _) <;> dsimp <;> nice) (fun v => Sum.elim (fun c => ind (v.1 = c.1) * (L : ℝ)⁻¹) 0)
    (by rintro _ (_ | _) <;> dsimp <;> nice) (by simp [Fintype.sum_prod_type_right, L0.ne']) (.inr ·.1) (fun _ => optL w)
    (fun g σ => opt_le_opt id rfl fun e _ n => ⟨e, le_rfl, fun i => by obtain ⟨v, h⟩ := of_filter_ne (n i); simp [h, Option.filter]⟩) δ R 0 (by nice) R0 le_rfl ?m ?_ ?_ ?_
  --> this : ↑(wire fun v a => δ * Sum.elim (fun c a => (1 - δ) * (θ * ↑L * (ind (a.2 = c.1) * ind (z a = ↑↑c.2)))) (fun i a => θ * ind (a.2 = i)) (Sum.inl v.1) a) (optL w) ≤ ↑(wire fun v a => δ * Sum.elim (fun c a => (1 - δ) * (θ * ↑L * (ind (a.2 = c.1) * ind (z a = ↑↑c.2)))) (fun i a => θ * ind (a.2 = i)) (Sum.inr v.1) a) (optL w) + ↑(Fintype.card (Fin 3 × Fin n)) * (0 + ↑(Fintype.card E) * Lm / R ^ 2)
  · simpa [mul_assoc, coupled, plain] using this
  --> ⊢ ∀ (v : Fin 3 × Fin n) (a : E × Fin 3), ∑ k, Sum.elim (fun c => ind (v.1 = c.1) * (↑L)⁻¹) 0 k * Sum.elim (fun c a => (1 - δ) * (θ * ↑L * (ind (a.2 = c.1) * ind (z a = ↑↑c.2)))) (fun i a => θ * ind (a.2 = i)) k a ≤ Sum.elim (fun c a => (1 - δ) * (θ * ↑L * (ind (a.2 = c.1) * ind (z a = ↑↑c.2)))) (fun i a => θ * ind (a.2 = i)) (Sum.inr v.1) a
  all_goals simp only [Fintype.sum_sum_type, Fintype.sum_prod_type_right, Sum.elim_inl, Sum.elim_inr, mul_assoc (ind _), sum_ind_eq, Pi.zero_apply, zero_mul, sum_const_zero, add_zero]
  --> ⊢ ∀ (v : Fin 3 × Fin n) (a : E × Fin 3), ∑ x, (↑L)⁻¹ * ((1 - δ) * (θ * ↑L * (ind (a.2 = v.1) * ind (z a = ↑↑x)))) ≤ θ * ind (a.2 = v.1)
  · intro v a; simp only [← mul_sum]; grw [s, sub_le_self 1 (b := δ) (by nice)]; apply le_of_eq; /-> v : Fin 3 × Fin n;  a : E × Fin 3  ⊢ (↑L)⁻¹ * (1 * (θ * ↑L * (ind (a.2 = v.1) * 1))) = θ * ind (a.2 = v.1) -/ field_simp
  --> ⊢ ∀ (a : E × Fin 3), δ * (∑ x, ∑ x, θ * ind (a.2 = x) + R * (∑ x, ∑ x_1, (1 - δ) * (θ * ↑L * (ind (a.2 = x_1) * ind (z a = ↑↑x))) + ∑ x, θ * ind (a.2 = x)) + 1) ≤ 1
  · intro a; simp only [← mul_sum, sum_ind_eq, sum_ind_eq₁]; grw [s, sub_le_self 1 (b := δ) (by nice)]; simp; /-> a : E × Fin 3  ⊢ δ * (θ * ↑n + R * (θ * ↑L + θ) + 1) ≤ 1 -/ linear_combination room
  --> ⊢ ∀ (k_1 : Fin 3 × Fin L), ↑k + R ≤ ∑ x, ∑ x, ind (x = k_1.1) * (↑L)⁻¹
  · simp; /-> ⊢ ∀ (b : Fin L), ↑k + R ≤ ↑n * (↑L)⁻¹ -/ exact fun _ => count
  --> ⊢ ∀ (g : Fin 3 × Fin n → Fin 3 × Fin L ⊕ Fin 3) (v : Fin 3 × Fin n) (σ : E × Fin 3 → Option (Fin 3 × Fin n)), g v = Sum.inr v.1 → (∑ x, (↑L)⁻¹ * ↑(coins fun a => (1 - δ) * (θ * ↑L * (ind (a.2 = v.1) * ind (z a = ↑↑x)))) fun B => optL w (thin σ v B)) ≤ ↑(coins fun a => θ * ind (a.2 = v.1)) fun B => optL w (thin σ v B)
  refine fun g v σ _ => (opt_maxi _ σ v).concave _ _ _ (by simp [L0.ne']) (fun a => ?_) (fun _ _ => by grw [ind.le, ind.le]; simpa) (by nice) d
  --> g : Fin 3 × Fin n → Fin 3 × Fin L ⊕ Fin 3;  v : Fin 3 × Fin n;  σ : E × Fin 3 → Option (Fin 3 × Fin n)
  --> x✝ : g v = Sum.inr v.1;  a : E × Fin 3
  --> ⊢ ∑ k, (↑L)⁻¹ * (θ * ↑L * (ind (a.2 = v.1) * ind (z a = ↑↑k))) ≤ θ * ind (a.2 = v.1)
  simp only [← mul_sum]; grw [s]; apply le_of_eq; /-> ⊢ (↑L)⁻¹ * (θ * ↑L * (ind (a.2 = v.1) * 1)) = θ * ind (a.2 = v.1) -/ field_simp

theorem vertFE.nn (μ : SM Sv) [Pos μ] : 0 ≤ vertFE μ := by
  simpa using tangent₀ (ι := Empty) μ (.dirac ()) (fun _ _ => 1) (θ := 0) le_rfl nofun nofun (by simp)

theorem plain_le (μ : SM Sv) [Pos μ] (w : E → Pt) (n N : ℕ) {δ θ ε R : ℝ} (d : δ ≤ 1) (t0 : 0 ≤ θ) (t1 : θ ≤ δ) (R0 : 0 < R) (e0 : 0 ≤ ε) (e1 : 3 * ε ≤ 1)
    (small : Fintype.card E * 3 * (ε * θ) ≤ δ) (room : δ * (θ * (N * ε + 2 * R) + 1) ≤ 1) (count : n + R ≤ N * ε) :
    plain n (δ * ((1 - δ) * ((1 - δ) * θ))) (optL w) ≤ ∑ e, edgeFE (Tv μ).sm (w e) + N * (3 * ε * vertFE μ + Fintype.card E * Lm / R ^ 2) := by
  have t2 := t1.trans d
  --> t2 : θ ≤ 1
  have e2 : ε ≤ 1 := by linarith
  have small : Fintype.card (E × Fin 3) * (ε * θ) ≤ δ := by simpa
  let ν := (Tv μ).sm
  let A (s) (σ : _ → Option (Fin N)) := annealed ν fun x => opt (paid w s x) σ
  have mono {s s' σ σ'} (h : ∀ a, σ a ≠ none → σ' a = σ a ∧ (s' a → s a)) : A s σ ≤ A s' σ' := annealed_mono ν (opt_paid_mono w h)
  have := swap_slots (V := Fin N) w n (Sum.elim (fun i a => (1 - δ) * ((1 - δ) * (θ * ind (a.2 = i)))) fun (b : Bool) _ => if b then ε * θ else 0)
    (by rintro (_ | _) <;> dsimp <;> nice) (by rintro (_ | _) <;> dsimp <;> nice) (fun _ => Sum.elim (fun _ => ε) fun b => if b then 0 else 1 - 3 * ε)
    (by rintro _ (_ | _) <;> dsimp <;> nice) (by simp) (fun _ => .inr true) (fun g σ => A (fun a => (σ a).map g = some (.inr true)) σ)
    (fun g σ => ?_) δ R (3 * ε * vertFE μ) (by nice) R0 (by nice) (fun _ a => ?_) (fun a => ?_) (by simpa) fun g v σ _ => ?_
  · have p : Prob (pick fun _ : Fin N => δ * (ε * θ)) := prob_pick (by have := t0.trans t1; grw [← R0.le] at room; simp; /-> room : δ * (θ * (↑N * ε + 2 * 0) + 1) ≤ 1;  this : 0 ≤ δ  ⊢ ↑N * (δ * (ε * θ)) ≤ 1 -/ linear_combination room + t0 + t1)
    --> p : Prob (pick fun x => δ * (ε * θ))
    simp only [Sum.elim_inl, Sum.elim_inr, if_true, Fintype.card_fin] at this
    --> this : ↑(wire fun v a => δ * ((1 - δ) * ((1 - δ) * (θ * ind (a.2 = v.1))))) (optL w) ≤ (↑(wire fun v a => δ * (ε * θ)) fun σ => A (fun a => Option.map (fun x => Sum.inr true) (σ a) = some (Sum.inr true)) σ) + ↑N * (3 * ε * vertFE μ + ↑(Fintype.card E) * Lm / R ^ 2)
    exact le_trans (by simp [plain, mul_assoc]) (this.trans (add_le_add_left (SM.E.le fun σ => (mono fun _ _ => ⟨rfl, by simp_all [Option.ne_none_iff_exists']⟩).trans (annealed_le ν w σ)) _))
  --> g : Fin N → Fin 3 ⊕ Bool;  σ : E × Fin 3 → Option (Fin N)
  --> ⊢ (optL w fun a => Option.filter (fun v => (g v).isLeft) (σ a)) ≤ A (fun a => Option.map g (σ a) = some (Sum.inr true)) σ
  · refine le_trans (by simp [annealed]) (annealed_mono ν (h := fun _ => optL w fun a => (σ a).filter fun v => (g v).isLeft) fun x => ?_)
    --> x : E × Fin 3 → Pt  ⊢ … ≤ opt (paid w … x) σ
    refine opt_le_opt id rfl fun e _ n => ⟨e, ?_, fun i => by obtain ⟨v, h⟩ := of_filter_ne (n i); /-> count : ↑n✝ + R ≤ ↑N * ε;  e : E;  x✝ : 0 < log (w e).v;  n : ∀ (i : Fin 3), Option.filter (fun v => (g v).isLeft) (σ (e, i)) ≠ none;  i : Fin 3;  v : Fin N;  h : σ (e, i) = some v ∧ (g v).isLeft = true  ⊢ id (σ (e, i)) = Option.filter (fun v => (g v).isLeft) (σ (e, i)) -/ simp [h, Option.filter]⟩
    --> count : ↑n✝ + R ≤ ↑N * ε;  e : E;  x✝ : 0 < log (w e).v
    --> n : ∀ (i : Fin 3), Option.filter (fun v => (g v).isLeft) (σ (e, i)) ≠ none
    --> ⊢ log (w e).v ≤ paid w (fun a => Option.map g (σ a) = some (Sum.inr true)) x e
    rw [paid, sum_eq_zero fun i _ => by obtain ⟨v, h, k⟩ := of_filter_ne (n i); simp [h, (Sum.isLeft_iff.1 k).choose_spec ▸ Sum.inl_ne_inr], sub_zero]
  --> x✝ : Fin N;  a : E × Fin 3
  --> ⊢ ∑ k, Sum.elim (fun x => ε) (fun b => if b = true then 0 else 1 - 3 * ε) k * Sum.elim (fun i a => (1 - δ) * ((1 - δ) * (θ * ind (a.2 = i)))) (fun b x => if b = true then ε * θ else 0) k a ≤ Sum.elim (fun i a => (1 - δ) * ((1 - δ) * (θ * ind (a.2 = i)))) (fun b x => if b = true then ε * θ else 0) (Sum.inr true) a
  · simp [← mul_sum]; gcongr ε * ?_; /-> ⊢ (1 - δ) * ((1 - δ) * θ) ≤ θ -/ nice
  --> a : E × Fin 3
  --> ⊢ δ * (∑ v, Sum.elim (fun i a => (1 - δ) * ((1 - δ) * (θ * ind (a.2 = i)))) (fun b x => if b = true then ε * θ else 0) (Sum.inr true) a + R * ∑ k, Sum.elim (fun i a => (1 - δ) * ((1 - δ) * (θ * ind (a.2 = i)))) (fun b x => if b = true then ε * θ else 0) k a + 1) ≤ 1
  · have d0 := t0.trans t1
    --> d0 : 0 ≤ δ
    simp [← mul_sum]; grw [show (1 - δ) * ((1 - δ) * θ) ≤ θ by nice]; /-> ⊢ δ * (↑N * (ε * θ) + R * (θ + ε * θ) + 1) ≤ 1 -/ linear_combination room + δ * R * θ * e2
  --> g : Fin N → Fin 3 ⊕ Bool;  v : Fin N;  σ : E × Fin 3 → Option (Fin N);  x✝ : g v = Sum.inr true
  --> ⊢ (long)
  let s (a) := (σ a).map g = some (.inr true)
  let a (B) := A (fun a => s a ∧ σ a ≠ v) (thin σ v B)
  have h1 (k B) (h : k ≠ .inr true) : A (fun a => (thin σ v B a).map (update g v k) = some (.inr true)) (thin σ v B) ≤ a B :=
    mono fun a => by simp only [s, thin]; /-> k : Fin 3 ⊕ Bool;  B : E × Fin 3 → Bool;  h : k ≠ Sum.inr true;  a : E × Fin 3  ⊢ (if σ a = some v ∧ B a = false then none else σ a) ≠ none → True ∧ (Option.map g (σ a) = some (Sum.inr true) ∧ σ a ≠ some v → Option.map (update g v k) (if σ a = some v ∧ B a = false then none else σ a) = some (Sum.inr true)) -/ cases σ a <;> grind
  have h2 (B) : A s (thin σ v B) ≤ A (fun a => (thin σ v B a).map g = some (.inr true)) (thin σ v B) :=
    mono fun a => by simp only [s, thin]; /-> h1 : ∀ (k : Fin 3 ⊕ Bool) (B : E × Fin 3 → Bool), k ≠ Sum.inr true → … ≤ a✝ B;  B : E × Fin 3 → Bool;  a : E × Fin 3  ⊢ (if σ a = some v ∧ B a = false then none else σ a) ≠ none → True ∧ (Option.map g (if σ a = some v ∧ B a = false then none else σ a) = some (Sum.inr true) → Option.map g (σ a) = some (Sum.inr true)) -/ grind
  have h3 (i) : coins (fun a => (1 - δ) * ((1 - δ) * (θ * ind (a.2 = i)))) a ≤
      a ⊥ + vertFE μ + ∑ b, (1 - δ) * (θ * ind (b.2 = i)) * (A s (thin σ v (· = b)) - a ⊥) := by
    dsimp only [a, A]; grw [← annealed_single ν w σ v s]
    unfold annealed; pw (F : pro fun _ => ν)
    --> F : E × Fin 3 → Sv  ⊢ (long)
    linear_combination tangent μ (pro fun a => (F a).tilt) (fun B x => opt (paid w (fun a => s a ∧ σ a ≠ v) x) (thin σ v B))
      (θ := fun a => (1 - δ) * (θ * ind (a.2 = i))) d (by nice) (fun _ => by grw [sub_le_self 1 (b := δ) (by nice), ind.le]; /-> x✝ : E × Fin 3  ⊢ 1 * (θ * 1) ≤ δ -/ simpa)
      (fun _ => opt_maxi _ σ v) fun B x => opt_thin_le _ σ v (fun e => HSub.hSub.le (Pt.log_le _) (by nice)) B
  have h4 := coins_ge (by nice) (by nice) small (fun B => A s (thin σ v B) - a ⊥) fun B => sub_nonneg.2 (mono (by simp +contextual [thin]))
  --> h4 : (1 - δ) * (ε * θ) * ∑ a_1, (A s (thin σ v fun x => decide (x = a_1)) - a ⊥) ≤ ↑(coins fun x => ε * θ) fun B => A s (thin σ v B) - a ⊥
  --> ⊢ (long)
  have := SM.prob_mix (ε * θ) (.dirac false) (.dirac true)
  --> this : Prob (SM.mix (ε * θ) (SM.dirac false) (SM.dirac true))  ⊢ (long)
  have := SM.prob_mix 0 (.dirac false) (.dirac true)
  --> this : Prob (SM.mix 0 (SM.dirac false) (SM.dirac true))  ⊢ (long)
  have h5 : a ⊥ = coins (fun _ => 0) a := pro_unique _ (.dirac ⊥) a (by simp)
  --> h5 : a ⊥ = ↑(coins fun x => 0) a  ⊢ (long)
  rw [SM.e_sub, SM.e_const] at h4
  --> h4 : … ≤ (↑(coins fun x => ε * θ) fun B => A s (thin σ v B)) - a ⊥  ⊢ (long)
  simp only [Fintype.sum_sum_type, Fintype.sum_bool, Sum.elim_inl, Sum.elim_inr, if_true, Bool.false_eq_true, if_false]
  grw [← h2, h1 (.inl _) _ (by simp), h1 (.inr false) _ (by simp), h3, ← h5, ← mul_sum, sum_add_distrib, sum_comm]
  --> ⊢ ε * (∑ x, (a ⊥ + vertFE μ) + ∑ y, ∑ x, (1 - δ) * (θ * ind (y.2 = x)) * (A s (thin σ v fun x => decide (x = y)) - a ⊥)) + ((0 * ↑(coins fun x => ε * θ) fun B => A (fun a => Option.map (update g v (Sum.inr true)) (thin σ v B a) = some (Sum.inr true)) (thin σ v B)) + (1 - 3 * ε) * a ⊥) ≤ (↑(coins fun x => ε * θ) fun B => A s (thin σ v B)) + 3 * ε * vertFE μ
  simp only [← sum_mul, ← mul_sum, sum_ind_eq₁, sum_const, card_univ, Fintype.card_fin]
  --> ⊢ ε * (3 • (a ⊥ + vertFE μ) + (1 - δ) * (θ * 1) * ∑ i, (A s (thin σ v fun x => decide (x = i)) - a ⊥)) + … ≤ …
  linear_combination h4

end

section -- Count
/-! Counting the ways to attach legs to vertices. -/
open Function
variable {K B V ι : Type} [DecidableEq K] [DecidableEq B] [Fintype V] [DecidableEq V] [Fintype ι] [DecidableEq ι]

def mfact (s : Multiset K) : ℝ := ∏ k ∈ s.toFinset, ((s.count k).factorial : ℝ)
@[simp] theorem mfact_zero : mfact (0 : Multiset K) = 1 := rfl
theorem mfact_cons (a : K) (s) : mfact (a ::ₘ s) = (s.count a + 1) * mfact s := by
  rw [mfact, mfact, ← prod_insert_of_eq_one_if_notMem (a := a) (s := s.toFinset) (by simp +contextual), Multiset.toFinset_cons,
    ← mul_prod_erase _ _ (mem_insert_self ..), ← mul_prod_erase _ _ (mem_insert_self ..), ← mul_assoc]
  --> ⊢ ↑(Multiset.count a (a ::ₘ s)).factorial * ∏ x ∈ (insert a s.toFinset).erase a, ↑(Multiset.count x (a ::ₘ s)).factorial = (↑(Multiset.count a s) + 1) * ↑(Multiset.count a s).factorial * ∏ x ∈ (insert a s.toFinset).erase a, ↑(Multiset.count x s).factorial
  congr! 1
  --> ⊢ ↑(Multiset.count a (a ::ₘ s)).factorial = (↑(Multiset.count a s) + 1) * ↑(Multiset.count a s).factorial
  · simp [Nat.factorial_succ]
  --> ⊢ ∏ x ∈ (insert a s.toFinset).erase a, ↑(Multiset.count x (a ::ₘ s)).factorial = ∏ x ∈ (insert a s.toFinset).erase a, ↑(Multiset.count x s).factorial
  · exact prod_congr rfl (by simp +contextual)

theorem mfact_map {f : B → K} (h : Injective f) (s : Multiset B) : mfact (s.map f) = mfact s := by
  induction s using Multiset.induction <;> simp [mfact_cons, Multiset.count_map_eq_count', *]

theorem le_mfact (s : Multiset K) (x : K → ℝ) (p : ∀ k, 0 ≤ x k := by nice) : (s.map x).prod ≤ mfact s * exp (∑ k ∈ s.toFinset, x k) := by
  rw [prod_multiset_map_count, Real.exp_sum, mfact, ← prod_mul_distrib]; gcongr with k
  --> k : K;  a✝ : k ∈ s.toFinset  ⊢ x k ^ Multiset.count k s ≤ ↑(Multiset.count k s).factorial * exp (x k)
  exact (div_le_iff₀' (by nice)).1 (Real.pow_div_factorial_le_exp _ (p k) _)

theorem count_le (κ : ι → K) (r : V → K → ℝ) {δ : ℝ} (d : 0 < δ) (r0 : ∀ v k, 0 ≤ r v k) (r1 : ∀ k, δ ≤ 1 - ∑ v, r v k) (s : Finset ι)
    (t : V → Multiset K) (l : ∑ v, t v ≤ s.1.map κ) : δ ^ #s * mfact (∑ v, t v) * ∏ v, ((t v).map (r v · / δ)).prod / mfact (t v) ≤
      wire (fun v a => r v (κ a)) fun σ => ind (∀ v, (s.1.filter (σ · = some v)).map κ = t v) := by
  have p (k) : Prob (pick (r · k)) := prob_pick (by linear_combination r1 k + d)
  induction s using cons_induction generalizing t with
  --> l : ∑ v, t v ≤ Multiset.map κ ∅.val
  --> ⊢ δ ^ #∅ * mfact (∑ v, t v) * … ≤ ↑(wire fun v a => r v (κ a)) fun σ => ind (∀ (v : V), Multiset.map κ (Multiset.filter (fun x => σ x = some v) ∅.val) = t v)
  | empty => simp at l; /-> l : ∀ (i : V), t i = 0 -/ simp [l]
  | cons a s n ih =>
  --> a : ι;  n : a ∉ s
  --> ih : ∀ (t : V → Multiset K), ∑ v, t v ≤ Multiset.map κ s.val → δ ^ #s * mfact (∑ v, t v) * ∏ v, (Multiset.map (fun x => r v x / δ) (t v)).prod / mfact (t v) ≤ ↑(wire fun v a => r v (κ a)) fun σ => ind (∀ (v : V), Multiset.map κ (Multiset.filter (fun x => σ x = some v) s.val) = t v)
  --> l : ∑ v, t v ≤ Multiset.map κ (cons a s n).val
  --> ⊢ δ ^ #(cons a s n) * mfact (∑ v, t v) * … ≤ ↑(wire fun v a => r v (κ a)) fun σ => ind (∀ (v : V), Multiset.map κ (Multiset.filter (fun x => σ x = some v) (cons a s n).val) = t v)
  have e (σ : ι → Option V) (o v) : s.1.filter (update σ a o · = v) = s.1.filter (σ · = v) :=
    Multiset.filter_congr fun b m => by rw [update_of_ne (ne_of_mem_of_not_mem m n)]
  rw [pro_resample _ a _, SM.swap .., pick, SM.fin_apply, Fintype.sum_option]
  simp only [cons_val, Multiset.filter_cons, e, update_self, Option.elim, Multiset.map_cons] at l ⊢
  --> l : ∑ v, t v ≤ κ a ::ₘ Multiset.map κ s.val
  --> ⊢ … ≤ ((1 - ∑ x, r x (κ a)) * ↑(pro fun a => pick fun x => r x (κ a)) fun x => ind (∀ (v : V), Multiset.map κ ((if none = some v then {a} else 0) + Multiset.filter (fun x_1 => x x_1 = some v) s.val) = t v)) + ∑ i, r i (κ a) * ↑(pro fun a => pick fun x => r x (κ a)) fun x => ind (∀ (v : V), Multiset.map κ ((if some i = some v then {a} else 0) + Multiset.filter (fun x_1 => x x_1 = some v) s.val) = t v)
  by_cases m : κ a ∈ ∑ v, t v
  swap
  --> m : κ a ∉ ∑ v, t v
  · refine le_add_of_le_of_nonneg (le_trans ?_ ((mul_le_mul (r1 (κ a)) (ih t ((Multiset.le_cons_of_notMem m).1 l)) (by nice) (by nice)).trans_eq (by simp))) (by nice)
    --> ⊢ … ≤ δ * (δ ^ #s * mfact (∑ v, t v) * ∏ v, (Multiset.map (fun x => r v x / δ) (t v)).prod / mfact (t v))
    rw [card_cons]; apply le_of_eq; /-> ⊢ δ ^ (#s + 1) * mfact (∑ v, t v) * … = … -/ ring
  --> m : κ a ∈ ∑ v, t v
  refine le_add_of_nonneg_of_le (by nice) (le_of_mul_le_mul_left ?_ (Nat.cast.pos (Multiset.count_pos.2 m)))
  --> ⊢ ↑(Multiset.count (κ a) (∑ v, t v)) * (… * …) ≤ ↑(Multiset.count (κ a) (∑ v, t v)) * …
  nth_rw 1 [Multiset.count_sum', Nat.cast_sum]
  --> ⊢ (∑ x, ↑(Multiset.count (κ a) (t x))) * … ≤ …
  pw v
  --> v : V;  hv : v ∈ univ
  --> ⊢ ↑(Multiset.count (κ a) (t v)) * … ≤ ↑(Multiset.count (κ a) (∑ v, t v)) * (r v (κ a) * … fun x => ind (∀ (v_1 : V), Multiset.map κ ((if some v = some v_1 then {a} else 0) + Multiset.filter (fun x_1 => x x_1 = some v_1) s.val) = t v_1))
  by_cases m : κ a ∈ t v
  swap
  --> m : κ a ∉ t v
  · rw [Multiset.count_eq_zero_of_notMem m, Nat.cast_zero, zero_mul]; /-> ⊢ 0 ≤ ↑(Multiset.count (κ a) (∑ v, t v)) * (r v (κ a) * ↑(pro fun a => pick fun x => r x (κ a)) fun x => ind (∀ (v_1 : V), Multiset.map κ ((if some v = some v_1 then {a} else 0) + Multiset.filter (fun x_1 => x x_1 = some v_1) s.val) = t v_1)) -/ nice
  --> m : κ a ∈ t v
  obtain ⟨u, hu⟩ := Multiset.exists_cons_of_mem m
  --> u : Multiset K;  hu : t v = κ a ::ₘ u
  have k : ∑ v, t v = κ a ::ₘ ∑ x, update t v u x := by simp [sum_update_of_mem, Fintype.sum_eq_add_sum_compl v t, hu, compl_eq_univ_sdiff]
  rw [k, Multiset.cons_le_cons_iff] at l
  --> l : ∑ x, update t v u x ≤ Multiset.map κ s.val
  refine le_trans ?_ (mul_le_mul_of_nonneg_left (mul_le_mul_of_nonneg_left ((ih _ l).trans (SM.mono _ fun σ => ind_mono fun h x => ?_)) (by nice)) (by nice))
  --> ⊢ … ≤ ↑(Multiset.count (κ a) (∑ v, t v)) * (r v (κ a) * (δ ^ #s * mfact (∑ v_1, update t v u v_1) * ∏ v_1, (Multiset.map (fun x => r v_1 x / δ) (update t v u v_1)).prod / mfact (update t v u v_1)))
  · simp only [k, card_cons, apply_update fun v (s : Multiset K) => (s.map (r v · / δ)).prod / mfact s, prod_update_of_mem (mem_univ v)]
    --> ⊢ ↑(Multiset.count (κ a) (t v)) * (δ ^ (#s + 1) * mfact (κ a ::ₘ ∑ x, update t v u x) * …) ≤ ↑(Multiset.count (κ a) (κ a ::ₘ ∑ x, update t v u x)) * (r v (κ a) * (… * ((Multiset.map (fun x => r v x / δ) u).prod / mfact u * ∏ v ∈ univ \ {v}, (Multiset.map (fun x => r v x / δ) (t v)).prod / mfact (t v))))
    rw [Fintype.prod_eq_mul_prod_compl v]
    --> ⊢ ↑(Multiset.count (κ a) (t v)) * (… * (… * ∏ i ∈ {v}ᶜ, (Multiset.map (fun x => r i x / δ) (t i)).prod / mfact (t i))) ≤ …
    simp [hu, mfact_cons, compl_eq_univ_sdiff, pow_succ, field]
  --> σ : ι → Option V
  --> h : ∀ (v_1 : V), Multiset.map κ (Multiset.filter (fun x => σ x = some v_1) s.val) = update t v u v_1
  --> x : V
  --> ⊢ Multiset.map κ ((if some v = some x then {a} else 0) + Multiset.filter (fun x_1 => σ x_1 = some x) s.val) = t x
  · obtain rfl | n := eq_or_ne v x
    --> ⊢ Multiset.map κ ((if some v = some v then {a} else 0) + Multiset.filter (fun x => σ x = some v) s.val) = t v
    · simp [h, hu]
    --> n : v ≠ x
    · simp [h, n, n.symm]

variable [Fintype B] [MeasurableSpace B] [MeasurableSingletonClass B]

theorem pmf_le (θ : SM B) [Pos θ] (s : Multiset B) :
    poi θ (fun l => ind (l = s)) ≤ exp (-θ fun _ => 1) * (s.map fun b => θ fun x => ind (x = b)).prod / mfact s := by
  rw [mul_div_assoc, Real.exp_neg, le_inv_mul_iff₀ (by nice)]
  --> ⊢ (exp (↑θ fun x => 1) * ↑(poi θ) fun l => ind (↑l = s)) ≤ … / mfact s
  refine hasSum_le (fun n => ?_) (poi_hasSum θ (f := fun l => ind (l = s))) (hasSum_ite_eq s.card _)
  --> n : ℕ  ⊢ (↑(iid θ n) fun l => ind (↑l = s)) / ↑n.factorial ≤ if n = s.card then … else 0
  rw [div_le_iff₀ (by nice)]
  --> ⊢ (↑(iid θ n) fun l => ind (↑l = s)) ≤ (if n = s.card then … else 0) * ↑n.factorial
  induction n generalizing s with
  --> ⊢ (↑(iid θ 0) fun l => ind (↑l = s)) ≤ (if 0 = s.card then … else 0) * ↑(Nat.factorial 0)
  | zero => obtain rfl | n := eq_or_ne 0 s; simp; simp [n]; /-> n : 0 ≠ s  ⊢ 0 ≤ if 0 = s.card then (Multiset.map (fun b => ↑θ fun x => ind (x = b)) s).prod / mfact s else 0 -/ nice
  | succ n ih =>
  --> ih : ∀ (s : Multiset B), (↑(iid θ n) fun l => ind (↑l = s)) ≤ (if n = s.card then (Multiset.map (fun b => ↑θ fun x => ind (x = b)) s).prod / mfact s else 0) * ↑n.factorial
  --> ⊢ (↑(iid θ (n + 1)) fun l => ind (↑l = s)) ≤ (if n + 1 = s.card then … else 0) * ↑(n + 1).factorial
  rw [iid_succ .., θ.fibers (·) fun b _ => iid θ n fun l => ind (↑(b :: l) = s)]
  --> ⊢ (∑ y, ↑θ fun x => ind (x = y) * ↑(iid θ n) fun l => ind (↑(y :: l) = s)) ≤ …
  trans ∑ b, s.count b * ((if n + 1 = s.card then (s.map fun b => θ fun x => ind (x = b)).prod / mfact s else 0) * n.factorial)
  --> ⊢ … ≤ ∑ b, ↑(Multiset.count b s) * (… * ↑n.factorial)
  · pw b
    --> b : B;  hb : b ∈ univ  ⊢ (↑θ fun x => ind (x = b) * ↑(iid θ n) fun l => ind (↑(b :: l) = s)) ≤ …
    by_cases m : b ∈ s
    --> m : b ∈ s
    · obtain ⟨s, rfl⟩ := Multiset.exists_cons_of_mem m
      --> m : b ∈ b ::ₘ s
      --> ⊢ (↑θ fun x => ind (x = b) * ↑(iid θ n) fun l => ind (↑(b :: l) = b ::ₘ s)) ≤ ↑(Multiset.count b (b ::ₘ s)) * ((if n + 1 = (b ::ₘ s).card then (Multiset.map (fun b => ↑θ fun x => ind (x = b)) (b ::ₘ s)).prod / mfact (b ::ₘ s) else 0) * ↑n.factorial)
      simp only [← Multiset.cons_coe, Multiset.cons_inj_right, SM.e_mulc]; grw [ih]
      --> ⊢ (↑θ fun x => ind (x = b)) * ((if n = s.card then (Multiset.map (fun b => ↑θ fun x => ind (x = b)) s).prod / mfact s else 0) * ↑n.factorial) ≤ …
      by_cases h : n = s.card <;> simp [h, mfact_cons, field]
    --> m : b ∉ s
    · simp [m, show ∀ l, ↑(b :: l) ≠ s by rintro l rfl; /-> l : List B;  m : b ∉ ↑(b :: l)  ⊢ False -/ simp at m]
  --> ⊢ ∑ b, ↑(Multiset.count b s) * (… * ↑n.factorial) ≤ (if n + 1 = s.card then (Multiset.map (fun b => ↑θ fun x => ind (x = b)) s).prod / mfact s else 0) * ↑(n + 1).factorial
  rw [← sum_mul, ← Nat.cast_sum, Multiset.sum_count_eq_card (by simp)]
  --> ⊢ ↑s.card * … ≤ …
  split_ifs with h
  --> h : n + 1 = s.card  ⊢ ↑s.card * (… * ↑n.factorial) ≤ … * ↑(n + 1).factorial
  · simp [← h, Nat.factorial_succ, field]
  --> h : ¬n + 1 = s.card  ⊢ ↑s.card * (0 * ↑n.factorial) ≤ 0 * ↑(n + 1).factorial
  · simp

theorem match_le (κ : ι → K) (r : V → K → ℝ) {δ c : ℝ} (d : 0 < δ) (r0 : ∀ v k, 0 ≤ r v k) (r1 : ∀ k, δ ≤ 1 - ∑ v, r v k) (c0 : 0 ≤ c)
    (θ : V → SM B) [∀ v, Pos (θ v)] (pr : K → B) (kd : V → Multiset B → B → K) (sec : ∀ v s b, pr (kd v s b) = b)
    (F : (ι → Option V) → ℝ) (F0 : ∀ σ, 0 ≤ F σ) (G : (V → Multiset B) → Prop) (l : ∀ s, G s → ∑ v, (s v).map (kd v (s v)) ≤ univ.1.map κ)
    (h : ∀ s σ, G s → (∀ v, (univ.1.filter (σ · = some v)).map κ = (s v).map (kd v (s v))) →
      c * ∏ v, exp (-θ v fun _ => 1) * ((s v).map fun b => θ v fun x => ind (x = b)).prod ≤
        F σ * (δ ^ Fintype.card ι * mfact (∑ v, (s v).map (kd v (s v))) * ∏ v, ((s v).map fun b => r v (kd v (s v) b) / δ).prod))
    (r2 : ∀ v s b, 0 < r v (kd v s b)) : c * pro (fun v => poi (θ v)) (fun l => ind (G (l ·))) ≤ wire (fun v a => r v (κ a)) F := by
  classical
  let S := (Iic fun _ : V => (univ.1.map κ).map pr).filter G
  have m (s) : s ∈ S ↔ G s := mem_filter.trans <| and_iff_right_of_imp fun g => mem_Iic.2 fun v => by
    --> s : V → Multiset B;  g : G s;  v : V  ⊢ s v ≤ Multiset.map pr (Multiset.map κ univ.val)
    simpa [sec] using Multiset.map_le_map (f := pr) ((single_le_sum_of_canonicallyOrdered (mem_univ v)).trans (l s g))
  calc _ = ∑ s ∈ S, c * pro (fun v => poi (θ v)) fun l => ind ((l · : V → Multiset B) = s) := by pw l; /-> l : V → List B  ⊢ c * ind (G fun x => ↑(l x)) = ∑ s ∈ S, c * ind ((fun x => ↑(l x)) = s) -/ simp [ind_eq, m]
    _ ≤ ∑ s ∈ S, wire (fun v a => r v (κ a)) fun σ => ind ((fun v => ((univ.1.filter (σ · = some v)).map κ).map pr) = s) * F σ := ?_
    _ ≤ _ := by pw (σ : wire _); simp [ind_eq]; /-> σ : ι → Option V  ⊢ (if (fun v => Multiset.map (fun x => pr (κ x)) …) ∈ S then F σ else 0) ≤ F σ -/ nice
  --> ⊢ (∑ s ∈ S, c * ↑(pro fun v => poi (θ v)) fun l => ind ((fun x => ↑(l x)) = s)) ≤ ∑ s ∈ S, ↑(wire fun v a => r v (κ a)) fun σ => ind ((fun v => Multiset.map pr (Multiset.map κ (Multiset.filter (fun x => σ x = some v) univ.val))) = s) * F σ
  pw s
  --> s : V → Multiset B;  hs : s ∈ S
  --> ⊢ (c * ↑(pro fun v => poi (θ v)) fun l => ind ((fun x => ↑(l x)) = s)) ≤ ↑(wire fun v a => r v (κ a)) fun σ => ind ((fun v => Multiset.map pr (Multiset.map κ (Multiset.filter (fun x => σ x = some v) univ.val))) = s) * F σ
  rw [m] at hs
  --> hs : G s
  have k := count_le κ r d r0 r1 _ _ (l s hs)
  --> k : δ ^ #univ * mfact (∑ v, Multiset.map (kd v (s v)) (s v)) * ∏ v, (Multiset.map (fun x => r v x / δ) (Multiset.map (kd v (s v)) (s v))).prod / mfact (Multiset.map (kd v (s v)) (s v)) ≤ ↑(wire fun v a => r v (κ a)) fun σ => ind (∀ (v : V), Multiset.map κ (Multiset.filter (fun x => σ x = some v) univ.val) = Multiset.map (kd v (s v)) (s v))
  simp only [funext_iff, ind_forall (p := fun v => Multiset.ofList _ = _), pro_prod _ fun v (l : List B) => ind (l = s v)]
  --> ⊢ (c * ∏ i, ↑(poi (θ i)) fun l => ind (↑l = s i)) ≤ ↑(wire fun v a => r v (κ a)) fun σ => ind (∀ (x : V), Multiset.map pr (Multiset.map κ (Multiset.filter (fun x_1 => σ x_1 = some x) univ.val)) = s x) * F σ
  grw [fun v => pmf_le (θ v)]
  --> ⊢ c * ∏ i, exp (-↑(θ i) fun x => 1) * (Multiset.map (fun b => ↑(θ i) fun x => ind (x = b)) (s i)).prod / mfact (s i) ≤ …
  simp only [prod_div_distrib, mfact_map (LeftInverse.injective (sec _ _)), Multiset.map_map, comp_def, ← mul_div_assoc, card_univ] at k ⊢
  --> k : (δ ^ Fintype.card ι * … * ∏ x, (Multiset.map (fun x_1 => r x (kd x (s x) x_1) / δ) (s x)).prod) / ∏ x, mfact (s x) ≤ …
  --> ⊢ (c * ∏ x, exp (-↑(θ x) fun x => 1) * (Multiset.map (fun b => ↑(θ x) fun x => ind (x = b)) (s x)).prod) / ∏ x, mfact (s x) ≤ ↑(wire fun v a => r v (κ a)) fun σ => ind (∀ (x : V), Multiset.map (fun x => pr (κ x)) … = s x) * F σ
  have h := (h s · hs)
  --> h : ∀ (x : ι → Option V), (∀ (v : V), Multiset.map κ (Multiset.filter (fun x_1 => x x_1 = some v) univ.val) = Multiset.map (kd v (s v)) (s v)) → … ≤ F x * …
  set a := δ ^ Fintype.card ι * mfact (K := K) _ * _
  set b := c * _
  --> ⊢ b / ∏ x, mfact (s x) ≤ …
  refine le_of_mul_le_mul_right (le_trans (le_of_eq (by ring)) ((mul_le_mul_of_nonneg_right (a := b) k (by nice)).trans ?_)) (show 0 < a by nice)
  --> ⊢ (↑(wire fun v a => r v (κ a)) fun σ => ind (∀ (v : V), Multiset.map κ (Multiset.filter (fun x => σ x = some v) univ.val) = Multiset.map (kd v (s v)) (s v))) * b ≤ (↑(wire fun v a => r v (κ a)) …) * a
  pw σ
  --> σ : ι → Option V
  --> ⊢ ind (∀ (v : V), Multiset.map κ (Multiset.filter (fun x => σ x = some v) univ.val) = Multiset.map (kd v (s v)) (s v)) * b ≤ ind (∀ (x : V), Multiset.map (fun x => pr (κ x)) (Multiset.filter (fun x_1 => σ x_1 = some x) univ.val) = s x) * F σ * a
  refine ind_mul_le fun e => ?_
  --> e : ∀ (v : V), Multiset.map κ (Multiset.filter (fun x => σ x = some v) univ.val) = Multiset.map (kd v (s v)) (s v)
  --> ⊢ b ≤ ind (∀ (x : V), Multiset.map (fun x => pr (κ x)) (Multiset.filter (fun x_1 => σ x_1 = some x) univ.val) = s x) * F σ * a
  rw [ind_pos fun v => by simpa [sec] using congr(($(e v)).map pr), one_mul]; /-> ⊢ b ≤ F σ * a -/ exact h σ e

variable {E C A Z : Type} [Fintype E] [DecidableEq E] [Fintype C] [DecidableEq C] [Fintype A]

theorem sum_legs (σ : ι → Option V) (f : ι → ℝ) : ∑ v, ((univ.1.filter (σ · = some v)).map f).sum = ∑ a, ind (σ a ≠ none) * f a := by
  simp only [← filter_val, sum_map_val, sum_filter]; pw (a : (univ : Finset ι)); /-> a : ι;  ha : a ∈ univ  ⊢ (∑ v, if σ a = some v then f a else 0) = ind (σ a ≠ none) * f a -/ cases σ a <;> simp

def score (l : Pt) (win : Fin 3 → Prop) : ℝ := ind (∀ i, win i) * log l.v - Lm * ∑ i, ind (win i)

theorem score_le (w : E → Pt) (σ : _ → Option V) (win : E × Fin 3 → Prop) :
    ∑ e, score (w e) (win ⟨e, ·⟩) + Lm * ∑ v, ind (((univ.1.filter (σ · = some v)).map fun a => ind (win a)).sum = 1) ≤ optL w σ := by
  classical
  let g (a) := ∃ v, univ.filter (fun b => σ b = some v ∧ win b) = {a}
  have h : ∑ v, ind (((univ.1.filter (σ · = some v)).map fun a => ind (win a)).sum = 1) ≤ ∑ a, ind (g a) := by
    refine le_trans ?_ ((sum_legs σ fun a => ind (g a)).trans_le (sum_le_sum (by nice)))
    --> ⊢ … ≤ ∑ v, (Multiset.map (fun a => ind (g a)) (Multiset.filter (fun x => σ x = some v) univ.val)).sum
    pw v; rw [← mul_one (ind _)]; simp only [← filter_val, sum_map_val]
    --> v : V;  hv : v ∈ univ
    --> ⊢ ind (∑ a with σ a = some v, ind (win a) = 1) * 1 ≤ ∑ a with σ a = some v, ind (g a)
    refine ind_mul_le fun h => ?_
    --> h : ∑ a with σ a = some v, ind (win a) = 1  ⊢ 1 ≤ ∑ a with σ a = some v, ind (g a)
    simp only [ind_eq, sum_boole, Nat.cast_eq_one, card_eq_one, filter_filter] at h
    --> h : ∃ a, {a | σ a = some v ∧ win a} = {a}
    obtain ⟨a, h⟩ := h
    --> a : E × Fin 3;  h : {a | σ a = some v ∧ win a} = {a}
    exact (ind_pos (p := g a) ⟨v, h⟩).ge.trans (single_le_sum (f := fun a => ind (g a)) (by nice) (by have := h.ge (mem_singleton_self a); /-> this : a ∈ {a | σ a = some v ∧ win a}  ⊢ a ∈ {x | σ x = some v} -/ grind))
  grw [h, optL, ← le_opt _ (M := {e | ∀ i, g (e, i)}), sum_filter, Fintype.sum_prod_type]
  --> ⊢ … + Lm * ∑ x, ∑ y, ind (g (x, y)) ≤ ∑ a, if ∀ (i : Fin 3), g (a, i) then log (w a).v else 0
  · pw e
    --> e : E;  he : e ∈ univ
    --> ⊢ (score (w e) fun x => win (e, x)) + Lm * ∑ y, ind (g (e, y)) ≤ if ∀ (i : Fin 3), g (e, i) then log (w e).v else 0
    have k (i) : g (e, i) → win (e, i) := fun ⟨_, h⟩ => (mem_filter.1 (h.ge (mem_singleton_self _))).2.2
    split_ifs with h
    --> h : ∀ (i : Fin 3), g (e, i)
    --> ⊢ (score (w e) fun x => win (e, x)) + Lm * ∑ y, ind (g (e, y)) ≤ log (w e).v
    · simp [score, h, k]
    --> h : ¬∀ (i : Fin 3), g (e, i)  ⊢ (score (w e) fun x => win (e, x)) + Lm * ∑ y, ind (g (e, y)) ≤ 0
    obtain ⟨i, h⟩ := not_forall.1 h
    --> i : Fin 3;  h : ¬g (e, i)
    have a := single_le_sum (fun i _ => sub_nonneg.2 (ind_mono (k i))) (mem_univ i)
    --> a : ind (win (e, i)) - ind (g (e, i)) ≤ ∑ x, (ind (win (e, x)) - ind (g (e, x)))
    grw [score, Pt.log_le, ind_mono (p := ∀ i, win (e, i)) (· i)]
    --> ⊢ ind (win (e, i)) * Lm - Lm * ∑ i, ind (win (e, i)) + Lm * ∑ y, ind (g (e, y)) ≤ 0
    simp only [h, ind_false, sum_sub_distrib] at a; /-> a : ind (win (e, i)) - 0 ≤ ∑ x, ind (win (e, x)) - ∑ x, ind (g (e, x)) -/ linear_combination Lm * a
  --> ⊢ Ok σ {e | ∀ (i : Fin 3), g (e, i)}
  intro a m
  --> a : E × Fin 3;  m : a.1 ∈ {e | ∀ (i : Fin 3), g (e, i)}
  --> ⊢ σ a ≠ none ∧ ∀ (b : E × Fin 3), b.1 ∈ {e | ∀ (i : Fin 3), g (e, i)} → σ a = σ b → a = b
  obtain ⟨v, h⟩ := (mem_filter.1 m).2 a.2
  --> v : V;  h : {b | σ b = some v ∧ win b} = {(a.1, a.2)}
  have e := (mem_filter.1 (h.ge (mem_singleton_self _))).2.1
  --> e : σ (a.1, a.2) = some v
  refine ⟨by simp [e], fun b n k => ?_⟩
  --> b : E × Fin 3;  n : b.1 ∈ {e | ∀ (i : Fin 3), g (e, i)};  k : σ a = σ b
  obtain ⟨_, j⟩ := (mem_filter.1 n).2 b.2
  --> j : {b | σ b = some w✝ ∧ win b} = {(b.1, b.2)}
  exact .symm (mem_singleton.1 (h.le (mem_filter.2 ⟨mem_univ _, k ▸ e, (mem_filter.1 (j.ge (mem_singleton_self _))).2.2⟩)))

def valid (φ : Multiset B → A) (p : Z → A → ℝ) (κ : ι → Z × A × B) (σ : ι → Option V) : ℝ :=
  ind (∀ a v, σ a = some v → (κ a).2.1 = φ (((univ.1.filter (σ · = some v)).erase a).map fun b => (κ b).2.2)) /
    exp (∑ a, ind (σ a ≠ none) * log (p (κ a).1 (κ a).2.1))

def vsum (φ : Multiset B → A) (g : A → B → ℝ) (s : Multiset B) : ℝ := (s.map fun b => g (φ (s.erase b)) b).sum

theorem map_msum {α β : Type} (t : V → Multiset α) (f : α → β) : (∑ v, t v).map f = ∑ v, (t v).map f := map_sum (Multiset.mapAddMonoidHom f) ..

theorem gibbs [DecidableEq Z] [DecidableEq A] {k : ℕ} {col : C → Z} (inj : Injective col) (φ : Multiset B → A) (θ : C → SM B) [∀ c, Pos (θ c)]
    (p : Z → A → ℝ) (ell : A → B → ℝ) {q γ : ℝ} (q0 : 0 < q) (hγ : exp γ ≤ k * q) (p0 : ∀ z a, 0 ≤ p z a) (s : C × Fin k → Multiset B)
    (pos : ∀ v, ∀ b ∈ s v, 0 < p (col v.1) (φ ((s v).erase b))) :
    ∏ v, ((s v).map fun b => θ v.1 fun x => ind (x = b)).prod ≤ mfact (∑ v, (s v).map fun b => (col v.1, φ ((s v).erase b), b)) *
      exp (k * ∑ c, ∑ a, p (col c) a * θ c fun b => exp (ell a b)) * (∏ v, ((s v).map fun _ => q).prod) /
      exp (∑ v, vsum φ (fun a _ => log (p (col v.1) a)) (s v)) / exp (∑ v, vsum φ (fun a b => ell a b + γ) (s v)) := by
  let x (z : Z × A × B) := k * (p z.1 z.2.1 * ((∑ c, ind (col c = z.1) * θ c fun b => ind (b = z.2.2)) * exp (ell z.2.1 z.2.2)))
  have y : ∑ z : C × A × B, x (col z.1, z.2) = k * ∑ c, ∑ a, p (col c) a * θ c fun b => exp (ell a b) := by
    simp only [x, inj.eq_iff, sum_ind_eq', Fintype.sum_prod_type, ← mul_sum]; pw c a (b : θ c); /-> c : C;  hc : c ∈ univ;  a : A;  ha : a ∈ univ;  b : B  ⊢ ↑k * (p (col c) a * ∑ i, ind (b = i) * exp (ell a i)) = ↑k * (p (col c) a * exp (ell a b)) -/ simp
  have l := le_mfact (∑ v, (s v).map fun b => (col v.1, φ ((s v).erase b), b)) x
  --> l : (Multiset.map x (∑ v, Multiset.map (fun b => (col v.1, φ ((s v).erase b), b)) (s v))).prod ≤ mfact (∑ v, Multiset.map (fun b => (col v.1, φ ((s v).erase b), b)) (s v)) * exp (∑ k ∈ (∑ v, Multiset.map (fun b => (col v.1, φ ((s v).erase b), b)) (s v)).toFinset, x k)
  grw [sum_le_sum_of_subset_of_nonneg (f := x) (t := univ.image fun z : C × _ => (col z.1, z.2)) ?_ (by nice),
    sum_image_le_of_nonneg (f := x) (by nice), map_msum, Multiset.prod_sum, y] at l
  swap
  --> ⊢ ….toFinset ⊆ image (fun z => (col z.1, z.2)) univ
  · simp only [subset_iff, Multiset.mem_toFinset, Multiset.mem_sum, Multiset.mem_map]; rintro _ ⟨v, -, b, -, rfl⟩; /-> v : C × Fin k;  b : B  ⊢ (col v.1, φ ((s v).erase b), b) ∈ image (fun z => (col z.1, z.2)) univ -/ simp
  --> l : ∏ x_1, (Multiset.map x (Multiset.map (fun b => (col x_1.1, φ ((s x_1).erase b), b)) (s x_1))).prod ≤ … * exp (↑k * ∑ c, ∑ a, p (col c) a * ↑(θ c) fun b => exp (ell a b))
  grw [← l]
  --> ⊢ … ≤ ((∏ x_1, (Multiset.map x (Multiset.map (fun b => (col x_1.1, φ ((s x_1).erase b), b)) (s x_1))).prod) * …) / … / …
  simp only [Real.exp_sum, ← prod_mul_distrib, ← prod_div_distrib, vsum, Real.exp_multiset_sum, Multiset.map_map, ← Multiset.prod_map_mul, ← Multiset.prod_map_div]
  --> ⊢ … ≤ ∏ x_1, (Multiset.map (fun i => (x ∘ fun b => (col x_1.1, φ ((s x_1).erase b), b)) i * q / (exp ∘ fun x => log (p (col x_1.1) (φ ((s x_1).erase x)))) i / (exp ∘ fun x => ell (φ ((s x_1).erase x)) x + γ) i) (s x_1)).prod
  refine prod_le_prod (by nice) fun v _ => Multiset.prod_map_le_prod_map₀ _ _ (by nice) fun b m => ?_
  --> v : C × Fin k;  x✝ : v ∈ univ;  b : B;  m : b ∈ s v
  --> ⊢ (↑(θ v.1) fun x => ind (x = b)) ≤ (x ∘ fun b => (col v.1, φ ((s v).erase b), b)) b * q / (exp ∘ fun x => log (p (col v.1) (φ ((s v).erase x)))) b / (exp ∘ fun x => ell (φ ((s v).erase x)) x + γ) b
  simp only [comp_apply, x, inj.eq_iff, sum_ind_eq', Real.exp_log (pos v b m), Real.exp_add]
  --> ⊢ (↑(θ v.1) fun x => ind (x = b)) ≤ ↑k * (p (col v.1) (φ ((s v).erase b)) * ((↑(θ v.1) fun x => ind (x = b)) * exp (ell (φ ((s v).erase b)) b))) * q / p (col v.1) (φ ((s v).erase b)) / (exp (ell (φ ((s v).erase b)) b) * exp γ)
  field_simp; /-> ⊢ (↑(θ v.1) fun x => ind (x = b)) * exp γ ≤ (↑(θ v.1) fun x => ind (x = b)) * ↑k * q -/ linear_combination θ v.1 (fun x => ind (x = b)) * hγ

theorem attach_le (k : ℕ) (w : E → Pt) (κ : E × Fin 3 → Z × A × B) (col : C → Z) (inj : Injective col) (φ : Multiset B → A) (θ : C → SM B) [∀ c, Pos (θ c)]
    (p : Z → A → ℝ) (ell : A → B → ℝ) (win : A → B → Prop) (t : C → ℝ) {q δ β γ : ℝ} (d : 0 < δ) (q0 : 0 < q) (q1 : δ ≤ 1 - k * q) (b0 : 0 ≤ β) (hγ : exp γ ≤ k * (q / δ))
    (p0 : ∀ z a, 0 ≤ p z a) (N : C → A → B → ℝ) (N0 : ∀ c a b, p (col c) a = 0 → N c a b = 0) (N1 : ∀ c a b, N c a b ≤ ∑ i, ind (κ i = (col c, a, b))) :
    exp (β * ∑ e, score (w e) (fun i => win (κ (e, i)).2.1 (κ (e, i)).2.2) + Fintype.card (E × Fin 3) * log δ +
      k * ∑ c, (t c + θ c (fun _ => 1) - ∑ a, p (col c) a * θ c fun b => exp (ell a b))) *
      ∏ c, pro (fun _ : Fin k => poi (θ c)) (fun l => ind ((∀ a b, ∑ j, vsum φ (fun a' b' => ind (a' = a ∧ b' = b)) (l j) ≤ N c a b) ∧
        k * t c ≤ ∑ j, (vsum φ (fun a b => ell a b + γ) (l j) + β * Lm * ind (vsum φ (fun a b => ind (win a b)) (l j) = 1)))) ≤
    wire (fun (v : C × Fin k) a => q * ind ((κ a).1 = col v.1)) fun σ => valid φ p κ σ * exp (β * optL w σ) := by
  classical
  let G (s : C × Fin k → Multiset B) := ∀ c, (∀ a b, ∑ j, vsum φ (fun a' b' => ind (a' = a ∧ b' = b)) (s (c, j)) ≤ N c a b) ∧
    k * t c ≤ ∑ j, (vsum φ (fun a b => ell a b + γ) (s (c, j)) + β * Lm * ind (vsum φ (fun a b => ind (win a b)) (s (c, j)) = 1))
  rw [← pro_prod ..]; simp only [← ind_forall]; rw [pro_curry (fun v => poi (θ v.1)) fun l => ind (G (l ·))]
  --> ⊢ (… * ↑(pro fun v => poi (θ v.1)) fun l => ind (G fun x => ↑(l x))) ≤ …
  have cnt (s : Multiset (Z × A × B)) (x) : s.count x = (s.map fun y => ind (y = x)).sum := by
    induction s using Multiset.induction <;> simp [Multiset.count_cons, *, ind_eq, eq_comm, add_comm]
  refine match_le κ (fun (v : C × Fin k) x => q * ind (x.1 = col v.1)) d (by nice) (fun x => ?_) (Real.exp_nonneg _) (θ ·.1) (·.2.2) (fun v s b => (col v.1, φ (s.erase b), b)) (fun _ _ _ => rfl)
    _ ?g1 G (fun s g => Multiset.le_iff_count.2 fun (z, a, b) => ?_) (fun s σ g e => ?_) ?g2
  case g1 => nice
  case g2 => simp [q0]
  --> x : Z × A × B  ⊢ δ ≤ 1 - ∑ v, q * ind (x.1 = col v.1)
  · grw [Fintype.sum_prod_type_right]; simp only [← mul_sum]; grw [sum_ind_le_one (by simp +contextual [inj.eq_iff])]; /-> ⊢ δ ≤ 1 - q * ∑ i, 1 -/ simpa [mul_comm] using q1
  --> s : C × Fin k → Multiset B;  g : G s;  x✝ : Z × A × B;  z : Z;  a : A;  b : B
  --> ⊢ Multiset.count (z, a, b) (∑ v, Multiset.map (fun b => (col v.1, φ ((s v).erase b), b)) (s v)) ≤ Multiset.count (z, a, b) (Multiset.map κ univ.val)
  · simp only [← Nat.cast_le (α := ℝ), cnt, map_msum, Multiset.sum_sum, Multiset.map_map, comp_def, sum_map_val]
    --> ⊢ ∑ x, (Multiset.map (fun x_1 => ind ((col x.1, φ ((s x).erase x_1), x_1) = (z, a, b))) (s x)).sum ≤ ∑ x, ind (κ x = (z, a, b))
    by_cases! h : ∃ c, col c = z
    --> h : ∃ c, col c = z
    · obtain ⟨c, rfl⟩ := h
      --> c : C
      --> ⊢ ∑ x, (Multiset.map (fun x_1 => ind ((col x.1, φ ((s x).erase x_1), x_1) = (col c, a, b))) (s x)).sum ≤ ∑ x, ind (κ x = (col c, a, b))
      grw [← N1, ← (g c).1, Fintype.sum_prod_type, Fintype.sum_eq_single c (by simp +contextual [inj.eq_iff])]; /-> ⊢ ∑ y, (Multiset.map (fun x => ind ((col (c, y).1, φ ((s (c, y)).erase x), x) = (col c, a, b))) (s (c, y))).sum ≤ ∑ j, vsum φ (fun a' b' => ind (a' = a ∧ b' = b)) (s (c, j)) -/ simp [vsum]
    --> h : ∀ (c : C), col c ≠ z
    · simp [h]; /-> ⊢ 0 ≤ ∑ x, ind (κ x = (z, a, b)) -/ nice
  --> s : C × Fin k → Multiset B;  σ : E × Fin 3 → Option (C × Fin k);  g : G s
  --> e : ∀ (v : C × Fin k), Multiset.map κ (Multiset.filter (fun x => σ x = some v) univ.val) = Multiset.map (fun b => (col v.1, φ ((s v).erase b), b)) (s v)
  --> ⊢ … * ∏ v, exp (-↑(θ v.1) fun x => 1) * (Multiset.map (fun b => ↑(θ v.1) fun x => ind (x = b)) (s v)).prod ≤ valid φ p κ σ * exp (β * optL w σ) * (δ ^ Fintype.card (E × Fin 3) * mfact (∑ v, Multiset.map (fun b => (col v.1, φ ((s v).erase b), b)) (s v)) * ∏ v, (Multiset.map (fun b => q * ind ((col v.1, φ ((s v).erase b), b).1 = col v.1) / δ) (s v)).prod)
  have ex (f : _ → ℝ) (v) := congr((($(e v)).map f).sum)
  --> ex : ∀ (f : Z × A × B → ℝ) (v : C × Fin k), (Multiset.map f (Multiset.map κ (Multiset.filter (fun x => σ x = some v) univ.val))).sum = (Multiset.map f (Multiset.map (fun b => (col v.1, φ ((s v).erase b), b)) (s v))).sum
  simp only [Multiset.map_map, comp_def] at ex
  --> ex : ∀ (f : Z × A × B → ℝ) (v : C × Fin k), (Multiset.map (fun x => f (κ x)) …).sum = (Multiset.map (fun x => f (col v.1, φ ((s v).erase x), x)) (s v)).sum
  rw [valid, ind_pos fun a v h => ?_, ← sum_legs]
  swap
  --> a : E × Fin 3;  v : C × Fin k;  h : σ a = some v
  --> ⊢ (κ a).2.1 = φ (Multiset.map (fun b => (κ b).2.2) ((Multiset.filter (fun x => σ x = some v) univ.val).erase a))
  · have m : a ∈ univ.1.filter (σ · = some v) := by simpa
    obtain ⟨b, -, h⟩ := Multiset.mem_map.1 (e v ▸ Multiset.mem_map_of_mem κ m)
    --> b : B;  h : (col v.1, φ ((s v).erase b), b) = κ a
    have := congr(($(e v)).map (·.2.2))
    --> this : Multiset.map (fun x => x.2.2) (Multiset.map κ (Multiset.filter (fun x => σ x = some v) univ.val)) = Multiset.map (fun x => x.2.2) (Multiset.map (fun b => (col v.1, φ ((s v).erase b), b)) (s v))
    simp at this; /-> this : Multiset.map (fun x => (κ x).2.2) (Multiset.filter (fun x => σ x = some v) univ.val) = s v -/ rw [Multiset.map_erase_of_mem _ _ m, this, ← h]
  --> ⊢ … ≤ 1 / exp (∑ v, (Multiset.map (fun a => log (p (κ a).1 (κ a).2.1)) (Multiset.filter (fun x => σ x = some v) univ.val)).sum) * exp (β * optL w σ) * …
  grw [← score_le w σ fun a => win (κ a).2.1 (κ a).2.2]
  --> ⊢ … ≤ … * exp (β * ((∑ e, score (w e) fun x => win (κ (e, x)).2.1 (κ (e, x)).2.2) + Lm * ∑ v, ind ((Multiset.map (fun a => ind (win (κ a).2.1 (κ a).2.2)) (Multiset.filter (fun x => σ x = some v) univ.val)).sum = 1))) * …
  simp only [ex fun x => log (p x.1 x.2.1), ex fun x => ind (win x.2.1 x.2.2), ind_true, mul_one, prod_mul_distrib]
  grw [gibbs inj φ θ p ell (by nice) hγ p0 s fun v b m => (p0 ..).lt_of_ne' fun z => ((g _).1 _ b).trans_eq (N0 _ _ _ z) |>.not_gt <|
    sum_pos' (by nice) ⟨v.2, mem_univ _, one_pos.trans_le (Multiset.single_le_sum (by simp) _ (Multiset.mem_map.2 ⟨b, m, by simp⟩))⟩,
    sum_sub_distrib, sum_add_distrib, mul_sub, mul_add, mul_sum _ t, sum_le_sum fun c _ => (g c).2]
  simp only [← Real.exp_sum, sum_add_distrib, Fintype.sum_prod_type, sum_const,
    card_univ, Fintype.card_fin, nsmul_eq_mul, ← mul_sum, sum_neg_distrib, mul_add, Real.exp_add, Real.exp_sub, Real.exp_nat_mul, Real.exp_log d, vsum, mul_assoc]
  rw [Real.exp_neg, Real.exp_nat_mul]; field_simp; /-> ⊢ 1 ≤ 1 -/ rfl

end

section -- Model
/-! The assignment problem, compared with independent edges. The lower bound. -/
open Function MeasureTheory
variable {E V : Type} [Fintype E] [Fintype V] {n : ℕ} (y : Par)

abbrev Tri (n : ℕ) := Fin n × Fin n × Fin n
def ends (a : Tri n × Fin 3) : Option (Fin 3 × Fin n) := some (a.2, ![a.1.1, a.1.2.1, a.1.2.2] a.2)
theorem ends_inj {s t : Tri n} : (∀ i, ends (s, i) = ends (t, i)) ↔ s = t := by simp [ends, Fin.forall_fin_succ, Prod.ext_iff]

theorem optL_le' (w : E → Pt) (σ : _ → Option V) : optL w σ ≤ (Fintype.card V + 1) * Lm := opt_le fun M k _ => by
  --> ⊢ ∑ e ∈ M, log (w e).v ≤ (↑(Fintype.card V) + 1) * Lm
  grw [Pt.log_le, sum_const, nsmul_eq_mul, card_le_card_of_injOn (t := univ) (fun e => σ (e, 0)) (by simp) fun a p b q e => congr($((k (a, 0) p).2 (b, 0) q e).1)]
  --> ⊢ ↑(#univ) * Lm ≤ (↑(Fintype.card V) + 1) * Lm
  simp

theorem least_eq (U : Problem.Draws n) : y.v * (20 * n - Problem.least U) = optL (fun t => y.lift (20 - min ((n : ℝ) ^ 2 * U t) 20)) ends := by
  classical
  nsimp [optL, y.lift_v, Real.log_exp]
  --> ⊢ y.v * (20 * ↑n - Problem.least U) = opt (fun e => y.v * (20 - min (↑n ^ 2 * ↑(U e)) 20)) ends
  let M (j m : Equiv.Perm (Fin n)) := univ.map ⟨fun i => (i, j i, m i), by simp [Injective]⟩
  refine le_antisymm ?_ (opt_le fun S k _ => ?_)
  --> ⊢ y.v * (20 * ↑n - Problem.least U) ≤ opt (fun e => y.v * (20 - min (↑n ^ 2 * ↑(U e)) 20)) ends
  · rw [← le_div_iff₀' y.pos, sub_le_comm]
    --> ⊢ 20 * ↑n - opt (fun e => y.v * (20 - min (↑n ^ 2 * ↑(U e)) 20)) ends / y.v ≤ Problem.least U
    refine le_ciInf fun j => le_ciInf fun m => ?_
    --> j m : Equiv.Perm (Fin n)  ⊢ … ≤ ∑ i, min (↑n ^ 2 * ↑(U (i, j i, m i))) 20
    grw [← le_opt _ (M := M j m)]
    --> ⊢ 20 * ↑n - (∑ e ∈ M j m, …) / y.v ≤ …
    · simp [M, ← mul_sum, y.pos.ne', mul_comm (n : ℝ)]; /-> ⊢ ∑ x, min (↑n ^ 2 * ↑(U ({ toFun := fun i => (i, j i, m i), inj' := ⋯ } x))) 20 ≤ … -/ rfl
    --> ⊢ Ok ends (M j m)
    simp only [Ok, M, mem_map]
    --> ⊢ ∀ (a : (Fin n × Fin n × Fin n) × Fin 3), (∃ a_1 ∈ univ, { toFun := fun i => (i, j i, m i), inj' := ⋯ } a_1 = a.1) → ends a ≠ none ∧ ∀ (b : (Fin n × Fin n × Fin n) × Fin 3), (∃ a ∈ univ, { toFun := fun i => (i, j i, m i), inj' := ⋯ } a = b.1) → ends a = ends b → a = b
    rintro ⟨_, i⟩ ⟨a, -, rfl : _ = _⟩
    --> i : Fin 3;  a : Fin n
    --> ⊢ ends (…, i) ≠ none ∧ ∀ (b : (Fin n × Fin n × Fin n) × Fin 3), (∃ a ∈ univ, { toFun := fun i => (i, j i, m i), inj' := ⋯ } a = b.1) → ends ({ toFun := fun i => (i, j i, m i), inj' := ⋯ } a, i) = ends b → ({ toFun := fun i => (i, j i, m i), inj' := ⋯ } a, i) = b
    refine ⟨nofun, ?_⟩
    --> ⊢ ∀ (b : (Fin n × Fin n × Fin n) × Fin 3), (∃ a ∈ univ, { toFun := fun i => (i, j i, m i), inj' := ⋯ } a = b.1) → ends ({ toFun := fun i => (i, j i, m i), inj' := ⋯ } a, i) = ends b → ({ toFun := fun i => (i, j i, m i), inj' := ⋯ } a, i) = b
    rintro ⟨_, i'⟩ ⟨b, -, rfl : _ = _⟩
    --> i' : Fin 3;  b : Fin n
    --> ⊢ … = ends (… b, i') → ({ toFun := fun i => (i, j i, m i), inj' := ⋯ } a, i) = ({ toFun := fun i => (i, j i, m i), inj' := ⋯ } b, i')
    show ends ((a, j a, m a), i) = ends ((b, j b, m b), i') → _
    --> ⊢ ends ((a, j a, m a), i) = ends ((b, j b, m b), i') → …
    simp [ends]; rintro rfl; /-> ⊢ ![a, j a, m a] i = ![b, j b, m b] i → a = b ∧ i = i -/ fin_cases i <;> simp
  --> S : Finset (Fin n × Fin n × Fin n);  k : Ok ends S
  --> x✝ : ∀ e ∈ S, 0 < y.v * (20 - min (↑n ^ 2 * ↑(U e)) 20)
  --> ⊢ ∑ e ∈ S, y.v * (20 - min (↑n ^ 2 * ↑(U e)) 20) ≤ y.v * (20 * ↑n - Problem.least U)
  have inj (i) : Injective fun t : S => ![t.1.1, t.1.2.1, t.1.2.2] i := fun a b e => by
    --> i : Fin (Nat.succ 0).succ.succ;  a b : ↥S
    --> e : (fun t => ![(↑t).1, (↑t).2.1, (↑t).2.2] i) a = (fun t => ![(↑t).1, (↑t).2.1, (↑t).2.2] i) b
    --> ⊢ a = b
    simpa using (k (a, i) a.2).2 (b, i) b.2 (by simpa [ends])
  obtain ⟨j, hj⟩ := Equiv.Perm.exists_extending_pair _ _ (inj 0) (inj 1)
  --> j : Equiv.Perm (Fin n)
  --> hj : ∀ (a : ↥S), j (![(↑a).1, (↑a).2.1, (↑a).2.2] 0) = ![(↑a).1, (↑a).2.1, (↑a).2.2] 1
  obtain ⟨m, hm⟩ := Equiv.Perm.exists_extending_pair _ _ (inj 0) (inj 2)
  --> m : Equiv.Perm (Fin n)
  --> hm : ∀ (a : ↥S), m (![(↑a).1, (↑a).2.1, (↑a).2.2] 0) = ![(↑a).1, (↑a).2.1, (↑a).2.2] 2
  grw [Problem.least, Finite.ciInf_le _ j, Finite.ciInf_le _ m, sum_le_sum_of_subset_of_nonneg (s := S) (t := M j m)
    fun t h => mem_map.2 ⟨t.1, mem_univ _, Prod.ext rfl (Prod.ext (hj ⟨t, h⟩) (hm ⟨t, h⟩))⟩]
  --> ⊢ ∑ i ∈ M j m, y.v * (20 - min (↑n ^ 2 * ↑(U i)) 20) ≤ y.v * (20 * ↑n - ∑ i, min (↑n ^ 2 * ↑(U (i, j i, m i))) 20)
  · simp [M, ← mul_sum, mul_comm (n : ℝ)]; /-> ⊢ y.v * (20 * ↑n - ∑ x, min (↑n ^ 2 * ↑(U ({ toFun := fun i => (i, j i, m i), inj' := ⋯ } x))) 20) ≤ … -/ rfl
  --> ⊢ ∀ i ∈ M j m, i ∉ S → 0 ≤ y.v * (20 - min (↑n ^ 2 * ↑(U i)) 20)
  · nice

/-- The law of the weight of an edge. -/
def Par.wt : SM Pt := (20 : ℝ)⁻¹ • y.lam
instance : Prob y.wt := { y.lam.pos_smul _ with one := by simp [Par.wt] }

def gain (n : ℕ) : ℝ := 20 * n - Problem.meanLeast n

theorem gain_eq (h : 20 ≤ (n : ℝ) ^ 2) : y.v * gain n = pro (fun _ : Tri n => .mix (20 / n ^ 2) (.dirac 1) y.wt) (optL · ends) := by
  have := SM.prob_mix (20 / n ^ 2) (.dirac 1) y.wt
  --> this : Prob (SM.mix (20 / ↑n ^ 2) (SM.dirac 1) y.wt)
  rw [← pro_map (fun _ => unif) _ (fun _ u => y.lift (20 - min ((n : ℝ) ^ 2 * u) 20)) _ fun _ f _ => ?_]
  --> ⊢ y.v * gain n = ↑(pro fun x => unif) fun x => optL (fun i => y.lift (20 - min (↑n ^ 2 * ↑(x i)) 20)) ends
  · have k : Nice fun U : Problem.Draws n => 20 * n - y.v * (20 * n - Problem.least U) / y.v := by simp only [least_eq]; /-> ⊢ Nice fun U => 20 * ↑n - optL (fun t => y.lift (20 - min (↑n ^ 2 * ↑(U t)) 20)) ends / y.v -/ nice
    simp [y.pos.ne'] at k
    --> k : Nice fun U => Problem.least U
    rw [pro, SM.ofM_apply, SM.m_eq (μ := unif) (a := volume) (by rw [unif])]
    --> ⊢ y.v * gain n = ∫ (x : Tri n → ↑UI), … ∂Measure.pi fun i => volume
    simp [← least_eq, integral_const_mul, integral_sub (integrable_const _) (k.int _), gain, Problem.meanLeast, volume_pi]
  --> x✝¹ : Tri n;  f : Pt → ℝ;  x✝ : Nice f
  --> ⊢ (↑unif fun x => f (y.lift (20 - min (↑n ^ 2 * ↑x) 20))) = ↑(SM.mix (20 / ↑n ^ 2) (SM.dirac 1) y.wt) f
  generalize (n : ℝ) ^ 2 = c at h
  --> c : ℝ;  h : 20 ≤ c
  --> ⊢ (↑unif fun x => f (y.lift (20 - min (c * ↑x) 20))) = ↑(SM.mix (20 / c) (SM.dirac 1) y.wt) f
  have c0 : 0 < c := by nice
  have k : Nice fun u => f (y.lift (20 - min (c * u) 20)) := by nice
  rw [unif_eq fun u => f (y.lift (20 - min (c * u) 20)), ← intervalIntegral.integral_add_adjacent_intervals (b := 20 / c) ⟨k.int _, k.int _⟩ ⟨k.int _, k.int _⟩,
    add_comm, SM.mix_apply]
  --> ⊢ (∫ (x : ℝ) in 20 / c..1, f (y.lift (20 - min (c * x) 20))) + ∫ (x : ℝ) in 0..20 / c, f (y.lift (20 - min (c * x) 20)) = (1 - 20 / c) * ↑(SM.dirac 1) f + 20 / c * ↑y.wt f
  congr 1
  --> ⊢ ∫ (x : ℝ) in 20 / c..1, f (y.lift (20 - min (c * x) 20)) = (1 - 20 / c) * ↑(SM.dirac 1) f
  · rw [← unif_affine _ _ _]; congr 1; pw u
    --> u : ↑UI  ⊢ f (y.lift (20 - min (c * (20 / c + (1 - 20 / c) * ↑u)) 20)) = ↑(SM.dirac 1) f
    rw [min_eq_right (by rw [← div_le_iff₀' c0]; nice)]; simp [Par.lift]; /-> ⊢ f (Pt.of 1) = f 1 -/ rfl
  --> ⊢ ∫ (x : ℝ) in 0..20 / c, f (y.lift (20 - min (c * x) 20)) = 20 / c * ↑y.wt f
  rw [intervalIntegral.integral_symm, ← unif_affine _ _ _]
  --> ⊢ -((0 - 20 / c) * ↑unif fun u => f (y.lift (20 - min (c * (20 / c + (0 - 20 / c) * ↑u)) 20))) = 20 / c * ↑y.wt f
  simp only [Par.wt, Par.lam, SM.smul_apply, SM.map_apply]; pw u
  --> u : ↑UI  ⊢ -((0 - 20 / c) * …) = 20 / c * (20⁻¹ * (20 * f (y.lift (20 * ↑u))))
  rw [show c * _ = 20 - 20 * u.1 by field, min_eq_left (by nice)]; /-> ⊢ -((0 - 20 / c) * f (y.lift (20 - (20 - 20 * ↑u)))) = 20 / c * (20⁻¹ * (20 * f (y.lift (20 * ↑u)))) -/ simp

def spread (n : ℕ) : SM (Tri n → Pt) := ((n : ℝ) ^ 3)⁻¹ • .sum univ fun t => y.wt.map fun l => update 1 t l
instance [NeZero n] : Prob (spread y n) := { SM.pos_smul .. with one := by simp [spread]; field_simp }

theorem mix_spread [NeZero n] (p : ℝ) (f) : SM.mix p (.dirac 1) (spread y n) f = f 1 + ∑ t, p / n ^ 3 * (y.wt (fun l => f (update 1 t l)) - f 1) := by
  simp [spread, ← mul_sum]; /-> ⊢ (1 - p) * f 1 + p * ((↑n ^ 3)⁻¹ * ∑ i, ↑y.wt fun x => f (update 1 i x)) = f 1 + p / ↑n ^ 3 * ((∑ i, ↑y.wt fun x => f (update 1 i x)) - ↑n * (↑n * ↑n) * f 1) -/ field

def bin (n m : ℕ) (p : ℝ) : ℝ := iid (.mix p (.dirac 1) (spread y n)) m fun l => optL l.prod ends

theorem Pt.prod_le (x : E → Pt) {c : ℝ} (h : 1 ≤ c := by nice) : (∏ e, x e).v ≤ c ↔ ∀ e, (x e).v ≤ c := by
  suffices ∀ s : Finset E, (∏ e ∈ s, x e).v ≤ c ↔ ∀ e ∈ s, (x e).v ≤ c by simp [this]
  intro s; /-> s : Finset E -/ induction s using cons_induction <;> simp [*]

theorem plain_eq [NeZero n] (m : ℕ) {γ : ℝ} (g0 : 0 ≤ γ) (g1 : γ ≤ 1) :
    pro (fun _ : Fin m => y.wt) (fun w => plain n (γ / n) (optL w)) = bin y n m (γ ^ 3) := by
  have := SM.prob_mix (γ ^ 3) (.dirac 1) (spread y n) (k := pow_le_one₀ g0 g1)
  --> this : Prob (SM.mix (γ ^ 3) (SM.dirac 1) (spread y n))
  let ρ := pick fun _ : Fin n => γ / n
  have : Prob ρ := prob_pick (by simp; field_simp; /-> ⊢ γ ≤ 1 -/ exact g1)
  have p (i) : Prob (pick fun v : Fin 3 × Fin n => γ / n * ind (i = v.1)) := prob_pick (by simpa [← mul_sum, Fintype.sum_prod_type_right])
  let enc (l : Pt) (o : Fin 3 → Option (Fin n)) (t : Tri n) := if ∀ i, (o i).map (i, ·) = ends (t, i) then l else 1
  rw [bin, iid, SM.map_apply, ← pro_map₂ (fun _ => y.wt) (fun _ => pro fun _ => ρ) _ (fun _ => enc) _ fun _ f _ => ?_]
  --> ⊢ … = ↑(pro fun x => y.wt) fun x => ↑(pro fun x => pro fun x => ρ) fun y => optL (List.ofFn fun i => enc (x i) (y i)).prod ends
  · pw w
    --> w : Fin m → Pt
    --> ⊢ ↑(plain n (γ / ↑n)) (optL w) = ↑(pro fun x => pro fun x => ρ) fun y => optL (List.ofFn fun i => enc (w i) (y i)).prod ends
    rw [← pro_map (fun _ => ρ) _ (fun a o => o.map (a.2, ·)) _ (by simp [ρ, pick_apply, Fintype.sum_prod_type_right, mul_assoc, ← mul_sum]), ← pro_curry ..]
    --> ⊢ (↑(pro fun i => pro fun j => ρ) fun x => optL w fun i => Option.map (fun x => (i.2, x)) ((fun p => x p.1 p.2) i)) = …
    pw σ; rw [List.prod_ofFn, prod_fn]
    --> σ : Fin m → Fin 3 → Option (Fin n)
    --> ⊢ (optL w fun i => Option.map (fun x => (i.2, x)) ((fun p => σ p.1 p.2) i)) = optL (fun a => ∏ c, enc (w c) (σ c) a) ends
    refine le_antisymm (opt_le_opt id rfl fun e _ h => ?_) (opt_le_opt id rfl fun t l _ => ?_)
    --> e : Fin m;  x✝ : 0 < log (w e).v
    --> h : ∀ (i : Fin 3), Option.map (fun x => ((e, i).2, x)) ((fun p => σ p.1 p.2) (e, i)) ≠ none
    --> ⊢ ∃ f, log (w e).v ≤ log ((fun a => ∏ c, enc (w c) (σ c) a) f).v ∧ ∀ (i : Fin 3), id (ends (f, i)) = Option.map (fun x => ((e, i).2, x)) ((fun p => σ p.1 p.2) (e, i))
    · simp [Option.ne_none_iff_exists'] at h; choose t h using h
      --> t : Fin 3 → Fin n;  h : ∀ (i : Fin 3), σ e i = some (t i)
      refine ⟨(t 0, t 1, t 2), ?_, by simp [ends, Fin.forall_fin_succ, h]⟩
      --> ⊢ log (w e).v ≤ log ((fun a => ∏ c, enc (w c) (σ c) a) (t 0, t 1, t 2)).v
      grw [← (Pt.prod_le _).1 le_rfl e]; /-> ⊢ log (w e).v ≤ log (enc (w e) (σ e) (t 0, t 1, t 2)).v -/ simp [enc, ends, Fin.forall_fin_succ, h]
    --> t : Tri n;  l : 0 < log ((fun a => ∏ c, enc (w c) (σ c) a) t).v
    --> x✝ : ∀ (i : Fin 3), ends (t, i) ≠ none
    --> ⊢ ∃ f, log ((fun a => ∏ c, enc (w c) (σ c) a) t).v ≤ log (w f).v ∧ ∀ (i : Fin 3), id (Option.map (fun x => ((f, i).2, x)) ((fun p => σ p.1 p.2) (f, i))) = ends (t, i)
    rcases isEmpty_or_nonempty (Fin m) with _ | _
    --> h✝ : IsEmpty (Fin m)
    · simp at l
    --> h✝ : Nonempty (Fin m)
    obtain ⟨e, h⟩ := Finite.exists_max fun e => (enc (w e) (σ e) t).v
    --> e : Fin m;  h : ∀ (x : Fin m), (enc (w x) (σ x) t).v ≤ (enc (w e) (σ e) t).v
    rw [← Pt.prod_le ..] at h
    --> h : (∏ e, enc (w e) (σ e) t).v ≤ (enc (w e) (σ e) t).v
    use e; grw [h] at l ⊢
    --> l : 0 < log (enc (w e) (σ e) t).v
    --> ⊢ log (enc (w e) (σ e) t).v ≤ log (w e).v ∧ ∀ (i : Fin 3), id (Option.map (fun x => ((e, i).2, x)) ((fun p => σ p.1 p.2) (e, i))) = ends (t, i)
    simp only [enc] at l ⊢; split_ifs at l ⊢ with k
    --> k : ∀ (i : Fin 3), Option.map (fun x => (i, x)) (σ e i) = ends (t, i);  l : 0 < log (w e).v
    --> ⊢ log (w e).v ≤ log (w e).v ∧ ∀ (i : Fin 3), id (Option.map (fun x => (i, x)) (σ e i)) = ends (t, i)
    exacts [⟨le_rfl, k⟩, by simp at l]
  --> x✝¹ : Fin m;  f : (Tri n → Pt) → ℝ;  x✝ : Nice f
  --> ⊢ (↑y.wt fun x => ↑(pro fun x => ρ) fun y => f (enc x y)) = ↑(SM.mix (γ ^ 3) (SM.dirac 1) (spread y n)) f
  have e (l o) : f (enc l o) = f 1 + ∑ t, ind (∀ i, (o i).map (i, ·) = ends (t, i)) * (f (update 1 t l) - f 1) := by
    by_cases h : ∃ t, ∀ i, (o i).map (i, ·) = ends (t, i)
    --> h : ∃ t, ∀ (i : Fin 3), Option.map (fun x => (i, x)) (o i) = ends (t, i)
    · obtain ⟨t, h⟩ := h; simp only [enc, h, ends_inj, sum_ind_eq, add_sub_cancel]; congr 1; ext1; /-> t : Tri n;  h : ∀ (i : Fin 3), Option.map (fun x => (i, x)) (o i) = ends (t, i);  x✝ : Tri n  ⊢ (if t = x✝ then l else 1) = update 1 t l x✝ -/ simp [update_apply, eq_comm]
    --> h : ¬∃ t, ∀ (i : Fin 3), Option.map (fun x => (i, x)) (o i) = ends (t, i)
    · simp only [enc, not_exists.1 h]; simp; /-> ⊢ (f fun t => 1) = f 1 -/ rfl
  rw [mix_spread]; pw l
  --> l : Pt
  --> ⊢ (↑(pro fun x => ρ) fun y => f (enc l y)) = f 1 + ∑ t, γ ^ 3 / ↑n ^ 3 * (f (update 1 t l) - f 1)
  simp only [e, SM.e_add, SM.e_const, SM.e_sum, SM.e_mulc, ind_forall, fun t : Tri n => pro_prod (fun _ => ρ) fun i o => ind (o.map (i, ·) = ends (t, i))]
  --> ⊢ f 1 + ∑ x, (∏ i, ↑ρ fun o => ind (Option.map (fun x => (i, x)) o = ends (x, i))) * (f (update 1 x l) - f 1) = …
  simp [ρ, pick_apply, ends, mul_comm (γ / _), div_pow]

theorem gain_near [NeZero n] (h : 20 ≤ (n : ℝ) ^ 2) : |y.v * gain n - bin y n (n ^ 3) (20 / n ^ 2)| ≤ 12800 * Lm := by
  have n1 : (1 : ℝ) ≤ n := mod_cast NeZero.pos n
  have b (w : Tri n → Pt) : |optL w ends| ≤ 4 * n * Lm := abs.le (by nice) (by grw [optL_le']; simp; /-> w : Tri n → Pt  ⊢ (3 * ↑n + 1) * Lm ≤ 4 * ↑n * Lm -/ linear_combination Lm * n1)
  rw [gain_eq y h]
  --> ⊢ |(↑(pro fun x => SM.mix (20 / ↑n ^ 2) (SM.dirac 1) y.wt) fun x => optL x ends) - bin y n (n ^ 3) (20 / ↑n ^ 2)| ≤ 12800 * Lm
  set ε : ℝ := 20 / n ^ 2 with he
  --> ⊢ |(↑(pro fun x => SM.mix ε (SM.dirac 1) y.wt) fun x => optL x ends) - bin y n (n ^ 3) ε| ≤ 12800 * Lm
  have : ε / n ^ 3 ≤ 1 := by grw [← n1]; simp; /-> ⊢ ε ≤ 1 -/ nice
  let ρ := SM.mix (ε / n ^ 3) (.dirac 1) y.wt
  have : Prob ρ := SM.prob_mix ..
  have := SM.prob_mix ε (.dirac 1) y.wt
  --> this : Prob (SM.mix ε (SM.dirac 1) y.wt)
  have := SM.prob_mix ε (.dirac 1) (spread y n)
  --> this : Prob (SM.mix ε (SM.dirac 1) (spread y n))
  have h1 := pro_bnd (fun _ : Tri n => (pro fun _ : Fin (n ^ 3) => ρ).map fun x => ∏ j, x j) (fun _ => .mix ε (.dirac 1) y.wt) (ε := 4 * ε ^ 2)
    (fun _ f B _ _ b => by
      --> x✝² : Tri n;  f : Pt → ℝ;  B : ℝ;  x✝¹ : Nice f;  x✝ : 0 ≤ B;  b : ∀ (x : Pt), |f x| ≤ B
      --> ⊢ |↑((pro fun x => ρ).map (fun x => ∏ j, x j) ⋯ - SM.mix ε (SM.dirac 1) y.wt) f| ≤ B * (4 * ε ^ 2)
      convert pro_expand (fun _ : Fin (n ^ 3) => ρ) 1 (fun _ => SM.bnd_mix (ε / n ^ 3) (.dirac 1) y.wt) (fun x => f (∏ j, x j)) (fun _ => b _) using 2
        <;> simp [ρ, prod_update_of_mem] <;> field) _ _ (by nice) (by nice) b
  --> h1 : |↑((pro fun x => (pro fun x => ρ).map (fun x => ∏ j, x j) ⋯) - pro fun x => SM.mix ε (SM.dirac 1) y.wt) fun x => optL x ends| ≤ 4 * ↑n * Lm * (↑(Fintype.card (Tri n)) * (4 * ε ^ 2))
  have h2 := pro_bnd (fun _ : Fin (n ^ 3) => pro fun _ => ρ) (fun _ => .mix ε (.dirac 1) (spread y n)) (ε := 4 * ε ^ 2)
    (fun _ f B _ _ b => by
      --> x✝² : Fin (n ^ 3);  f : (Tri n → Pt) → ℝ;  B : ℝ;  x✝¹ : Nice f;  x✝ : 0 ≤ B
      --> b : ∀ (x : Tri n → Pt), |f x| ≤ B
      --> ⊢ |↑((pro fun x => ρ) - SM.mix ε (SM.dirac 1) (spread y n)) f| ≤ B * (4 * ε ^ 2)
      convert pro_expand (fun _ => ρ) 1 (fun _ => SM.bnd_mix (ε / n ^ 3) (.dirac 1) y.wt) f b using 2
      --> ⊢ … = ↑(pro fun x => ρ) f - f 1 - ∑ i, ((↑ρ fun t => f (update 1 i t)) - f 1)
      · rw [SM.sub_apply, mix_spread, sub_sub]; congr! 3; simp [ρ, show ∀ t, update (1 : Tri n → Pt) t 1 = 1 by simp]; /-> x✝ : Tri n;  a✝ : x✝ ∈ univ  ⊢ ε / ↑n ^ 3 * ((↑y.wt fun l => f (update 1 x✝ l)) - f 1) = ((1 - ε / ↑n ^ 3) * f 1 + ε / ↑n ^ 3 * ↑y.wt fun l => f (update 1 x✝ l)) - f 1 -/ ring
      --> ⊢ 4 * ε ^ 2 = (↑(Fintype.card (Tri n)) * (2 * (ε / ↑n ^ 3))) ^ 2
      · simp; field) (fun x => optL (∏ j, x j) ends) _ (by nice) (by nice) fun _ => b _
  --> h2 : |↑((pro fun x => pro fun x => ρ) - pro fun x => SM.mix ε (SM.dirac 1) (spread y n)) fun x => optL (∏ j, x j) ends| ≤ 4 * ↑n * Lm * (↑(Fintype.card (Fin (n ^ 3))) * (4 * ε ^ 2))
  rw [SM.sub_apply, ← pro_map (fun _ => pro fun _ : Fin (n ^ 3) => ρ) _ (fun _ x => ∏ j, x j) _ fun _ _ _ => rfl, abs_sub_comm,
    pro_comm ρ fun x => optL (fun t => ∏ j, x j t) ends] at h1
  --> h1 : |(↑(pro fun x => SM.mix ε (SM.dirac 1) y.wt) fun x => optL x ends) - ↑(pro fun x => pro fun x => ρ) fun x => optL (fun t => ∏ j, x j t) ends| ≤ …
  simp only [bin, iid, SM.map_apply, List.prod_ofFn, prod_fn] at h2 ⊢
  --> h2 : |… fun x => optL (fun a => ∏ c, x c a) ends| ≤ …
  --> ⊢ |… - ↑(pro fun x => SM.mix ε (SM.dirac 1) (spread y n)) fun x => optL (fun a => ∏ c, x c a) ends| ≤ 12800 * Lm
  refine (abs_sub_le ..).trans ((add_le_add h1 h2).trans_eq ?_)
  --> ⊢ 4 * ↑n * Lm * (↑(Fintype.card (Tri n)) * (4 * ε ^ 2)) + 4 * ↑n * Lm * (↑(Fintype.card (Fin (n ^ 3))) * (4 * ε ^ 2)) = 12800 * Lm
  simp [he]; /-> ⊢ 4 * ↑n * Lm * (↑n * (↑n * ↑n) * (4 * (20 / ↑n ^ 2) ^ 2)) + 4 * ↑n * Lm * (↑n ^ 3 * (4 * (20 / ↑n ^ 2) ^ 2)) = 12800 * Lm -/ field

theorem bin_near [NeZero n] (m k : ℕ) {p R : ℝ} (p0 : 0 ≤ p) (p1 : p ≤ 1) (R0 : 0 < R) :
    |bin y n m p - iid (spread y n) k fun l => optL l.prod ends| ≤ Lm * (R + ((m * p - k) ^ 2 + m * p) / R) := by
  have := SM.prob_mix p (.dirac 1) (spread y n)
  --> this : Prob (SM.mix p (SM.dirac 1) (spread y n))
  let G (m j) := iid (spread y n) j fun l => iid (.mix p (.dirac 1) (spread y n)) m fun r => optL (l.prod * r.prod) ends
  suffices ∀ j, |G m j - G 0 k| ≤ Lm * (R + ((j + m * p - k) ^ 2 + m * p) / R) by simpa [G, bin] using this 0
  induction m <;> intro j
  case succ m ih =>
    --> ih : ∀ (j : ℕ), |G m j - G 0 k| ≤ Lm * (R + ((↑j + ↑m * p - ↑k) ^ 2 + ↑m * p) / R);  j : ℕ
    --> ⊢ |G (m + 1) j - G 0 k| ≤ Lm * (R + ((↑j + ↑(m + 1) * p - ↑k) ^ 2 + ↑(m + 1) * p) / R)
    rw [show G (m + 1) j - G 0 k = (1 - p) * (G m j - G 0 k) + p * (G m (j + 1) - G 0 k) by
      simp (disch := exact Nice.temp) only [G, iid_succ, SM.mix_apply, SM.dirac_apply, List.prod_cons, one_mul]
      pw l r x; rw [mul_left_comm, mul_assoc]; /-> l r : List (Tri n → Pt);  x : Tri n → Pt  ⊢ (long) -/ ring]
    --> ⊢ |(1 - p) * (G m j - G 0 k) + p * (G m (j + 1) - G 0 k)| ≤ …
    grw [abs_add_le, abs_mul, abs_mul, ih, ih, abs_of_nonneg p0, abs_of_nonneg (sub_nonneg.2 p1)]
    --> ⊢ (1 - p) * (Lm * (R + ((↑j + ↑m * p - ↑k) ^ 2 + ↑m * p) / R)) + p * (Lm * (R + ((↑(j + 1) + ↑m * p - ↑k) ^ 2 + ↑m * p) / R)) ≤ …
    push_cast; /-> ⊢ … + p * (Lm * (R + ((↑j + 1 + ↑m * p - ↑k) ^ 2 + ↑m * p) / R)) ≤ Lm * (R + ((↑j + (↑m + 1) * p - ↑k) ^ 2 + (↑m + 1) * p) / R) -/ linear_combination Lm / R * sq_nonneg p
  --> j : ℕ  ⊢ |G 0 j - G 0 k| ≤ Lm * (R + ((↑j + ↑0 * p - ↑k) ^ 2 + ↑0 * p) / R)
  have s (j) : dist (G 0 j) (G 0 (j + 1)) ≤ Lm := by
    simp only [G, iid_zero, List.prod_nil, mul_one]
    --> ⊢ dist (↑(iid (spread y n) j) fun l => optL l.prod ends) (↑(iid (spread y n) (j + 1)) fun l => optL l.prod ends) ≤ Lm
    have k (t : Tri n) (l : Pt) (w : Tri n → Pt) : optL w ends ≤ optL (update (1 : Tri n → Pt) t l * w) ends + Lm ∧ optL (update (1 : Tri n → Pt) t l * w) ends ≤ optL w ends + Lm := by
      constructor <;> exact opt_lip t (Pt.log_le _) Lm.pos.le (by simp +contextual [-Prod.forall])
    rw [iid_succ .., Real.dist_eq, abs_sub_le_iff]
    --> ⊢ (… - ↑(spread y n) fun x => ↑(iid (spread y n) j) fun l => optL (x :: l).prod ends) ≤ Lm ∧ ((↑(spread y n) fun x => ↑(iid (spread y n) j) fun l => optL (x :: l).prod ends) - ↑(iid (spread y n) j) fun l => optL l.prod ends) ≤ Lm
    constructor <;> pw (w : iid _ j) <;> refine (SM.e_const (spread y n) _).ge.trans ?_
    --> w : List (Tri n → Pt)
    --> ⊢ (↑(spread y n) fun x => optL w.prod ends - ↑(spread y n) fun x => optL (x :: w).prod ends) ≤ Lm
    all_goals rw [SM.e_sub, SM.e_const (spread y n) (spread y n _), ← SM.e_const (spread y n) Lm]
              simp only [spread, SM.smul_apply, SM.sum_apply, SM.map_apply, List.prod_cons]; pw t l
              rw [← mul_sub]; gcongr; simp only [sub_le_iff_le_add', k]
  have d (a b : ℕ) (l : a ≤ b) : dist (G 0 a) (G 0 b) ≤ Lm * |(b : ℝ) - a| := by
    grw [dist_le_Ico_sum_of_dist_le (f := G 0) (d := fun _ => Lm) l fun _ _ => s _, ← le_abs_self]; /-> ⊢ ∑ i ∈ Ico a b, Lm ≤ Lm * (↑b - ↑a) -/ simp [l, mul_comm]
  refine ((le_total j k).elim (fun l => (d j k l).trans_eq (by rw [abs_sub_comm])) fun l => (dist_comm ..).trans_le (d k j l)).trans ?_
  --> ⊢ Lm * |↑j - ↑k| ≤ Lm * (R + ((↑j + ↑0 * p - ↑k) ^ 2 + ↑0 * p) / R)
  gcongr
  --> ⊢ |↑j - ↑k| ≤ R + ((↑j + ↑0 * p - ↑k) ^ 2 + ↑0 * p) / R
  rw [← sub_le_iff_le_add', le_div_iff₀ R0]; simp
  --> ⊢ (|↑j - ↑k| - R) * R ≤ (↑j - ↑k) ^ 2
  nlinarith [sq_abs ((j : ℝ) - k), sq_nonneg (|(j : ℝ) - k| - R)]

theorem big (C ε : ℝ) (h : 0 < ε := by nice) : ∀ᶠ n : ℕ in atTop, C ≤ ε * n :=
  (tendsto_natCast_atTop_atTop.const_mul_atTop h).eventually_ge_atTop C

theorem model {ε : ℝ} (e0 : 0 < ε) : ∀ᶠ γ : ℝ in 𝓝 1, γ ≤ 1 → ∀ᶠ n : ℕ in atTop,
    |pro (fun _ : Fin (20 * n) => y.wt) (fun w => plain n (γ / n) (optL w)) - y.v * gain n| ≤ ε * n := by
  obtain ⟨η, h0, rfl⟩ : ∃ η > 0, ε = 5 * Lm * η := ⟨ε / (5 * Lm), by nice, by field_simp⟩
  --> ⊢ ∀ᶠ (γ : ℝ) in 𝓝 1, γ ≤ 1 → ∀ᶠ (n : ℕ) in atTop, … ≤ 5 * Lm * η * ↑n
  filter_upwards [lt_mem_nhds one_pos, (tendsto_id.app fun γ : ℝ => |20 * γ ^ 3 - 20|).eventually_le_const (u := η) (by simpa)] with γ g0 g g1
  --> γ : ℝ;  g0 : 0 < γ;  g : |20 * id γ ^ 3 - 20| ≤ η;  g1 : γ ≤ 1
  filter_upwards [big 20 1, big (12800 * Lm + 40 * Lm / η) (Lm * η), eventually_ne_atTop 0] with n n1 n2 n0
  --> n : ℕ;  n1 : 20 ≤ 1 * ↑n;  n2 : 12800 * Lm + 40 * Lm / η ≤ Lm * η * ↑n;  n0 : n ≠ 0
  have := NeZero.mk n0
  --> this : NeZero n
  have h : 20 ≤ (n : ℝ) ^ 2 := by nlinarith
  have k (m : ℕ) (p a : ℝ) (e : m * p = a * n) (l : |a - 20| ≤ η) (l' : a ≤ 20) (p0 : 0 ≤ p) (p1 : p ≤ 1) :=
    (bin_near y (n := n) m (20 * n) p0 p1 (R := η * n) (by nice)).trans <| show _ ≤ Lm * (2 * η * n + 20 / η) by
      push_cast; grw [e, ← sub_mul, mul_pow, ← sq_abs, l, l']; apply le_of_eq; /-> ⊢ Lm * (η * ↑n + (η ^ 2 * ↑n ^ 2 + 20 * ↑n) / (η * ↑n)) = Lm * (2 * η * ↑n + 20 / η) -/ field
  --> k : ∀ (m : ℕ) (p a : ℝ), ↑m * p = a * ↑n → |a - 20| ≤ η → a ≤ 20 → 0 ≤ p → p ≤ 1 → |bin y n m p - ↑(iid (spread y n) (20 * n)) fun l => optL l.prod ends| ≤ Lm * (2 * η * ↑n + 20 / η)
  have g3 := pow_le_one₀ g0.le g1 (n := 3)
  --> g3 : γ ^ 3 ≤ 1
  have a := k (20 * n) (γ ^ 3) _ (by simp; ring) g (by simpa) (by nice) g3
  --> a : |bin y n (20 * n) (γ ^ 3) - ↑(iid (spread y n) (20 * n)) fun l => optL l.prod ends| ≤ Lm * (2 * η * ↑n + 20 / η)
  have b := k (n ^ 3) (20 / n ^ 2) 20 (by simp; field) (by simp [h0.le]) le_rfl (by nice) (by nice)
  --> b : |bin y n (n ^ 3) (20 / ↑n ^ 2) - ↑(iid (spread y n) (20 * n)) fun l => optL l.prod ends| ≤ Lm * (2 * η * ↑n + 20 / η)
  have c := gain_near y h
  --> c : |y.v * gain n - bin y n (n ^ 3) (20 / ↑n ^ 2)| ≤ 12800 * Lm
  rw [plain_eq y _ g0.le g1]
  --> ⊢ |bin y n (20 * n) (γ ^ 3) - y.v * gain n| ≤ 5 * Lm * η * ↑n
  rw [abs_le] at a b c ⊢
  --> a : (-(Lm * (2 * η * ↑n + 20 / η)) ≤ …) ∧ (bin y n (20 * n) (γ ^ 3) - ↑(iid (spread y n) (20 * n)) fun l => optL l.prod ends) ≤ Lm * (2 * η * ↑n + 20 / η)
  --> b : (-(Lm * (2 * η * ↑n + 20 / η)) ≤ …) ∧ (bin y n (n ^ 3) (20 / ↑n ^ 2) - ↑(iid (spread y n) (20 * n)) fun l => optL l.prod ends) ≤ Lm * (2 * η * ↑n + 20 / η)
  --> c : -(12800 * Lm) ≤ … ∧ y.v * gain n - bin y n (n ^ 3) (20 / ↑n ^ 2) ≤ 12800 * Lm
  --> ⊢ -(5 * Lm * η * ↑n) ≤ … ∧ bin y n (20 * n) (γ ^ 3) - y.v * gain n ≤ 5 * Lm * η * ↑n
  exact ⟨by linear_combination a.1 + b.2 + c.2 + n2, by linear_combination a.2 + b.1 + c.1 + n2⟩

theorem mean_mem (n : ℕ) : Problem.meanLeast n / n ∈ Set.Icc 0 20 := …  -- left out, as it's proved elsewhere

theorem value_ge {a : ℝ} (h : ∀ᶠ n in atTop, y.v * gain n ≤ a * n) : y.v * (20 - value) ≤ a := by
  rw [← le_div_iff₀' y.pos, sub_le_comm]
  --> ⊢ 20 - a / y.v ≤ value
  refine le_limsup_of_frequently_le (Eventually.frequently ?_) (isBoundedUnder_of ⟨_, fun n => (mean_mem n).2⟩)
  --> ⊢ ∀ᶠ (x : ℕ) in atTop, 20 - a / y.v ≤ Problem.meanLeast x / ↑x
  filter_upwards [h, eventually_gt_atTop 0] with n h _
  --> n : ℕ;  h : y.v * gain n ≤ a * ↑n;  a✝ : 0 < n  ⊢ 20 - a / y.v ≤ Problem.meanLeast n / ↑n
  unfold gain at h; field_simp; /-> h : y.v * (20 * ↑n - Problem.meanLeast n) ≤ a * ↑n  ⊢ (20 * y.v - a) * ↑n ≤ y.v * Problem.meanLeast n -/ linear_combination h

theorem value_le {a : ℝ} (h : ∀ᶠ n : ℕ in atTop, a * n ≤ y.v * gain n) : a ≤ y.v * (20 - value) := by
  rw [← div_le_iff₀' y.pos, le_sub_comm]
  --> ⊢ value ≤ 20 - a / y.v
  refine limsup_le_of_le (isCoboundedUnder_le_of_le _ fun n => (mean_mem n).1) ?_
  --> ⊢ ∀ᶠ (n : ℕ) in atTop, Problem.meanLeast n / ↑n ≤ 20 - a / y.v
  filter_upwards [h, eventually_gt_atTop 0] with n h _
  --> n : ℕ;  h : a * ↑n ≤ y.v * gain n;  a✝ : 0 < n
  unfold gain at h; field_simp; /-> h : a * ↑n ≤ y.v * (20 * ↑n - Problem.meanLeast n)  ⊢ Problem.meanLeast n * y.v ≤ ↑n * (20 * y.v - a) -/ linear_combination h

theorem exists_small {p : ℝ → Prop} (h : ∀ᶠ δ in 𝓝 0, p δ) (a b : ℝ) (_ : 0 < a := by nice) (_ : 0 < b := by nice) : ∃ δ > 0, δ ≤ a ∧ δ ≤ b ∧ p δ :=
  (Eventually.and (ge_mem_nhds ‹_›) (.and (ge_mem_nhds ‹_›) h)).exists_gt

/-- The interpolation bound. -/
theorem le_Phi (μ : SM Sv) [Pos μ] : y.v * (20 - value) ≤ Phi y μ := by
  refine le_of_small (2 + 6 * vertFE μ) fun η h0 => value_ge y ?_
  --> η : ℝ;  h0 : 0 < η  ⊢ ∀ᶠ (n : ℕ) in atTop, y.v * gain n ≤ (Phi y μ + η * (2 + 6 * vertFE μ)) * ↑n
  obtain ⟨δ, d0, d1, d2, h⟩ := exists_small ((Continuous.tendsto' (f := fun δ : ℝ => (1 - δ) * ((1 - δ) * (1 - 4 * δ))) (by nice) _ _ (by simp)).eventually (model y h0)) η (1 / 4)
  --> δ : ℝ;  d0 : δ > 0;  d1 : δ ≤ η;  d2 : δ ≤ 1 / 4
  --> h : (1 - δ) * ((1 - δ) * (1 - 4 * δ)) ≤ 1 → ∀ᶠ (n : ℕ) in atTop, |(↑(pro fun x => y.wt) fun w => ↑(plain n ((1 - δ) * ((1 - δ) * (1 - 4 * δ)) / ↑n)) (optL w)) - y.v * gain n| ≤ η * ↑n
  have d3 : 4 * δ ≤ 1 := by linarith
  have d4 : δ ≤ 1 := by linarith
  obtain ⟨K, K0, K1, K2⟩ := ((eventually_gt_atTop 0).and ((big (3 * (1 + δ)) 1).and (big (60 * (1 + δ) * (1 - 4 * δ)) (δ ^ 2)))).exists
  --> K : ℕ;  K0 : 0 < K;  K1 : 3 * (1 + δ) ≤ 1 * ↑K;  K2 : 60 * (1 + δ) * (1 - 4 * δ) ≤ δ ^ 2 * ↑K
  filter_upwards [h (by nice), eventually_gt_atTop 0, big (1 - 4 * δ) (δ ^ 2), big (20 * K * Lm / δ ^ 2) η] with n h n0 n1 n2
  --> n : ℕ
  --> h : |(↑(pro fun x => y.wt) fun w => ↑(plain n ((1 - δ) * ((1 - δ) * (1 - 4 * δ)) / ↑n)) (optL w)) - y.v * gain n| ≤ η * ↑n
  --> n0 : 0 < n;  n1 : 1 - 4 * δ ≤ δ ^ 2 * ↑n;  n2 : 20 * ↑K * Lm / δ ^ 2 ≤ η * ↑n
  have k : pro (fun _ : Fin (20 * n) => y.wt) (fun w => plain n ((1 - δ) * ((1 - δ) * (1 - 4 * δ)) / n) (optL w)) ≤
      pro (fun _ : Fin (20 * n) => y.wt) fun w => ∑ e, edgeFE (Tv μ).sm (w e) + (3 * (1 + δ) * n * vertFE μ + 20 * K * Lm / δ ^ 2) := by
    pw w
    --> w : Fin (20 * n) → Pt
    --> ⊢ ↑(plain n ((1 - δ) * ((1 - δ) * (1 - 4 * δ)) / ↑n)) (optL w) ≤ ∑ e, edgeFE (↑(Tv μ)) (w e) + (3 * (1 + δ) * ↑n * vertFE μ + 20 * ↑K * Lm / δ ^ 2)
    convert plain_le μ w n (K * n) (θ := (1 - 4 * δ) / (δ * n)) (ε := (1 + δ) / K) (R := δ * n) d4 (by nice) ?_ (by nice) (by nice) ?_ ?_ ?_ ?_ using 2
    --> ⊢ plain n … = plain n (δ * ((1 - δ) * ((1 - δ) * ((1 - 4 * δ) / (δ * ↑n)))))
    · congr 1; /-> ⊢ (1 - δ) * ((1 - δ) * (1 - 4 * δ)) / ↑n = δ * ((1 - δ) * ((1 - δ) * ((1 - 4 * δ) / (δ * ↑n)))) -/ field_simp
    --> ⊢ 3 * (1 + δ) * ↑n * vertFE μ + 20 * ↑K * Lm / δ ^ 2 = ↑(K * n) * (3 * ((1 + δ) / ↑K) * vertFE μ + ↑(Fintype.card (Fin (20 * n))) * Lm / (δ * ↑n) ^ 2)
    all_goals push_cast [Fintype.card_fin]; field_simp <;> first | linarith | nlinarith
  --> k : (↑(pro fun x => y.wt) fun w => ↑(plain n ((1 - δ) * ((1 - δ) * (1 - 4 * δ)) / ↑n)) (optL w)) ≤ ↑(pro fun x => y.wt) fun w => ∑ e, edgeFE (↑(Tv μ)) (w e) + (3 * (1 + δ) * ↑n * vertFE μ + 20 * ↑K * Lm / δ ^ 2)
  rw [SM.e_add, SM.e_const, SM.e_sum] at k
  --> k : … ≤ (∑ i, ↑(pro fun x => y.wt) fun x => edgeFE (↑(Tv μ)) (x i)) + …
  nsimp [pro_eval] at k
  --> k : … ≤ ∑ x, ↑y.wt (edgeFE ↑(Tv μ)) + …
  conv at k => rhs; simp [Par.wt]
  --> k : … ≤ 20 * ↑n * (20⁻¹ * ↑y.lam (edgeFE ↑(Tv μ))) + …
  unfold Phi
  --> ⊢ y.v * gain n ≤ (3 * vertFE μ + ↑y.lam (edgeFE ↑(Tv μ)) + η * (2 + 6 * vertFE μ)) * ↑n
  linear_combination k + (abs_le.1 h).1 + n2 + 3 * n * vertFE μ * (d1 + h0.le)

end

section -- Cramer
/-! The lower bound of Cramér's theorem. -/
open MeasureTheory ProbabilityTheory
variable {X K : Type} [MeasurableSpace X] [Fintype K]

theorem cramer (μ : SM X) [Prob μ] (ψ G : X → ℝ) (f : K → X → ℝ) (one : μ ψ = 1) {a b t H : ℝ} (a1 : a < 1) (b1 : 1 < b)
    (ht : t < μ fun x => ψ x * G x) (hH : μ (fun x => ψ x * log (ψ x)) < H) (iG : μ.Int fun x => ψ x * G x) (jf : ∀ k, μ.Int fun x => ψ x * f k x)
    (f0 : ∀ k x, 0 ≤ f k x := by nice) (u : UPos ψ := by nice) :
    ∀ᶠ n : ℕ in atTop, ∃ S : (Fin n → X) → Prop, Measurable S ∧ exp (-(n * H)) ≤ pro (fun _ => μ) (fun x => ind (S x)) ∧ ∀ x, S x →
      n * t ≤ ∑ i, G (x i) ∧ ∀ k, n * (a * μ fun x => ψ x * f k x) ≤ ∑ i, f k (x i) ∧ ∑ i, f k (x i) ≤ n * (b * μ fun x => ψ x * f k x) := by
  let m := μ.m.withDensity fun x => .ofReal (ψ x)
  have e {g : X → ℝ} (i : μ.Int fun x => ψ x * g x) : Measurable g ∧ Integrable g m ∧ ∫ x, g x ∂m = μ fun x => ψ x * g x := by
    refine ⟨by simpa [(u.pos _).ne'] using HDiv.hDiv.meas i.1 u.1.1, ?_⟩
    --> ⊢ Integrable g m ∧ ∫ (x : X), g x ∂m = ↑μ fun x => ψ x * g x
    rw [integrable_withDensity_iff_integrable_smul' u.1.1.ennreal_ofReal (by simp), integral_withDensity_eq_integral_toReal_smul u.1.1.ennreal_ofReal (by simp)]
    --> ⊢ Integrable (fun x => (ENNReal.ofReal (ψ x)).toReal • g x) μ.m ∧ ∫ (x : X), (ENNReal.ofReal (ψ x)).toReal • g x ∂μ.m = ↑μ fun x => ψ x * g x
    simp [(u.pos _).le, i.int, i.eq]
  have : IsProbabilityMeasure m := isProbabilityMeasure_iff_real.2 (by simpa [one] using (e (g := fun _ => 1) μ.int).2.2)
  let P := Measure.infinitePi fun _ : ℕ => m
  have p (i : ℕ) := measurePreserving_eval_infinitePi (fun _ => m) i
  --> p : ∀ (i : ℕ), MeasurePreserving (Function.eval i) (Measure.infinitePi fun x => m) m
  have lln {g : X → ℝ} (i : μ.Int fun x => ψ x * g x) (s : ℝ) : ∀ᵐ ω ∂P, ∀ᶠ n : ℕ in atTop,
      (s < μ (fun x => ψ x * g x) → n * s ≤ ∑ i : Fin n, g (ω i)) ∧ (μ (fun x => ψ x * g x) < s → ∑ i : Fin n, g (ω i) ≤ n * s) := by
    obtain ⟨a, b, c⟩ := e i
    --> a1 : a✝ < 1;  b1 : 1 < b✝;  a : Measurable g;  b : Integrable g m
    --> c : ∫ (x : X), g x ∂m = ↑μ fun x => ψ x * g x
    have d (i : ℕ) : IdentDistrib (fun ω : ℕ → X => g (ω i)) g P m := .comp (g := id) ⟨(p i).1.aemeasurable, aemeasurable_id, by simpa using (p i).2⟩ a
    filter_upwards [strong_law_ae_real _ ((d 0).integrable_iff.2 b) (fun _ _ => (iIndepFun_infinitePi fun _ => a).indepFun) fun i => (d i).trans (d 0).symm] with ω h
    --> ω : ℕ → X;  h : (fun n => (∑ i ∈ range n, g (ω i)) / ↑n) ~> ∫ (x : ℕ → X), g (x 0) ∂P
    rw [(d 0).integral_eq, c] at h
    --> h : (fun n => (∑ i ∈ range n, g (ω i)) / ↑n) ~> ↑μ fun x => ψ x * g x
    filter_upwards [eventually_imp_distrib_left.2 (h.eventually_const_le (u := s)), eventually_imp_distrib_left.2 (h.eventually_le_const (u := s)), eventually_gt_atTop 0] with n h k _
    --> a1 : a✝¹ < 1;  n : ℕ;  h : (s < ↑μ fun x => ψ x * g x) → s ≤ (∑ i ∈ range n, g (ω i)) / ↑n
    --> k : (↑μ fun x => ψ x * g x) < s → (∑ i ∈ range n, g (ω i)) / ↑n ≤ s;  a✝ : 0 < n
    rw [← le_div_iff₀' (by nice), ← div_le_iff₀' (by nice), ← sum_range fun i => g (ω i)]; /-> ⊢ ((s < ↑μ fun x => ψ x * g x) → s ≤ (∑ i ∈ range n, g (ω i)) / ↑n) ∧ ((↑μ fun x => ψ x * g x) < s → (∑ i ∈ range n, g (ω i)) / ↑n ≤ s) -/ exact ⟨h, k⟩
  obtain ⟨H', h1, h2⟩ := exists_between hH
  --> H' : ℝ;  h1 : (↑μ fun x => ψ x * log (ψ x)) < H';  h2 : H' < H
  let S (n) (x : Fin n → X) := ∑ i, log (ψ (x i)) ≤ n * H' ∧ n * t ≤ ∑ i, G (x i) ∧
    ∀ k, n * (a * μ fun x => ψ x * f k x) ≤ ∑ i, f k (x i) ∧ ∑ i, f k (x i) ≤ n * (b * μ fun x => ψ x * f k x)
  have ms (n) : Measurable (S n) := by have := (e iG).1; have := fun k => (e (jf k)).1; /-> this✝ : Measurable G;  this : ∀ (k : K), Measurable (f k) -/ nice
  have ae : ∀ᵐ ω ∂P, ∀ᶠ n in atTop, S n (ω ·) := by
    simp only [S, eventually_and, eventually_all]
    --> ⊢ (∀ᵐ (x : ℕ → X) ∂P, ∀ᶠ (x_1 : ℕ) in atTop, ∑ x_2, log (ψ (x ↑x_2)) ≤ ↑x_1 * H') ∧ (∀ᵐ (x : ℕ → X) ∂P, ∀ᶠ (x_1 : ℕ) in atTop, ↑x_1 * t ≤ ∑ x_2, G (x ↑x_2)) ∧ ∀ (i : K), (∀ᵐ (x : ℕ → X) ∂P, ∀ᶠ (x_1 : ℕ) in atTop, ↑x_1 * (a * ↑μ fun x => ψ x * f i x) ≤ ∑ x_2, f i (x ↑x_2)) ∧ ∀ᵐ (x : ℕ → X) ∂P, ∀ᶠ (x_1 : ℕ) in atTop, ∑ x_2, f i (x ↑x_2) ≤ ↑x_1 * (b * ↑μ fun x => ψ x * f i x)
    refine ⟨(lln μ.int _).mono fun _ h => h.mono fun _ h => h.2 h1, (lln iG _).mono fun _ h => h.mono fun _ h => h.1 ht, fun k => ?_⟩
    --> k : K
    --> ⊢ (∀ᵐ (x : ℕ → X) ∂P, ∀ᶠ (x_1 : ℕ) in atTop, ↑x_1 * (a * ↑μ fun x => ψ x * f k x) ≤ ∑ x_2, f k (x ↑x_2)) ∧ ∀ᵐ (x : ℕ → X) ∂P, ∀ᶠ (x_1 : ℕ) in atTop, ∑ x_2, f k (x ↑x_2) ≤ ↑x_1 * (b * ↑μ fun x => ψ x * f k x)
    obtain ⟨-, i, c⟩ := e (jf k)
    --> i : Integrable (f k) m;  c : ∫ (x : X), f k x ∂m = ↑μ fun x => ψ x * f k x
    obtain z | z := ((integral_nonneg (f0 k)).trans_eq c).eq_or_lt
    --> z : 0 = ↑μ fun x => ψ x * f k x
    · have := ae_all_iff.2 fun j => (p j).quasiMeasurePreserving.ae ((integral_eq_zero_iff_of_nonneg (f0 k) i).1 (c.trans z.symm))
      --> this : ∀ᵐ (a : ℕ → X) ∂Measure.infinitePi fun x => m, ∀ (i : ℕ), f k (Function.eval i a) = 0 (Function.eval i a)
      constructor <;> filter_upwards [this] with ω h <;> simp [← z, h]
    --> z : 0 < ↑μ fun x => ψ x * f k x
    exact ⟨(lln (jf k) _).mono fun _ h => h.mono fun _ h => h.1 (mul_lt_of_lt_one_left z a1),
      (lln (jf k) _).mono fun _ h => h.mono fun _ h => h.2 (lt_mul_of_one_lt_left z b1)⟩
  have lim := tendsto_integral_of_dominated_convergence (F := fun n ω => ind (S n (ω ·))) (f := fun _ => 1) (μ := P) _
    (fun _ => Measurable.aestronglyMeasurable (by nice)) (integrable_const 1) (by simp [abs.le])
    (ae.mono fun _ h => tendsto_nhds_of_eventually_eq (h.mono fun _ => ind_pos))
  --> lim : (fun n => ∫ (a : ℕ → X), ind (S n fun x => a ↑x) ∂P) ~> ∫ (a : ℕ → X), 1 ∂P
  filter_upwards [lim.eventually_const_le (u := exp (-1)) (by simp), big 1 (H - H')] with n l k
  --> n : ℕ;  l : exp (-1) ≤ ∫ (a : ℕ → X), ind (S n fun x => a ↑x) ∂P;  k : 1 ≤ (H - H') * ↑n
  refine ⟨S n, ms n, le_of_mul_le_mul_right ?_ (Real.exp_pos (n * H')), fun _ h => h.2⟩
  --> ⊢ exp (-(↑n * H)) * exp (↑n * H') ≤ (↑(pro fun x => μ) fun x => ind (S n x)) * exp (↑n * H')
  calc _ ≤ exp (-1) := by rw [← Real.exp_add]; gcongr; /-> ⊢ -(↑n * H) + ↑n * H' ≤ -1 -/ linear_combination k
    _ ≤ _ := l
    _ = pro (fun _ => .ofM m) fun x => ind (S n x) := by
      … (left out)
        integral_map (Measurable.aemeasurable (by nice)) (Measurable.aestronglyMeasurable (by nice))]
    _ ≤ _ := by
      rw [← pro_dens (fun _ => μ) _ (fun _ => ψ) (fun _ x => x) _ fun _ g _ => by rw [SM.ofM_apply, (e μ.int).2.2]]
      --> ⊢ (↑(pro fun x => μ) fun x => (∏ i, ψ (x i)) * ind (S n fun i => x i)) ≤ …
      pw x; by_cases h : S n x <;> simp [h]
      --> x : Fin n → X;  h : S n x  ⊢ ∏ i, ψ (x i) ≤ exp (↑n * H')
      grw [← h.1]; /-> ⊢ ∏ i, ψ (x i) ≤ exp (∑ i, log (ψ (x i))) -/ nsimp [Real.exp_sum, Real.exp_log, le_refl]

end

section -- Order
/-! The convex order on typed laws. -/

section
variable {M : Type} [MeasurableSpace M] [TopologicalSpace M] [CommMonoid M] [Msg M] (μ μ' : SM M) [Pos μ] [Pos μ']

def sh (φ : M → ℝ) (m : M) : ℝ := μ fun x => φ (x * m)
def cpow (n : ℕ) : SM M := (iid μ n).map List.prod

theorem cpow_succ (n) {φ : M → ℝ} (_ : Nice φ := by nice) : cpow μ (n + 1) φ = cpow μ n (sh μ φ) := by
  simp only [cpow, SM.map_apply, sh]; rw [iid_succ ..]; /-> ⊢ (↑μ fun x => ↑(iid μ n) fun l => φ (x :: l).prod) = ↑(iid μ n) fun x => ↑μ fun x_1 => φ (x_1 * x.prod) -/ exact SM.swap ..

theorem sh_comm (μ μ' : SM M) {φ : M → ℝ} (_ : Nice φ := by nice) : sh μ (sh μ' φ) = sh μ' (sh μ φ) := by
  ext m; unfold sh; pw a b; /-> m a b : M  ⊢ φ (b * (a * m)) = φ (a * (b * m)) -/ rw [mul_left_comm]

theorem Tv_compare (C : (M → ℝ) → Prop) (c0 : ∀ φ, C φ → 0 ≤ φ 1) (c : ∀ φ, Nice φ → C φ → C (sh μ φ)) (c' : ∀ φ, Nice φ → C φ → C (sh μ' φ))
    (e : μ (fun _ => 1) = μ' fun _ => 1) (φ : M → ℝ) (n : Nice φ := by nice) :
    (C (sh (μ - μ') φ) → Tv μ' φ ≤ Tv μ φ) ∧ (C (sh (μ - μ') (sh (μ - μ') φ)) → Tv μ φ - Tv μ' φ ≤ Tv μ (sh (μ - μ') φ)) ∧ (C φ → 0 ≤ Tv μ' φ) := by
  have d (k φ) : cpow μ' k (sh (μ - μ') φ) = cpow μ' k (sh μ φ) - cpow μ' k (sh μ' φ) := SM.e_sub ..
  have h (k) : ∀ φ, Nice φ → (C φ → 0 ≤ cpow μ' k φ) ∧ (C (sh (μ - μ') φ) → cpow μ' k φ ≤ cpow μ k φ) ∧
      (C (sh (μ - μ') (sh (μ - μ') φ)) → cpow μ k φ - cpow μ' k φ ≤ k * cpow μ (k - 1) (sh (μ - μ') φ)) := by
    induction k <;> intro φ n
    --> n✝ : Nice φ✝
    --> ⊢ (C φ → 0 ≤ ↑(cpow μ' 0) φ) ∧ (C (sh (μ - μ') φ) → ↑(cpow μ' 0) φ ≤ ↑(cpow μ 0) φ) ∧ (C (sh (μ - μ') (sh (μ - μ') φ)) → ↑(cpow μ 0) φ - ↑(cpow μ' 0) φ ≤ ↑0 * ↑(cpow μ (0 - 1)) (sh (μ - μ') φ))
    case zero => simpa [cpow] using c0 φ
    --> n✝¹ : Nice φ✝
    --> a✝ : ∀ (φ : M → ℝ), Nice φ → (C φ → 0 ≤ ↑(cpow μ' n✝) φ) ∧ (C (sh (μ - μ') φ) → ↑(cpow μ' n✝) φ ≤ ↑(cpow μ n✝) φ) ∧ (C (sh (μ - μ') (sh (μ - μ') φ)) → ↑(cpow μ n✝) φ - ↑(cpow μ' n✝) φ ≤ ↑n✝ * ↑(cpow μ (n✝ - 1)) (sh (μ - μ') φ))
    --> ⊢ (C φ → 0 ≤ ↑(cpow μ' (n✝ + 1)) φ) ∧ (C (sh (μ - μ') φ) → ↑(cpow μ' (n✝ + 1)) φ ≤ ↑(cpow μ (n✝ + 1)) φ) ∧ (C (sh (μ - μ') (sh (μ - μ') φ)) → ↑(cpow μ (n✝ + 1)) φ - ↑(cpow μ' (n✝ + 1)) φ ≤ ↑(n✝ + 1) * ↑(cpow μ (n✝ + 1 - 1)) (sh (μ - μ') φ))
    case succ k ih =>
    --> ih : ∀ (φ : M → ℝ), Nice φ → (C φ → 0 ≤ ↑(cpow μ' k) φ) ∧ (C (sh (μ - μ') φ) → ↑(cpow μ' k) φ ≤ ↑(cpow μ k) φ) ∧ (C (sh (μ - μ') (sh (μ - μ') φ)) → ↑(cpow μ k) φ - ↑(cpow μ' k) φ ≤ ↑k * ↑(cpow μ (k - 1)) (sh (μ - μ') φ))
    --> ⊢ (C φ → 0 ≤ ↑(cpow μ' (k + 1)) φ) ∧ (C (sh (μ - μ') φ) → ↑(cpow μ' (k + 1)) φ ≤ ↑(cpow μ (k + 1)) φ) ∧ (C (sh (μ - μ') (sh (μ - μ') φ)) → ↑(cpow μ (k + 1)) φ - ↑(cpow μ' (k + 1)) φ ≤ ↑(k + 1) * ↑(cpow μ (k + 1 - 1)) (sh (μ - μ') φ))
    have a := (ih (sh μ φ) (by nice)).2
    --> a : (C (sh (μ - μ') (sh μ φ)) → ↑(cpow μ' k) (sh μ φ) ≤ ↑(cpow μ k) (sh μ φ)) ∧ (C (sh (μ - μ') (sh (μ - μ') (sh μ φ))) → ↑(cpow μ k) (sh μ φ) - ↑(cpow μ' k) (sh μ φ) ≤ ↑k * ↑(cpow μ (k - 1)) (sh (μ - μ') (sh μ φ)))
    have b := ih (sh (μ - μ') φ) (by nice)
    --> b : (C (sh (μ - μ') φ) → 0 ≤ ↑(cpow μ' k) (sh (μ - μ') φ)) ∧ (C (sh (μ - μ') (sh (μ - μ') φ)) → ↑(cpow μ' k) (sh (μ - μ') φ) ≤ ↑(cpow μ k) (sh (μ - μ') φ)) ∧ (C (sh (μ - μ') (sh (μ - μ') (sh (μ - μ') φ))) → ↑(cpow μ k) (sh (μ - μ') φ) - ↑(cpow μ' k) (sh (μ - μ') φ) ≤ ↑k * ↑(cpow μ (k - 1)) (sh (μ - μ') (sh (μ - μ') φ)))
    rw [sh_comm _ μ, sh_comm _ μ] at a
    --> a : (C (sh μ (sh (μ - μ') φ)) → …) ∧ (C (sh μ (sh (μ - μ') (sh (μ - μ') φ))) → … ≤ ↑k * ↑(cpow μ (k - 1)) (sh μ (sh (μ - μ') φ)))
    rw [cpow_succ .., cpow_succ ..]
    --> ⊢ (C φ → 0 ≤ ↑(cpow μ' k) (sh μ' φ)) ∧ (C (sh (μ - μ') φ) → ↑(cpow μ' k) (sh μ' φ) ≤ ↑(cpow μ k) (sh μ φ)) ∧ (C (sh (μ - μ') (sh (μ - μ') φ)) → ↑(cpow μ k) (sh μ φ) - ↑(cpow μ' k) (sh μ' φ) ≤ …)
    refine ⟨fun h => (ih _ (by nice)).1 (c' φ n h), fun h => by linear_combination a.1 (c _ (by nice) h) + b.1 h + d k φ, fun h => ?_⟩
    --> h : C (sh (μ - μ') (sh (μ - μ') φ))
    --> ⊢ ↑(cpow μ k) (sh μ φ) - ↑(cpow μ' k) (sh μ' φ) ≤ ↑(k + 1) * ↑(cpow μ (k + 1 - 1)) (sh (μ - μ') φ)
    have : k * cpow μ (k - 1) (sh μ (sh (μ - μ') φ)) = k * cpow μ k (sh (μ - μ') φ) := by cases k; simp; rw [cpow_succ ..]; rfl
    push_cast
    --> ⊢ ↑(cpow μ k) (sh μ φ) - ↑(cpow μ' k) (sh μ' φ) ≤ (↑k + 1) * ↑(cpow μ k) (sh (μ - μ') φ)
    linear_combination a.2 (c _ (by nice) h) + b.2.1 h - d k φ + this
  have a := poi_hasSum μ (f := fun l => φ l.prod)
  --> a : HasSum (fun n => (↑(iid μ n) fun l => φ l.prod) / ↑n.factorial) (exp (↑μ fun x => 1) * ↑(poi μ) fun l => φ l.prod)
  have b := poi_hasSum μ' (f := fun l => φ l.prod)
  --> b : HasSum (fun n => (↑(iid μ' n) fun l => φ l.prod) / ↑n.factorial) (exp (↑μ' fun x => 1) * ↑(poi μ') fun l => φ l.prod)
  rw [← e] at b
  --> b : HasSum … (exp (↑μ fun x => 1) * ↑(poi μ') fun l => φ l.prod)
  nsimp [Tv_apply]
  --> ⊢ (C (sh (μ - μ') φ) → (↑(poi μ') fun l => φ l.prod) ≤ ↑(poi μ) fun l => φ l.prod) ∧ (C (sh (μ - μ') (sh (μ - μ') φ)) → ((↑(poi μ) fun l => φ l.prod) - ↑(poi μ') fun l => φ l.prod) ≤ ↑(poi μ) fun l => sh (μ - μ') φ l.prod) ∧ (C φ → 0 ≤ ↑(poi μ') fun l => φ l.prod)
  and_intros <;> refine fun p => le_of_mul_le_mul_left ?_ (Real.exp_pos (μ fun _ => 1))
  --> p : C (sh (μ - μ') φ)
  --> ⊢ (exp (↑μ fun x => 1) * ↑(poi μ') fun l => φ l.prod) ≤ exp (↑μ fun x => 1) * ↑(poi μ) fun l => φ l.prod
  · exact hasSum_le (fun k => div_le_div_of_nonneg_right ((h k φ n).2.1 p) (by nice)) b a
  --> p : C (sh (μ - μ') (sh (μ - μ') φ))  ⊢ exp (↑μ fun x => 1) * … ≤ exp (↑μ fun x => 1) * …
  · rw [mul_sub]
    --> ⊢ ((exp (↑μ fun x => 1) * ↑(poi μ) fun l => φ l.prod) - exp (↑μ fun x => 1) * ↑(poi μ') fun l => φ l.prod) ≤ …
    exact hasSum_le (fun k => by rw [← sub_div]; gcongr ?_ / _; exact (h k φ n).2.2 p) (a.sub b) (poi_shift μ fun l => sh (μ - μ') φ l.prod)
  --> p : C φ  ⊢ exp (↑μ fun x => 1) * 0 ≤ exp (↑μ fun x => 1) * ↑(poi μ') fun l => φ l.prod
  · exact (mul_zero _).trans_le (b.nonneg fun k => div_nonneg ((h k φ n).1 p) (by nice))
end

/-- A multiple of a law minus the point mass at its mean. -/
structure Gen (δ : SM Sv) (F : Sv) : Prop where
  lin : ∀ g, Nice g → δ (fun G => G g) = 0
  nn : ∀ f, Nice f → (∀ G, 0 ≤ f G) → f F = 0 → 0 ≤ δ f

/-- Convex in the posterior. -/
structure Cvx (φ : Ty → ℝ) : Prop where
  cont : Continuous φ
  nn : ∀ B δ F, Gen δ F → 0 ≤ δ fun G => φ (B, G)

def Cone (Δ : SM Ty) : Prop := ∀ φ, Cvx φ → 0 ≤ Δ φ
def CLe (a b : SM Ty) : Prop := ∀ φ, Cvx φ → a φ ≤ b φ
infix:50 " ⊑ " => CLe

variable {φ : Ty → ℝ} {Δ Δ' a b c d : SM Ty} (y : Par)

theorem CLe.cone (h : a ⊑ b) : Cone (b - a) := fun φ c => sub_nonneg.2 (h φ c)
@[refl] theorem CLe.rfl : a ⊑ a := fun _ _ => le_rfl
theorem CLe.trans (h : a ⊑ b) (k : b ⊑ c) : a ⊑ c := fun φ c => (h φ c).trans (k φ c)

theorem Cvx.of_tangent (g : Ty → Pt → ℝ) (h : ∀ B F G : Sv, φ (B, F) + G (g (B, F)) - F (g (B, F)) ≤ φ (B, G))
    (c : Continuous φ := by nice) (n : ∀ p, Nice (g p) := by nice) : Cvx φ :=
  ⟨c, fun B δ F k => by
    --> ⊢ 0 ≤ ↑δ fun G => φ (B, G)
    have z (c : ℝ) : δ (fun _ => c) = 0 := by simpa using k.lin (fun _ => c) (by nice)
    --> z : ∀ (c : ℝ), (↑δ fun x => c) = 0
    simpa [z, k.lin _ (n _)] using k.nn _ (by nice) (fun G => sub_nonneg.2 (h B F G)) (by simp)⟩

theorem Cvx.lin (k : Sv → Pt → ℝ) (_ : Cont₂ k := by nice) : Cvx fun p => p.2 (k p.1) := .of_tangent (fun p => k p.1) (by simp)

theorem Cone.lin (h : Cone Δ) (k : Sv → Pt → ℝ) (n : Nice₂ k := by nice) : Δ (fun p => p.2 (k p.1)) = 0 := by
  suffices Δ.bind (fun p => p.2.sm.map (p.1, ·)) ≡ (0 : ℝ) • .dirac 1 by simpa using this.eq n
  refine .of_cont fun f _ => le_antisymm ?_ ?_
  --> f : Sv × Pt → ℝ;  x✝ : Continuous f
  --> ⊢ ↑(Δ.bind (fun p => (↑p.2).map (fun x => (p.1, x)) ⋯) ⋯) f ≤ ↑(0 • SM.dirac 1) f
  · simpa using h _ (.lin fun B x => -f (B, x))
  --> f : Sv × Pt → ℝ;  x✝ : Continuous f
  --> ⊢ ↑(0 • SM.dirac 1) f ≤ ↑(Δ.bind (fun p => (↑p.2).map (fun x => (p.1, x)) ⋯) ⋯) f
  · simpa using h _ (.lin fun B x => f (B, x))

theorem Cone.fst (h : Cone Δ) (f : Sv → ℝ) (n : Nice f := by nice) : Δ (fun p => f p.1) = 0 := by simpa using h.lin fun B _ => f B

theorem Cvx.comp (h : Cvx φ) (w : Sv → ℝ) (m : Sv → Sv) (L : Pt → SM Pt) (e : ∀ G g, Nice g → w G * m G g = G (L · g)) (B) {δ F} (k : Gen δ F)
    (_ : Nice w := by nice) (_ : ∀ G, 0 ≤ w G := by nice) (_ : Measurable m := by nice) (_ : Kern L := by nice) : 0 ≤ δ fun G => w G * φ (B, m G) :=
  h.nn B ((δ.dens w).map m) (m F) ⟨fun g n => (δ.congr (e · g n)).trans (k.lin _ (by nice)), fun f _ _ z => k.nn _ (by nice) (by nice) (by simp [z])⟩

theorem Cvx.mul (h : Cvx φ) (q : Ty) : Cvx fun p => φ (p * q) :=
  have := h.1; ⟨by nice, fun B δ F k => by
    --> ⊢ 0 ≤ ↑δ fun G => φ ((B, G) * q)
    simpa [Prod.mul_def] using h.comp (fun _ => 1) (· * q.2) (fun x => q.2.sm.map (x * ·)) (by simp +contextual [PM.mul_apply]) (B * q.1) k⟩

theorem Cvx.edge (h : Cvx φ) (l) (q : Ty) : Cvx fun p => tau p * φ (edge l p q) :=
  have := h.1; ⟨by nice, fun B δ F k => by
    --> ⊢ 0 ≤ ↑δ fun G => tau (B, G) * φ (Msg.edge l (B, G) q)
    have := h.comp PM.Z (Msg.edge l · q.2) (fun x => x.v • q.2.tilt.map (Msg.edge l x)) (fun G g _ => by
      --> G : Sv;  g : Pt → ℝ;  x✝ : Nice g
      --> ⊢ PM.Z G * ↑↑(Msg.edge l G q.2) g = ↑↑G fun x => ↑(x.v • (PM.tilt q.2).map (Msg.edge l x) ⋯) g
      rw [PM.edge_apply .., PM.tilt_apply, mul_div_cancel₀ _ G.Z_ne]; rfl) (Msg.edge l B q.1) k
    --> this : 0 ≤ ↑δ fun G => PM.Z G * φ (Msg.edge l B q.1, Msg.edge l G q.2)
    simp only [tau, div_mul_eq_mul_div, SM.e_div, edge_mk]; /-> ⊢ 0 ≤ (↑δ fun x => PM.Z x * φ (Msg.edge l B q.1, Msg.edge l x q.2)) / PM.Z B -/ nice⟩

theorem Gen.Z_mul {δ F} (h : Gen δ F) (G : Sv) : δ (fun F => (F * G).Z) = 0 := by simp only [PM.Z_mul]; /-> ⊢ (↑δ fun F => ↑↑F fun x => ↑↑G fun y => max x.v y.v) = 0 -/ exact h.lin _ (by nice)

theorem Cone.cvx_ent (h : Cone Δ) : Cvx (sh Δ ent) := by
  refine ⟨by nice, fun B δ G₀ k => (h (fun p => δ fun G => ent (p * (B, G))) ⟨by nice, fun A γ F₀ j => ?_⟩).trans_eq (SM.swap ..)⟩
  --> B : Sv;  δ : SM Sv;  G₀ : Sv;  k : Gen δ G₀;  A : Sv;  γ : SM Sv;  F₀ : Sv;  j : Gen γ F₀
  --> ⊢ 0 ≤ ↑γ fun G => ↑δ fun G_1 => ent ((A, G) * (B, G_1))
  let J (F G : Sv) := (F * G).Z / (A * B).Z
  have a (G) : γ (J · G) = 0 := by simp [J, j.Z_mul]
  have b (F) : δ (J F) = 0 := by simp [J, mul_comm F, k.Z_mul]
  have := j.nn (fun F => δ fun G => J F G * (log (J F G) - log (J F G₀ * J F₀ G / J F₀ G₀)) - (J F G - J F G₀ * J F₀ G / J F₀ G₀)) (by nice)
    (fun F => k.nn _ (by nice) (fun G => sub_nonneg.2 sub_le_mul_log) (by simp [J])) (by simp [J])
  --> this : 0 ≤ ↑γ fun F => ↑δ fun G => J F G * (log (J F G) - log (J F G₀ * J F₀ G / J F₀ G₀)) - (J F G - J F G₀ * J F₀ G / J F₀ G₀)
  nsimp [Real.log_div, Real.log_mul, mul_sub, mul_add, SM.e_sub, SM.e_add] at this
  --> this : 0 ≤ (↑γ fun x => ↑δ fun x_1 => J x x_1 * log (J x x_1)) - (((↑γ fun x => ↑δ fun x_1 => J x x_1 * log (J x G₀)) + ↑γ fun x => ↑δ fun x_1 => J x x_1 * log (J F₀ x_1)) - ↑γ fun x => ↑δ fun x_1 => J x x_1 * log (J F₀ G₀)) - ((↑γ fun x => ↑δ (J x)) - ↑γ fun x => ↑δ fun x_1 => J x G₀ * J F₀ x_1 / J F₀ G₀)
  rw [γ.swap δ (k := fun F G => J F G * log (J F₀ G))] at this
  --> this : 0 ≤ … - ((… + ↑δ fun y => ↑γ fun x => J x y * log (J F₀ y)) - …) - …
  simp [a, b] at this
  --> this : 0 ≤ ↑γ fun x => ↑δ fun x_1 => J x x_1 * log (J x x_1)
  exact this

theorem Cone.tau_mul (h : Cone Δ) (q : Ty) : Δ (fun p => tau (q * p)) = 0 := by
  simpa [tau, mul_comm q, PM.Z_mul _ q.2] using h.lin fun B x => q.2 (fun z => max x.v z.v) / (B * q.1).Z

def lk (a b : SM Ty) : ℝ := a fun p => b (link p)

theorem Cone.lk_eq (h : Cone Δ) (a : SM Ty) : lk a Δ = a (sh Δ ent) := by
  unfold lk link sh; pw p; simp only [SM.e_sub, SM.e_cmul, h.tau_mul]; /-> p : Ty  ⊢ (↑Δ fun x => ent (p * x)) - log (tau p) * 0 = ↑Δ fun x => ent (x * p) -/ simp [mul_comm p]

theorem lk_sub : lk (a - b) c = lk a c - lk b c := rfl
theorem lk_sub' : lk a (b - c) = lk a b - lk a c := a.e_sub ..

theorem Cone.lk_nn (h : Cone Δ) (k : Cone Δ') : 0 ≤ lk Δ Δ' := k.lk_eq Δ ▸ h _ k.cvx_ent

theorem Tt_comm (a b : SM Ty) : Tt y a b ≡ Tt y b a := Te_comm ..

theorem Cone.Tt (h : Cone Δ) (a : SM Ty) [Pos a] : Cone (Tt y Δ a) := fun φ c => by
  --> ⊢ 0 ≤ ↑(_root_.Tt y Δ a) φ
  have := c.1
  --> this : Continuous φ
  rw [Tt_apply]; pw l (q : a)
  --> l : Pt;  q : Ty  ⊢ 0 ≤ ↑Δ fun p => tau p * (tau q * φ (edge l p q))
  refine (mul_nonneg (tau.pos q).le (h _ (c.edge l q))).trans_eq ?_
  --> ⊢ (tau q * ↑Δ fun p => tau p * φ (edge l p q)) = ↑Δ fun p => tau p * (tau q * φ (edge l p q))
  pw p; /-> p : Ty  ⊢ tau q * (tau p * φ (edge l p q)) = tau p * (tau q * φ (edge l p q)) -/ ring

theorem CLe.Tt [Pos a] [Pos b] (h : a ⊑ b) : Tt y a a ⊑ Tt y b b := fun φ c => by
  --> ⊢ ↑(_root_.Tt y a a) φ ≤ ↑(_root_.Tt y b b) φ
  have := c.1
  --> this : Continuous φ
  have e := (Tt_comm y a b).eq (f := φ)
  --> e : ↑(_root_.Tt y a b) φ = ↑(_root_.Tt y b a) φ
  have := h.cone.Tt y (a + b) φ c
  --> this : 0 ≤ ↑(_root_.Tt y (b - a) (a + b)) φ
  simp only [Tt_apply, SM.sub_apply, SM.add_apply, mul_add, SM.e_add, SM.e_sub] at *
  --> e : (↑y.lam fun l => ↑a fun p => tau p * ↑b fun q => tau q * φ (edge l p q)) = ↑y.lam fun l => ↑b fun p => tau p * ↑a fun q => tau q * φ (edge l p q)
  --> this : 0 ≤ ((↑y.lam fun x => ↑b fun x_1 => tau x_1 * ↑a fun q => tau q * φ (edge x x_1 q)) - ↑y.lam fun x => ↑a fun x_1 => tau x_1 * ↑a fun q => tau q * φ (edge x x_1 q)) + ((↑y.lam fun x => ↑b fun x_1 => tau x_1 * ↑b fun q => tau q * φ (edge x x_1 q)) - ↑y.lam fun x => ↑a fun x_1 => tau x_1 * ↑b fun q => tau q * φ (edge x x_1 q))
  --> ⊢ (↑y.lam fun l => ↑a fun p => tau p * ↑a fun q => tau q * φ (edge l p q)) ≤ ↑y.lam fun l => ↑b fun p => tau p * ↑b fun q => tau q * φ (edge l p q)
  linear_combination this - e

theorem CLe.mass (h : a ⊑ b) : b (fun _ => 1) = a fun _ => 1 := sub_eq_zero.1 (h.cone.fst fun _ => 1)

theorem CLe.Tv_ent [Pos a] [Pos b] (h : a ⊑ b) : Tv b ent - Tv a ent ≤ lk (Tv b).sm (b - a) :=
  h.cone.lk_eq _ ▸ (Tv_compare b a (∀ p, 0 ≤ · p) (by nice) (by nice) (by nice) h.mass ent).2.1 fun p => h.cone _ (h.cone.cvx_ent.mul p)

theorem CLe.Tv [Pos a] [Pos b] (h : a ⊑ b) : (Tv a).sm ⊑ (Tv b).sm := fun φ c =>
  have := c.1; (Tv_compare b a (∀ p, 0 ≤ · p) (by nice) (by nice) (by nice) h.mass φ).1 fun p => h.cone _ (c.mul p)

def kap (l : Pt) (p q r : Ty) : ℝ := KK l p.2 q.2 r.2 / KK l p.1 q.1 r.1

theorem tau_edge (l p q r) : tau (p * edge l q r) = kap l p q r / (tau q * tau r) := by
  simp only [tau, kap, Prod.fst_mul, Prod.snd_mul, edge_mk, Z_mul_edge]; /-> ⊢ KK l p.2 q.2 r.2 / (PM.Z q.2 * PM.Z r.2) / (KK l p.1 q.1 r.1 / (PM.Z q.1 * PM.Z r.1)) = KK l p.2 q.2 r.2 / KK l p.1 q.1 r.1 / (PM.Z q.2 / PM.Z q.1 * (PM.Z r.2 / PM.Z r.1)) -/ field_simp

theorem lk_Tt (a b c : SM Ty) : lk a (Tt y b c) =
    y.lam fun l => a fun p => b fun q => c fun r => kap l p q r * (log (kap l p q r) - log (tau p) - log (tau q) - log (tau r)) := by
  simp only [lk, Tt_apply]; pw p l q r
  --> p : Ty;  l : Pt;  q r : Ty  ⊢ tau q * (tau r * link p (edge l q r)) = …
  nsimp [link, ent, tau_edge, Real.log_div, Real.log_mul]; /-> ⊢ tau q * (tau r * (kap l p q r / (tau q * tau r) * (log (kap l p q r) - (log (tau q) + log (tau r))) - log (tau p) * (kap l p q r / (tau q * tau r)))) = … -/ field

theorem lk_comm (a b c : SM Ty) : lk a (Tt y b c) = lk b (Tt y a c) := by
  simp only [lk_Tt]; pw l p q r; rw [sub_right_comm _ (log (tau p)), kap, KK_comm, KK_comm _ p.1]; /-> l : Pt;  p q r : Ty  ⊢ KK l q.2 p.2 r.2 / KK l q.1 p.1 r.1 * (log (KK l q.2 p.2 r.2 / KK l q.1 p.1 r.1) - log (tau q) - log (tau p) - log (tau r)) = kap l q p r * (log (kap l q p r) - log (tau q) - log (tau p) - log (tau r)) -/ rfl

theorem lk_comm' (a b c : SM Ty) : lk a (Tt y b c) = lk a (Tt y c b) := a.congr fun _ => (Tt_comm ..).eq

theorem CLe.cubic [Pos a] [Pos b] (h : a ⊑ b) : lk b (_root_.Tt y b b) - lk a (_root_.Tt y a a) ≤ 3 * lk (b - a) (_root_.Tt y b b) := by
  have e (c d) : lk c (_root_.Tt y (b - a) d) = lk c (_root_.Tt y b d) - lk c (_root_.Tt y a d) := by simp only [lk_comm y c, lk_sub]
  have p := h.cone.lk_nn (h.cone.Tt y a)
  --> p : 0 ≤ lk (b - a) (_root_.Tt y (b - a) a)
  have q := h.cone.lk_nn (h.cone.Tt y b)
  --> q : 0 ≤ lk (b - a) (_root_.Tt y (b - a) b)
  simp only [lk_sub, e, lk_comm' y _ b a, lk_comm y b a] at p q ⊢
  --> p : 0 ≤ lk a (_root_.Tt y b b) - lk a (_root_.Tt y a b) - (lk a (_root_.Tt y a b) - lk a (_root_.Tt y a a))
  --> q : 0 ≤ lk b (_root_.Tt y b b) - lk a (_root_.Tt y b b) - (lk a (_root_.Tt y b b) - lk a (_root_.Tt y a b))
  --> ⊢ lk b (_root_.Tt y b b) - lk a (_root_.Tt y a a) ≤ 3 * (lk b (_root_.Tt y b b) - lk a (_root_.Tt y b b))
  linear_combination p + 2 * q

theorem triv_le_full (ν : PM Sv) : ν.triv.sm ⊑ ν.full.sm := fun φ c => by
  --> ⊢ ↑↑ν.triv φ ≤ ↑↑ν.full φ
  have := c.1
  --> this : Continuous φ
  rw [ν.triv_apply, ν.full_apply]; pw F
  --> F : Sv  ⊢ φ (F, F) ≤ ↑↑F fun x => φ (F, PM.pure x)
  rw [← sub_nonneg]
  --> ⊢ 0 ≤ (↑↑F fun x => φ (F, PM.pure x)) - φ (F, F)
  exact (c.nn F (F.sm.map PM.pure - .dirac F) F ⟨by simp +contextual [PM.pure_apply], fun f _ _ z => by simp [z]; /-> f : Sv → ℝ;  x✝¹ : Nice f;  x✝ : ∀ (G : Sv), 0 ≤ f G;  z : f F = 0  ⊢ 0 ≤ ↑↑F fun x => f (PM.pure x) -/ nice⟩)

theorem eq_of_exp {P Q : PM Ty} (e : ∀ g h : Polynomial ℝ,
    P (fun p => exp (p.1 (g.eval ·.v) + p.2 (h.eval ·.v))) = Q fun p => exp (p.1 (g.eval ·.v) + p.2 (h.eval ·.v))) : P = Q := by
  refine PM.ext (SM.Eqv.of_family (fun f : Ty → ℝ => ∃ g h : Polynomial ℝ, f = fun p => exp (p.1 (g.eval ·.v) + p.2 (h.eval ·.v))) ?_
    ⟨0, 0, by simp⟩ ?_ (fun p q k => ?_) ?_).1
  --> ⊢ ∀ (f : Ty → ℝ), (∃ g h, f = fun p => exp ((↑↑p.1 fun x => Polynomial.eval x.v g) + ↑↑p.2 fun x => Polynomial.eval x.v h)) → Continuous f
  · rintro _ ⟨g, h, rfl⟩; /-> g h : Polynomial ℝ  ⊢ Continuous fun p => exp ((↑↑p.1 fun x => Polynomial.eval x.v g) + ↑↑p.2 fun x => Polynomial.eval x.v h) -/ nice
  --> ⊢ ∀ (f g : Ty → ℝ), (∃ g h, f = fun p => exp ((↑↑p.1 fun x => Polynomial.eval x.v g) + ↑↑p.2 fun x => Polynomial.eval x.v h)) → (∃ g_1 h, g = fun p => exp ((↑↑p.1 fun x => Polynomial.eval x.v g_1) + ↑↑p.2 fun x => Polynomial.eval x.v h)) → ∃ g_1 h, (fun x => f x * g x) = fun p => exp ((↑↑p.1 fun x => Polynomial.eval x.v g_1) + ↑↑p.2 fun x => Polynomial.eval x.v h)
  · rintro _ _ ⟨g, h, rfl⟩ ⟨g', h', rfl⟩
    --> g h g' h' : Polynomial ℝ
    --> ⊢ ∃ g_1 h_1, (fun x => (fun p => …) x * (fun p => exp ((↑↑p.1 fun x => Polynomial.eval x.v g') + ↑↑p.2 fun x => Polynomial.eval x.v h')) x) = fun p => exp (… + ↑↑p.2 fun x => Polynomial.eval x.v h_1)
    exact ⟨g + g', h + h', by simp [← Real.exp_add, add_add_add_comm]⟩
  --> p q : Ty
  --> k : ∀ (f : Ty → ℝ), (∃ g h, f = fun p => exp ((↑↑p.1 fun x => Polynomial.eval x.v g) + ↑↑p.2 fun x => Polynomial.eval x.v h)) → f p = f q
  --> ⊢ p = q
  · ext1 <;> refine PM.ext_poly fun g => ?_
    --> g : Polynomial ℝ  ⊢ (↑↑p.1 fun x => Polynomial.eval x.v g) = ↑↑q.1 fun x => Polynomial.eval x.v g
    · simpa using k _ ⟨g, 0, rfl⟩
    --> g : Polynomial ℝ  ⊢ (↑↑p.2 fun x => Polynomial.eval x.v g) = ↑↑q.2 fun x => Polynomial.eval x.v g
    · simpa using k _ ⟨0, g, rfl⟩
  --> ⊢ ∀ (f : Ty → ℝ), (∃ g h, f = fun p => exp ((↑↑p.1 fun x => Polynomial.eval x.v g) + ↑↑p.2 fun x => Polynomial.eval x.v h)) → ↑↑P f = ↑↑Q f
  · rintro _ ⟨g, h, rfl⟩; /-> g h : Polynomial ℝ  ⊢ (↑↑P …) = ↑↑Q fun p => exp ((↑↑p.1 fun x => Polynomial.eval x.v g) + ↑↑p.2 fun x => Polynomial.eval x.v h) -/ exact e g h

theorem CLe.antisymm {P Q : PM Ty} (l : P.sm ⊑ Q.sm) (k : Q.sm ⊑ P.sm) : P = Q := eq_of_exp fun g h =>
  let g (x : Pt) := g.eval x.v
  let h (x : Pt) := h.eval x.v
  have c : Cvx fun p => exp (p.1 g + p.2 h) := .of_tangent (fun p x => exp (p.1 g + p.2 h) * h x) fun B F G => by
    --> ⊢ ((exp (↑↑(B, F).1 g + ↑↑(B, F).2 h) + ↑↑G fun x => exp (↑↑(B, F).1 g + ↑↑(B, F).2 h) * h x) - ↑↑F fun x => exp (↑↑(B, F).1 g + ↑↑(B, F).2 h) * h x) ≤ exp (↑↑(B, G).1 g + ↑↑(B, G).2 h)
    have := Real.add_one_le_exp (B g + G h - (B g + F h))
    --> this : ↑↑B g + ↑↑G h - (↑↑B g + ↑↑F h) + 1 ≤ exp (↑↑B g + ↑↑G h - (↑↑B g + ↑↑F h))
    rw [Real.exp_sub, le_div_iff₀ (by nice)] at this
    --> this : (↑↑B g + ↑↑G h - (↑↑B g + ↑↑F h) + 1) * exp (↑↑B g + ↑↑F h) ≤ exp (↑↑B g + ↑↑G h)
    simp only [SM.e_cmul]; /-> ⊢ exp (↑↑B g + ↑↑F h) + exp (↑↑B g + ↑↑F h) * ↑↑G h - exp (↑↑B g + ↑↑F h) * ↑↑F h ≤ exp (↑↑B g + ↑↑G h) -/ linear_combination this
  (l _ c).antisymm (k _ c)

theorem CLe.lim {P Q : ℕ → PM Ty} {p q} (h : P ~> p) (k : Q ~> q) (l : ∀ᶠ n in atTop, (P n).sm ⊑ (Q n).sm) : p.sm ⊑ q.sm := fun φ c =>
  le_of_tendsto_of_tendsto (PM.tendsto_iff.1 h φ c.1) (PM.tendsto_iff.1 k φ c.1) (l.mono fun _ l => l φ c)

theorem exists_lim (P : ℕ → PM Ty) (s : ℝ) (h : ∀ φ, Cvx φ → ∀ n, s * P n φ ≤ s * P (n + 1) φ) (s0 : s ≠ 0 := by simp) : ∃ p, P ~> p := by
  obtain ⟨p, i, m, t⟩ := CompactSpace.tendsto_subseq P
  --> p : PM Ty;  i : ℕ → ℕ;  m : StrictMono i;  t : P ∘ i ~> p
  have k {q} {j : ℕ → ℕ} (m : Tendsto j atTop atTop) (t : (fun n => P (j n)) ~> q) {φ} (c : Cvx φ) :=
    (tendsto_iff_tendsto_subseq_of_monotone (monotone_nat_of_le_succ (h φ c)) m).2 ((PM.tendsto_iff.1 t φ c.1).const_mul s)
  --> k : ∀ {q : PM Ty} {j : ℕ → ℕ}, Tendsto j atTop atTop → (fun n => P (j n)) ~> q → ∀ {φ : Ty → ℝ}, Cvx φ → (fun n => s * ↑↑(P n) φ) ~> s * ↑↑q φ
  refine ⟨p, tendsto_of_subseq fun q j a b => ?_⟩
  --> q : PM Ty;  j : ℕ → ℕ;  a : Tendsto j atTop atTop;  b : (fun n => P (j n)) ~> q  ⊢ q = p
  have e (φ) (c : Cvx φ) := mul_left_cancel₀ s0 (tendsto_nhds_unique (k a b c) (k m.tendsto_atTop t c))
  --> e : ∀ (φ : Ty → ℝ), Cvx φ → ↑↑q φ = ↑↑p φ
  exact CLe.antisymm (fun φ c => (e φ c).le) fun φ c => (e φ c).ge

end

section -- Noether
/-! Threshold saturation for the spatially coupled recursion. -/
variable {X Ω M : Type} [MeasurableSpace X] [MeasurableSpace Ω] [MeasurableSpace M] [TopologicalSpace M] [CommMonoid M] [Msg M] (y : Par) (w : ℕ)

def uni : SM (Fin w) := .fin fun _ => (w : ℝ)⁻¹
theorem uni_apply (f) : uni w f = (w : ℝ)⁻¹ * ∑ j, f j := by simp [uni, mul_sum]
def SM.avg (μ : Fin w → SM X) : SM X := .sum univ fun j => (w : ℝ)⁻¹ • μ j
@[simp] theorem SM.avg_apply (μ : Fin w → SM X) (f) : avg w μ f = uni w fun j => μ j f := rfl
instance : Pos (uni w) := ⟨by simp only [uni_apply]; /-> ⊢ ∀ (f : Fin w → ℝ), Nice f → (∀ (x : Fin w), 0 ≤ f x) → 0 ≤ (↑w)⁻¹ * ∑ j, f j -/ nice⟩
instance [NeZero w] : Prob (uni w) := ⟨by simp [uni_apply]⟩
instance (μ : Fin w → SM X) [∀ j, Pos (μ j)] : Pos (.avg w μ) := ⟨by simp only [SM.avg_apply]; /-> ⊢ ∀ (f : X → ℝ), Nice f → (∀ (x : X), 0 ≤ f x) → 0 ≤ ↑(uni w) fun j => ↑(μ j) f -/ nice⟩
instance [NeZero w] (μ : Fin w → SM X) [∀ j, Prob (μ j)] : Prob (.avg w μ) := ⟨by simp⟩

/-- The weight by which an incoming message is tilted. -/
class Tl (X : Type) [MeasurableSpace X] where
  tl : X → ℝ
  upos : UPos tl
export Tl (tl)
alias Tl.tl.upos := Tl.upos
theorem Tl.tl.pos [Tl X] (x : X) : 0 < tl x := Tl.upos.pos x
instance [Tl X] : Tl (X × Ω) := ⟨fun p => tl p.1, by nice⟩
instance : Tl Ty := ⟨tau, by nice⟩
@[simp] theorem tl_ty (p : Ty) : tl p = tau p := rfl
@[simp] theorem tl_prod (p : Ty × Ω) : tl p = tau p.1 := rfl
theorem Tl.tl.cont : Continuous (tl : Ty → ℝ) := tau.cont
theorem Tl.tl.cont' : Continuous (tl : Ty × Ty → ℝ) := tau.cont.fst'
instance [Tl X] (a : SM X) [Pos a] (m) : Pos (a.dens tl m) := a.pos_dens _

/-- What enters an edge at position `u`. -/
abbrev inc (ρ : ℤ → PM X) (u : ℤ) : SM X := .avg w fun j => (ρ (u + j)).sm

/-- The inputs of the edges at a vertex at position `z`. -/
abbrev inp [Tl X] (P : SM Ω) (ρ : ℤ → PM X) (z : ℤ) : SM (Ω × X × X) :=
  .avg w fun j => P.prod (((inc w ρ (z - j)).dens tl).prod ((inc w ρ (z - j)).dens tl))

abbrev down [Tl M] (ρ : ℤ → PM M) (z : ℤ) : SM M := (inp w y.lam ρ z).map fun p => edge p.1 p.2.1 p.2.2

/-- One round of the recursion on `S`, with `s` elsewhere. -/
def sweep [Tl M] (S : ℤ → Prop) [DecidablePred S] (s : PM M) (ρ : ℤ → PM M) (z : ℤ) : PM M := if S z then Tv (down y w ρ z) else s

theorem Tv.cont {T : Type} [TopologicalSpace T] {κ : T → SM M} [∀ t, Pos (κ t)] (c : ∀ f, Continuous f → Continuous fun t => κ t f) :
    Continuous fun t => Tv (κ t) := PM.of.cont fun _ => poi.cont c

abbrev outg (ρ : ℤ → PM Ty) (u : ℤ) : SM Ty := Tt y (inc w ρ u) (inc w ρ u)
theorem down_eq (ρ z f) : down y w ρ z f = uni w fun j => outg y w ρ (z - j) f := rfl

def flow (ρ : ℤ → PM Ty) (j u : ℤ) : ℝ := lk ((ρ (u + j)).sm - (ρ (u + j + 1)).sm) (outg y w ρ u)

def energy (D : SM Ty) (ρ : ℤ → PM Ty) (z : ℤ) : ℝ :=
  3 * Tv (down y w ρ z) ent - 3 * lk (ρ z).sm (down y w ρ z) + lk (inc w ρ z) (outg y w ρ z) +
    3 * uni w (fun j => ∑ i ∈ range j, flow y w ρ j (z - 1 - i)) - 3 / w * lk (ρ z).sm D

variable {ρ ρ' : ℤ → PM Ty}

theorem inc_shift (c u : ℤ) : inc w (fun z => ρ (z + c)) u = inc w ρ (u + c) := by simp only [inc, add_right_comm]
theorem down_shift (c u : ℤ) : down y w (fun z => ρ (z + c)) u = down y w ρ (u + c) := by simp only [down, inp, inc_shift, add_sub_right_comm]

theorem energy_shift (D c) : energy y w D (fun z => ρ (z + c)) 0 = energy y w D ρ c := by
  simp only [energy, down_shift, flow, outg, inc_shift, add_right_comm _ _ c, sub_add_eq_add_sub _ _ c, zero_add]

theorem inc_mono (h : ∀ z, (ρ z).sm ⊑ (ρ' z).sm) (u) : inc w ρ u ⊑ inc w ρ' u := fun φ c => by dsimp; pw j; /-> j : Fin w  ⊢ ↑↑(ρ (u + ↑↑j)) φ ≤ ↑↑(ρ' (u + ↑↑j)) φ -/ exact h _ φ c
theorem down_mono (h : ∀ z, (ρ z).sm ⊑ (ρ' z).sm) (u) : down y w ρ u ⊑ down y w ρ' u :=
  fun φ c => by simp only [down_eq]; pw j; /-> j : Fin w  ⊢ ↑(outg y w ρ (u - ↑↑j)) φ ≤ ↑(outg y w ρ' (u - ↑↑j)) φ -/ exact (inc_mono w h _).Tt y φ c

variable [NeZero w]

theorem outg_const (π : PM Ty) (u f) : outg y w (fun _ => π) u f = Tt y π.sm π.sm f := by simp [Tt_apply]
theorem down_const (π : PM Ty) (u f) : down y w (fun _ => π) u f = Tt y π.sm π.sm f := by simp only [down_eq, outg_const, SM.e_const]
theorem Tv_const (π : PM Ty) (u) : Tv (down y w (fun _ => π) u) = TTt y π := Tv_congr ⟨fun _ _ => down_const ..⟩

theorem energy_const (D) {π : PM Ty} (h : TTt y π = π) : energy y w D (fun _ => π) 0 = Bethe y π - 3 / w * lk π.sm D := by
  simp only [energy, Tv_const, h, flow, lk, down_const, outg_const, Bethe]; simp; /-> ⊢ ((3 * ↑↑π ent - 3 * ↑↑π fun p => ↑(Tt y ↑π ↑π) (link p)) + ↑↑π fun p => ↑(Tt y ↑π ↑π) (link p)) = 3 * ↑↑π ent - 2 * ↑↑π fun p => ↑(Tt y ↑π ↑π) (link p) -/ ring

theorem energy_le {lo hi : PM Ty} (h1 : ∀ z, lo.sm ⊑ (ρ z).sm) (h2 : ∀ z, (ρ z).sm ⊑ hi.sm) (anti : ∀ z, (ρ (z + 1)).sm ⊑ (ρ z).sm) (z)
    (sup : (Tv (down y w ρ z)).sm ⊑ (ρ z).sm) {D} (e : D = Tt y hi.sm hi.sm - Tt y lo.sm lo.sm) : energy y w D ρ z ≤ energy y w D ρ (z + 1) := by
  have m := down_mono y w anti z
  --> m : down y w (fun z => ρ (z + 1)) z ⊑ down y w ρ z
  have a := inc_mono w anti z
  --> a : inc w (fun z => ρ (z + 1)) z ⊑ inc w ρ z
  rw [down_shift] at m; rw [inc_shift] at a
  --> m : down y w ρ (z + 1) ⊑ down y w ρ z;  a : inc w ρ (z + 1) ⊑ inc w ρ z
  have k (a z) : lk a (down y w ρ z) = uni w fun j => lk a (outg y w ρ (z - j)) := by simp only [lk, down_eq]; /-> ⊢ (↑a fun p => ↑(uni w) fun j => ↑(outg y w ρ (z - ↑↑j)) (link p)) = ↑(uni w) fun j => ↑a fun p => ↑(outg y w ρ (z - ↑↑j)) (link p) -/ exact SM.swap ..
  have f : lk (inc w ρ z - inc w ρ (z + 1)) (outg y w ρ z) - lk ((ρ z).sm - (ρ (z + 1)).sm) (down y w ρ z) =
      uni w (fun j => ∑ i ∈ range j, flow y w ρ j (z + 1 - 1 - i)) - uni w fun j => ∑ i ∈ range j, flow y w ρ j (z - 1 - i) := by
    rw [k, lk, SM.sub_apply, SM.avg_apply, SM.avg_apply]; pw j
    --> j : Fin w
    --> ⊢ ((↑↑(ρ (z + ↑↑j)) fun p => ↑(outg y w ρ z) (link p)) - ↑↑(ρ (z + 1 + ↑↑j)) fun p => ↑(outg y w ρ z) (link p)) - lk (↑(ρ z) - ↑(ρ (z + 1))) (outg y w ρ (z - ↑↑j)) = … - …
    convert (sum_range_sub' (fun i => flow y w ρ j (z - i)) j).symm using 1
    --> ⊢ … = flow y w ρ (↑↑j) (z - ↑0) - flow y w ρ (↑↑j) (z - ↑↑j)
    · simp [flow, lk, add_right_comm]
    --> ⊢ … = ∑ i ∈ range ↑j, (flow y w ρ (↑↑j) (z - ↑i) - flow y w ρ (↑↑j) (z - ↑(i + 1)))
    · pw i; push_cast; /-> h2 : ∀ (z : ℤ), ↑(ρ z) ⊑ ↑hi✝;  e : D = Tt y ↑hi✝ ↑hi✝ - Tt y ↑lo ↑lo;  i : ℕ;  hi : i < ↑j  ⊢ flow y w ρ (↑↑j) (z + 1 - 1 - ↑i) - flow y w ρ (↑↑j) (z - 1 - ↑i) = flow y w ρ (↑↑j) (z - ↑i) - flow y w ρ (↑↑j) (z - (↑i + 1)) -/ ring_nf
  have g : lk ((ρ z).sm - (ρ (z + 1)).sm) (down y w ρ z - down y w ρ (z + 1)) ≤ (w : ℝ)⁻¹ * lk ((ρ z).sm - (ρ (z + 1)).sm) D := by
    have p := (anti z).cone.lk_nn ((inc_mono w h1 (z + 1)).Tt y).cone
    --> p : 0 ≤ lk (↑(ρ z) - ↑(ρ (z + 1))) (Tt y (inc w ρ (z + 1)) (inc w ρ (z + 1)) - Tt y (inc w (fun z => lo) (z + 1)) (inc w (fun z => lo) (z + 1)))
    have q := (anti z).cone.lk_nn ((inc_mono w h2 (z + 1 - w)).Tt y).cone
    --> q : 0 ≤ lk (↑(ρ z) - ↑(ρ (z + 1))) (Tt y (inc w (fun z => hi) (z + 1 - ↑w)) (inc w (fun z => hi) (z + 1 - ↑w)) - Tt y (inc w ρ (z + 1 - ↑w)) (inc w ρ (z + 1 - ↑w)))
    have t := sum_range_sub (fun i => lk ((ρ z).sm - (ρ (z + 1)).sm) (outg y w ρ (z + 1 - i))) w
    --> t : ∑ i ∈ range w, (lk (↑(ρ z) - ↑(ρ (z + 1))) (outg y w ρ (z + 1 - ↑(i + 1))) - lk (↑(ρ z) - ↑(ρ (z + 1))) (outg y w ρ (z + 1 - ↑i))) = lk (↑(ρ z) - ↑(ρ (z + 1))) (outg y w ρ (z + 1 - ↑w)) - lk (↑(ρ z) - ↑(ρ (z + 1))) (outg y w ρ (z + 1 - ↑0))
    have c (a π u) : lk a (outg y w (fun _ => π) u) = lk a (Tt y π.sm π.sm) := by simp only [lk, outg_const]
    --> c : ∀ (a : SM Ty) (π : PM Ty) (u : ℤ), lk a (outg y w (fun x => π) u) = lk a (Tt y ↑π ↑π)
    simp only [e, lk_sub', k, uni_apply, c] at p q ⊢
    --> p : 0 ≤ lk (↑(ρ z) - ↑(ρ (z + 1))) (Tt y (inc w ρ (z + 1)) (inc w ρ (z + 1))) - lk (↑(ρ z) - ↑(ρ (z + 1))) (Tt y ↑lo ↑lo)
    --> q : 0 ≤ lk (↑(ρ z) - ↑(ρ (z + 1))) (Tt y ↑hi ↑hi) - lk (↑(ρ z) - ↑(ρ (z + 1))) (Tt y (inc w ρ (z + 1 - ↑w)) (inc w ρ (z + 1 - ↑w)))
    --> ⊢ (↑w)⁻¹ * ∑ j, lk (↑(ρ z) - ↑(ρ (z + 1))) (outg y w ρ (z - ↑↑j)) - (↑w)⁻¹ * ∑ j, lk (↑(ρ z) - ↑(ρ (z + 1))) (outg y w ρ (z + 1 - ↑↑j)) ≤ (↑w)⁻¹ * (lk (↑(ρ z) - ↑(ρ (z + 1))) (Tt y ↑hi ↑hi) - lk (↑(ρ z) - ↑(ρ (z + 1))) (Tt y ↑lo ↑lo))
    simp [sum_range] at t
    --> t : ∑ i, lk (↑(ρ z) - ↑(ρ (z + 1))) (outg y w ρ (z - ↑↑i)) - ∑ i, lk (↑(ρ z) - ↑(ρ (z + 1))) (outg y w ρ (z + 1 - ↑↑i)) = … - lk (↑(ρ z) - ↑(ρ (z + 1))) (outg y w ρ (z + 1))
    linear_combination (w : ℝ)⁻¹ * (p + q + t)
  have p := sup.cone.lk_nn m.cone
  --> p : 0 ≤ lk (↑(ρ z) - ↑(Tv (down y w ρ z))) (down y w ρ z - down y w ρ (z + 1))
  have q := m.Tv_ent
  --> q : ↑↑(Tv (down y w ρ z)) ent - ↑↑(Tv (down y w ρ (z + 1))) ent ≤ lk (↑(Tv (down y w ρ z))) (down y w ρ z - down y w ρ (z + 1))
  have r := a.cubic y
  --> r : lk (inc w ρ z) (Tt y (inc w ρ z) (inc w ρ z)) - lk (inc w ρ (z + 1)) (Tt y (inc w ρ (z + 1)) (inc w ρ (z + 1))) ≤ 3 * lk (inc w ρ z - inc w ρ (z + 1)) (Tt y (inc w ρ z) (inc w ρ z))
  simp only [lk_sub, lk_sub', energy] at f g p q r ⊢
  --> f : lk (inc w ρ z) (outg y w ρ z) - lk (inc w ρ (z + 1)) (outg y w ρ z) - (lk (↑(ρ z)) (down y w ρ z) - lk (↑(ρ (z + 1))) (down y w ρ z)) = …
  --> r : … ≤ 3 * (lk (inc w ρ z) (Tt y (inc w ρ z) (inc w ρ z)) - lk (inc w ρ (z + 1)) (Tt y (inc w ρ z) (inc w ρ z)))
  --> g : lk (↑(ρ z)) (down y w ρ z) - lk (↑(ρ (z + 1))) (down y w ρ z) - (lk (↑(ρ z)) (down y w ρ (z + 1)) - lk (↑(ρ (z + 1))) (down y w ρ (z + 1))) ≤ (↑w)⁻¹ * (lk (↑(ρ z)) D - lk (↑(ρ (z + 1))) D)
  --> p : 0 ≤ lk (↑(ρ z)) (down y w ρ z) - lk (↑(Tv (down y w ρ z))) (down y w ρ z) - (lk (↑(ρ z)) (down y w ρ (z + 1)) - lk (↑(Tv (down y w ρ z))) (down y w ρ (z + 1)))
  --> q : … ≤ lk (↑(Tv (down y w ρ z))) (down y w ρ z) - lk (↑(Tv (down y w ρ z))) (down y w ρ (z + 1))
  --> ⊢ (long)
  linear_combination 3 * (f + g + p + q) + r

omit [NeZero w] in
theorem saturate {ν : PM Sv} (fix : TT y ν = ν) (pos : 0 < Bethe y ν.full)
    (key : ∀ π, TTt y π = π → ν.triv.sm ⊑ π.sm → π.sm ⊑ ν.full.sm → 0 < Bethe y π → π = ν.full) :
    ∃ w, NeZero w ∧ (fun t => (sweep y w (0 ≤ ·) ν.full)^[t] fun _ => ν.triv) ~> fun _ => ν.full := by
  let D := Tt y ν.full.sm ν.full.sm - Tt y ν.triv.sm ν.triv.sm
  obtain ⟨w, w0, w1⟩ := ((eventually_ne_atTop 0).and ((tendsto_const_div_atTop_nhds_zero_nat (3 * lk (ν.full.sm - ν.triv.sm) D)).eventually_lt_const pos)).exists
  --> w : ℕ;  w0 : w ≠ 0;  w1 : 3 * lk (↑ν.full - ↑ν.triv) D / ↑w < Bethe y ν.full
  have := NeZero.mk w0
  --> this : NeZero w
  refine ⟨w, this, ?_⟩
  --> ⊢ (fun t => (sweep y w (fun x => 0 ≤ x) ν.full)^[t] fun x => ν.triv) ~> fun x => ν.full
  set R := sweep y w (0 ≤ ·) ν.full
  --> ⊢ (fun t => R^[t] fun x => ν.triv) ~> fun x => ν.full
  have mono {ρ ρ' : ℤ → PM Ty} (h : ∀ z, (ρ z).sm ⊑ (ρ' z).sm) (z) := (down_mono y w h z).Tv
  --> mono : ∀ {ρ ρ' : ℤ → PM Ty}, (∀ (z : ℤ), ↑(ρ z) ⊑ ↑(ρ' z)) → ∀ (z : ℤ), ↑(Tv (down y w ρ z)) ⊑ ↑(Tv (down y w ρ' z))
  have top {ρ : ℤ → PM Ty} (h : ∀ z, (ρ z).sm ⊑ ν.full.sm) (z) : (Tv (down y w ρ z)).sm ⊑ ν.full.sm := by
    simpa only [Tv_const, TTt_full, fix] using mono h z
  have bot {ρ : ℤ → PM Ty} (h : ∀ z, ν.triv.sm ⊑ (ρ z).sm) (z) : ν.triv.sm ⊑ (R ρ z).sm := by
    simp only [R, sweep]; split
    --> h✝ : 0 ≤ z  ⊢ ↑ν.triv ⊑ ↑(Tv (down y w ρ z))
    exacts [by simpa only [Tv_const, TTt_triv, fix] using mono h z, triv_le_full ν]
  set P := fun t => R^[t] fun _ => ν.triv
  --> ⊢ P ~> fun x => ν.full
  have s (t) : P (t + 1) = R (P t) := Function.iterate_succ_apply' ..
  have inv (t) : (∀ z, ν.triv.sm ⊑ (P t z).sm) ∧ (∀ z, (P t z).sm ⊑ ν.full.sm) ∧ (∀ z, (P t (z + 1)).sm ⊑ (P t z).sm) ∧ ∀ z, (P t z).sm ⊑ (R (P t) z).sm := by
    induction t with
    --> ⊢ (∀ (z : ℤ), ↑ν.triv ⊑ ↑(P 0 z)) ∧ (∀ (z : ℤ), ↑(P 0 z) ⊑ ↑ν.full) ∧ (∀ (z : ℤ), ↑(P 0 (z + 1)) ⊑ ↑(P 0 z)) ∧ ∀ (z : ℤ), ↑(P 0 z) ⊑ ↑(R (P 0) z)
    | zero => exact ⟨fun _ => .rfl, fun _ => triv_le_full ν, fun _ => .rfl, bot fun _ => .rfl⟩
    | succ t ih =>
      --> ih : (∀ (z : ℤ), ↑ν.triv ⊑ ↑(P t z)) ∧ (∀ (z : ℤ), ↑(P t z) ⊑ ↑ν.full) ∧ (∀ (z : ℤ), ↑(P t (z + 1)) ⊑ ↑(P t z)) ∧ ∀ (z : ℤ), ↑(P t z) ⊑ ↑(R (P t) z)
      --> ⊢ (∀ (z : ℤ), ↑ν.triv ⊑ ↑(P (t + 1) z)) ∧ (∀ (z : ℤ), ↑(P (t + 1) z) ⊑ ↑ν.full) ∧ (∀ (z : ℤ), ↑(P (t + 1) (z + 1)) ⊑ ↑(P (t + 1) z)) ∧ ∀ (z : ℤ), ↑(P (t + 1) z) ⊑ ↑(R (P (t + 1)) z)
      obtain ⟨a, b, c, d⟩ := ih
      --> a : ∀ (z : ℤ), ↑ν.triv ⊑ ↑(P t z);  b : ∀ (z : ℤ), ↑(P t z) ⊑ ↑ν.full
      --> c : ∀ (z : ℤ), ↑(P t (z + 1)) ⊑ ↑(P t z);  d : ∀ (z : ℤ), ↑(P t z) ⊑ ↑(R (P t) z)
      rw [s]
      --> ⊢ (∀ (z : ℤ), ↑ν.triv ⊑ ↑(R (P t) z)) ∧ (∀ (z : ℤ), ↑(R (P t) z) ⊑ ↑ν.full) ∧ (∀ (z : ℤ), ↑(R (P t) (z + 1)) ⊑ ↑(R (P t) z)) ∧ ∀ (z : ℤ), ↑(R (P t) z) ⊑ ↑(R (R (P t)) z)
      refine ⟨bot a, fun z => ?_, fun z => ?_, fun z => ?_⟩ <;> simp only [R, sweep] <;> split_ifs <;> first | with_reducible rfl | omega | skip
      --> z : ℤ;  h✝ : 0 ≤ z  ⊢ ↑(Tv (down y w (P t) z)) ⊑ ↑ν.full
      exacts [top b _, by simpa only [down_shift] using mono c z, top b _, mono d z]
  choose ρ lim using fun z => exists_lim (P · z) 1 fun φ c t => by simpa [s] using (inv t).2.2.2 z φ c
  --> ρ : ℤ → PM Ty;  lim : ∀ (z : ℤ), (fun x => P x z) ~> ρ z
  have a (z) := CLe.lim tendsto_const_nhds (lim z) (.of_forall fun t => (inv t).1 z)
  --> a : ∀ (z : ℤ), ↑ν.triv ⊑ ↑(ρ z)
  have b (z) := CLe.lim (lim z) tendsto_const_nhds (.of_forall fun t => (inv t).2.1 z)
  --> b : ∀ (z : ℤ), ↑(ρ z) ⊑ ↑ν.full
  have c (z) := CLe.lim (lim _) (lim z) (.of_forall fun t => (inv t).2.2.1 z)
  --> c : ∀ (z : ℤ), ↑(ρ (z + 1)) ⊑ ↑(ρ z)
  rw [← tendsto_pi_nhds] at lim
  --> lim : P ~> ρ
  have d (z) : ite _ _ _ = ρ z := congrFun (isFixedPt_of_tendsto_iterate lim (Continuous.continuousAt (continuous_pi (by nice)))) z
  --> d : ∀ (z : ℤ), (if (fun x => 0 ≤ x) z then Tv (down y w ρ z) else ν.full) = ρ z
  obtain ⟨π, l⟩ := exists_lim (ρ ·) (-1) fun φ k t => by simpa using c t φ k
  --> π : PM Ty;  l : (fun x => ρ ↑x) ~> π
  replace l : Tendsto ρ atTop (𝓝 π) := by rwa [← Nat.map_cast_int_atTop]
  have r (z) : (fun n : ℕ => ρ (z + n)) ~> π := l.comp (tendsto_atTop_add_const_left _ _ tendsto_natCast_atTop_atTop)
  have a' := CLe.lim tendsto_const_nhds (r 0) (.of_forall fun _ => a _)
  --> a' : ↑ν.triv ⊑ ↑π
  have b' (z) : π.sm ⊑ (ρ z).sm := CLe.lim (r z) tendsto_const_nhds (.of_forall fun n φ k => antitone_int_of_succ_le (f := (ρ · φ)) (c · φ k) (by omega))
  suffices π = ν.full by rwa [funext fun z => (b z).antisymm (this ▸ b' z)] at lim
  have r' := tendsto_pi_nhds.2 r
  --> r' : (fun i x => ρ (x + ↑i)) ~> fun x => π
  have f : TTt y π = π := by
    rw [← Tv_const y w π 0]
    --> ⊢ Tv (down y w (fun x => π) 0) = π
    refine tendsto_nhds_unique (r'.app fun ρ => Tv (down y w ρ 0)) ((r 0).congr fun n => ?_)
    --> n : ℕ  ⊢ ρ (0 + ↑n) = Tv (down y w (fun x => ρ (x + ↑n)) 0)
    simp [down_shift, ← d n]
  have e := monotone_int_of_le_succ fun z => energy_le y w a b c z (by rw [← d z]; split; rfl; exact top b z) (D := D) rfl
  --> e : Monotone (energy y w D ρ)
  have l : (fun (n : ℕ) z => ρ (z + -n)) ~> fun _ => ν.full := tendsto_pi_nhds.2 fun z =>
    tendsto_atTop_of_eventually_const (i₀ := z.natAbs + 1) fun n h => by rw [← d, if_neg (by omega)]
  --> l : (fun n z => ρ (z + -↑n)) ~> fun x => ν.full
  have e := le_of_tendsto_of_tendsto' (l.app (energy y w D · 0)) (r'.app (energy y w D · 0)) fun n => by simp only [energy_shift]; /-> n : ℕ  ⊢ energy y w D ρ (-↑n) ≤ energy y w D ρ ↑n -/ exact e (by omega)
  --> e : energy y w D (fun x => ν.full) 0 ≤ energy y w D (fun x => π) 0
  rw [energy_const y w D f, energy_const y w D (by rw [TTt_full, fix])] at e
  --> e : Bethe y ν.full - 3 / ↑w * lk (↑ν.full) D ≤ Bethe y π - 3 / ↑w * lk (↑π) D
  have p : 0 ≤ lk _ D := a'.cone.lk_nn ((triv_le_full ν).Tt y).cone
  --> p : 0 ≤ lk (↑π - ↑ν.triv) D
  rw [lk_sub] at p w1
  --> w1 : 3 * (lk (↑ν.full) D - lk (↑ν.triv) D) / ↑w < Bethe y ν.full;  p : 0 ≤ lk (↑π) D - lk (↑ν.triv) D
  exact key π f a' ((b' 0).trans (b 0)) (by linear_combination e + w1 + 3 / w * p)

end

section -- Endo
/-! Linear stability implies endogeny. -/
variable {X Y W : Type} [MeasurableSpace X] [MeasurableSpace Y] [MeasurableSpace W] (y : Par) (ν : PM Sv)

def PD (k : X × X → ℝ) : Prop := ∀ δ : SM X, 0 ≤ δ fun a => δ fun b => k (a, b)
def PSD (ρ : SM (X × X)) : Prop := ∀ k, Nice k → PD k → 0 ≤ ρ k

theorem PSD.part {ρ : SM (X × X)} (h : PSD ρ) {k : W × W → ℝ} (p : PD k) (o : X → Y → W) (_ : Nice k := by nice) (_ : Meas₂ o := by nice) :
    PD fun q => ρ fun p => k (o p.1 q.1, o p.2 q.2) := fun δ =>
  (h (fun p => δ fun a => δ fun b => k (o p.1 a, o p.2 b)) (by nice) fun γ =>
    (p ((γ.prod δ).map fun p => o p.1 p.2)).trans_eq (by dsimp; pw a b c d; rfl)).trans_eq (by pw p a b; /-> p : X × X;  a b : Y  ⊢ k (o p.1 a, o p.2 b) = k (o p.1 (a, b).1, o p.2 (a, b).2) -/ rfl)

theorem PSD.te {a b : SM Ty} (h : PSD a) (j : PSD b) : PSD (Te y a b) := fun k _ p => by
  --> ⊢ 0 ≤ ↑(Te y a b) k
  rw [Te_apply]; pw l; /-> l : Pt  ⊢ 0 ≤ ↑a fun p => ↑b fun q => k (edge l p q) -/ exact h _ (by nice) (j.part p fun a b => edge l b a)

/-- Solutions of the linearised recursion decay. -/
def Stable : Prop := ∀ δ : ℕ → SM Ty, (∀ n, Cone (δ n)) → (∀ n f, δ (n + 1) f = 2 * Tt y (δ n) ν.triv.sm (sh ν.triv.sm f)) →
  ∀ g : Polynomial ℝ, (fun n => δ n fun p => p.2 (fun x => g.eval x.v) ^ 2) ~> 0

def Tracks (k ψ : Ty → ℝ) : Prop := ∀ (F G H : Sv) (a b : ℝ), 0 < a → 0 < b → (∀ g, Nice g → a * F g + b * G g = (a + b) * H g) →
  k (F, F) + k (G, G) - k (F, G) - k (G, F) ≤ (a * ψ (F, F) + b * ψ (F, G) - (a + b) * ψ (F, H)) / a + (a * ψ (G, F) + b * ψ (G, G) - (a + b) * ψ (G, H)) / b

theorem Tracks.step {k ψ} (h : Tracks k ψ) (l) (_ : Nice k := by nice) (_ : Nice ψ := by nice) :
    Tracks (fun p => ν.triv fun q => sh ν.triv.sm k (edge l p q)) fun p => tau p * ν.triv fun q => tau q * sh ν.triv.sm ψ (edge l p q) := by
  intro F G H a b _ _ e
  --> F G H : Sv;  a b : ℝ;  a✝¹ : 0 < a;  a✝ : 0 < b
  --> e : ∀ (g : Pt → ℝ), Nice g → a * ↑↑F g + b * ↑↑G g = (a + b) * ↑↑H g  ⊢ (long)
  nsimp [sh, PM.triv_apply]; pw A B
  --> A B : Sv  ⊢ (long)
  have z : a * F.Z + b * G.Z = (a + b) * H.Z := e _ (by nice)
  refine (h (B * edge l F A) (B * edge l G A) (B * edge l H A) (a * F.Z) (b * G.Z) (by nice) (by nice) fun g _ => ?_).trans_eq ?_
  --> g : Pt → ℝ;  x✝ : Nice g
  --> ⊢ a * PM.Z F * ↑↑(B * edge l F A) g + b * PM.Z G * ↑↑(B * edge l G A) g = (a * PM.Z F + b * PM.Z G) * ↑↑(B * edge l H A) g
  · nsimp [z, mul_comm B, PM.mul_apply, PM.edge_apply, PM.tilt_apply, mul_assoc, mul_div_cancel₀]; /-> ⊢ ((a * ↑↑F fun x => x.v * ((↑↑A fun x_1 => x_1.v * ↑↑B fun y => g (edge l x x_1 * y)) / PM.Z A)) + b * ↑↑G fun x => x.v * ((↑↑A fun x_1 => x_1.v * ↑↑B fun y => g (edge l x x_1 * y)) / PM.Z A)) = (a + b) * ↑↑H fun x => x.v * ((↑↑A fun x_1 => x_1.v * ↑↑B fun y => g (edge l x x_1 * y)) / PM.Z A) -/ exact e _ (by nice)
  · simp [z, tau, edge_mk]; field

theorem endogeny (fix : TT y ν = ν) (st : Stable y ν) : (fun n => (TT y)^[n] (.of (ν.sm.prod ν.sm))) ~> ν.triv := by
  have pm (F G : Sv) := SM.prob_mix (1 / 2) F.sm G.sm (k := by norm_num)
  --> pm : ∀ (F G : Sv), Prob (SM.mix (1 / 2) ↑F ↑G)
  let mid (F G : Sv) := PM.of (.mix (1 / 2) F.sm G.sm)
  have : Cont₂ mid := by nice
  have m (F G : Sv) (g) (_ : Nice g) : F g + G g = 2 * mid F G g := by rw [PM.of_apply _, SM.mix_apply]; /-> ⊢ ↑↑F g + ↑↑G g = 2 * ((1 - 1 / 2) * ↑↑F g + 1 / 2 * ↑↑G g) -/ ring
  clear_value mid
  let δ : ℕ → SM Ty := Nat.rec ((ν.sm.prod ν.sm).bind fun p => (SM.dirac p.1 + .dirac p.2).prod (.dirac p.1 + .dirac p.2 - (2 : ℝ) • .dirac (mid p.1 p.2)))
    fun _ δ => (2 : ℝ) • (Tt y δ ν.triv.sm).bind fun q => ν.triv.sm.map (· * q)
  have ds (n f) : δ (n + 1) f = 2 * Tt y (δ n) ν.triv.sm (sh ν.triv.sm f) := rfl
  have c (n) : Cone (δ n) := by
    induction n <;> intro φ c <;> have := c.1
    case succ n ih => exact mul_nonneg zero_le_two (ih.Tt y _ (sh _ φ) ⟨by nice, fun B δ F k => by
      --> ds : ∀ (n : ℕ) (f : Ty → ℝ), ↑(δ✝ (n + 1)) f = 2 * ↑(Tt y (δ✝ n) ↑ν.triv) (sh (↑ν.triv) f)
      --> ih : Cone (δ✝ n);  φ : Ty → ℝ;  c : Cvx φ;  this : Continuous φ;  B : Sv;  δ : SM Sv;  F : Sv
      --> k : Gen δ F  ⊢ 0 ≤ ↑δ fun G => sh (↑ν.triv) φ (B, G)
      unfold sh; pw (p : ν.triv.sm); simp only [mul_comm p]; /-> p : Ty  ⊢ 0 ≤ ↑δ fun G => φ ((B, G) * p) -/ exact (c.mul p).nn B δ F k⟩)
    --> φ : Ty → ℝ;  c : Cvx φ;  this : Continuous φ  ⊢ 0 ≤ ↑(δ 0) φ
    dsimp [δ]; pw F G
    --> F G : Sv  ⊢ 0 ≤ φ (F, F) + φ (F, G) - 2 * φ (F, mid F G) + (φ (G, F) + φ (G, G) - 2 * φ (G, mid F G))
    have k (B) := c.nn B (.dirac F + .dirac G - (2 : ℝ) • .dirac (mid F G)) (mid F G) ⟨fun g n => by exact sub_eq_zero.2 (m F G g n), fun f _ _ z => by simp [z]; /-> B : Sv;  f : Sv → ℝ;  x✝¹ : Nice f;  x✝ : ∀ (G : Sv), 0 ≤ f G;  z : f (mid F G) = 0  ⊢ 0 ≤ f F + f G -/ nice⟩
    --> k : ∀ (B : Sv), 0 ≤ ↑(SM.dirac F + SM.dirac G - 2 • SM.dirac (mid F G)) fun G => φ (B, G)
    exact add_nonneg (k F) (k G)
  set ρ := fun n => (TT y)^[n] (.of (ν.sm.prod ν.sm))
  --> ⊢ ρ ~> ν.triv
  have s (n) : ρ (n + 1) = TT y (ρ n) := Function.iterate_succ_apply' ..
  have r0 (k) (_ : Nice k) : ρ 0 k = ν fun F => ν fun G => k (F, G) := PM.of_apply _
  have dg : PSD ν.triv.sm := fun k _ p => by rw [ν.triv_apply]; pw F; /-> k : Sv × Sv → ℝ;  x✝ : Nice k;  p : PD k;  F : Sv  ⊢ 0 ≤ k (F, F) -/ exact p (.dirac F)
  have inv (n) : PSD (ρ n).sm ∧ PSD (ν.triv.sm - (ρ n).sm) ∧ ∀ k ψ, Nice k → Nice ψ → PD k → Tracks k ψ → 2 * (ν.triv.sm - (ρ n).sm) k ≤ δ n ψ := by
    induction n with
    | zero =>
      --> ⊢ PSD ↑(ρ 0) ∧ PSD (↑ν.triv - ↑(ρ 0)) ∧ ∀ (k : Sv × Sv → ℝ) (ψ : Ty → ℝ), Nice k → Nice ψ → PD k → Tracks k ψ → 2 * ↑(↑ν.triv - ↑(ρ 0)) k ≤ ↑(δ 0) ψ
      refine ⟨fun k n p => r0 k n ▸ p _, fun k n p => ?_, fun k ψ n _ _ t => ?_⟩ <;> rw [SM.sub_apply, ν.triv_apply, r0 k n]
      --> k : Sv × Sv → ℝ;  n : Nice k;  p : PD k
      --> ⊢ 0 ≤ (↑↑ν fun F => k (F, F)) - ↑↑ν fun F => ↑↑ν fun G => k (F, G)
      · simpa [ν.sm.swap _ (k := fun F G => k (G, F))] using SM.E.nn (μ := ν.sm) fun F => p (.dirac F - ν.sm)
      --> k : Sv × Sv → ℝ;  ψ : Ty → ℝ;  n : Nice k;  x✝¹ : Nice ψ;  x✝ : PD k;  t : Tracks k ψ
      --> ⊢ 2 * ((↑↑ν fun F => k (F, F)) - ↑↑ν fun F => ↑↑ν fun G => k (F, G)) ≤ ↑(δ 0) ψ
      · have := ν.sm.mono fun F => ν.sm.mono fun G => t F G (mid F G) 1 1 one_pos one_pos fun g n => by linear_combination m F G g n
        --> this : (↑↑ν fun F => ↑↑ν fun G => k (F, F) + k (G, G) - k (F, G) - k (G, F)) ≤ ↑↑ν fun F => ↑↑ν fun G => (1 * ψ (F, F) + 1 * ψ (F, G) - (1 + 1) * ψ (F, mid F G)) / 1 + (1 * ψ (G, F) + 1 * ψ (G, G) - (1 + 1) * ψ (G, mid F G)) / 1
        simp [δ, ν.sm.swap _ (k := fun F G => k (G, F))] at this ⊢; linear_combination this
    | succ n ih =>
      --> ih : PSD ↑(ρ n) ∧ PSD (↑ν.triv - ↑(ρ n)) ∧ ∀ (k : Sv × Sv → ℝ) (ψ : Ty → ℝ), Nice k → Nice ψ → PD k → Tracks k ψ → 2 * ↑(↑ν.triv - ↑(ρ n)) k ≤ ↑(δ n) ψ
      --> ⊢ PSD ↑(ρ (n + 1)) ∧ PSD (↑ν.triv - ↑(ρ (n + 1))) ∧ ∀ (k : Sv × Sv → ℝ) (ψ : Ty → ℝ), Nice k → Nice ψ → PD k → Tracks k ψ → 2 * ↑(↑ν.triv - ↑(ρ (n + 1))) k ≤ ↑(δ (n + 1)) ψ
      obtain ⟨a, b, t⟩ := ih
      --> a : PSD ↑(ρ n);  b : PSD (↑ν.triv - ↑(ρ n))
      --> t : ∀ (k : Sv × Sv → ℝ) (ψ : Ty → ℝ), Nice k → Nice ψ → PD k → Tracks k ψ → 2 * ↑(↑ν.triv - ↑(ρ n)) k ≤ ↑(δ n) ψ
      have e (k) (_ : Nice k) : (Te y ν.triv.sm ν.triv.sm - Te y (ρ n).sm (ρ n).sm) k = Te y (ν.triv.sm - (ρ n).sm) ν.triv.sm k + Te y (ν.triv.sm - (ρ n).sm) (ρ n).sm k := by
        have := (Te_comm y ν.triv.sm (ρ n).sm).eq (f := k)
        --> this : ↑(Te y ↑ν.triv ↑(ρ n)) k = ↑(Te y ↑(ρ n) ↑ν.triv) k
        simp only [Te_apply, SM.sub_apply, SM.e_sub] at this ⊢; linear_combination -this
      have d : PSD _ := fun k n p => (add_nonneg (b.te y dg k n p) (b.te y a k n p)).trans_eq (e k n).symm
      --> d : PSD (Te y ↑ν.triv ↑ν.triv - Te y ↑(ρ n) ↑(ρ n))
      have h (k) (n : Nice k) := Tv_compare _ _ PD (fun _ p => p (.dirac (1 : Sv))) (fun _ _ p => (dg.te y dg).part p (· * ·))
        (fun _ _ p => (a.te y a).part p (· * ·)) (by simp [Te_apply]) k n
      rw [← TT, ← TT, TT_triv, fix, ← s] at h
      --> h : ∀ (k : Sv × Sv → ℝ), Nice k → (PD (sh (Te y ↑ν.triv ↑ν.triv - Te y ↑(ρ n) ↑(ρ n)) k) → ↑↑(ρ (n + 1)) k ≤ ↑↑ν.triv k) ∧ (PD (sh (Te y ↑ν.triv ↑ν.triv - Te y ↑(ρ n) ↑(ρ n)) (sh (Te y ↑ν.triv ↑ν.triv - Te y ↑(ρ n) ↑(ρ n)) k)) → ↑↑ν.triv k - ↑↑(ρ (n + 1)) k ≤ ↑↑ν.triv (sh (Te y ↑ν.triv ↑ν.triv - Te y ↑(ρ n) ↑(ρ n)) k)) ∧ (PD k → 0 ≤ ↑↑(ρ (n + 1)) k)
      refine ⟨fun k n => (h k n).2.2, fun k n p => sub_nonneg.2 ((h k n).1 (d.part p (· * ·))), fun k ψ n _ p r => ?_⟩
      --> a : PSD ↑(ρ n✝);  b : PSD (↑ν.triv - ↑(ρ n✝))
      --> t : ∀ (k : Sv × Sv → ℝ) (ψ : Ty → ℝ), Nice k → Nice ψ → PD k → Tracks k ψ → 2 * ↑(↑ν.triv - ↑(ρ n✝)) k ≤ ↑(δ n✝) ψ
      --> e : ∀ (k : Sv × Sv → ℝ), Nice k → ↑(Te y ↑ν.triv ↑ν.triv - Te y ↑(ρ n✝) ↑(ρ n✝)) k = ↑(Te y (↑ν.triv - ↑(ρ n✝)) ↑ν.triv) k + ↑(Te y (↑ν.triv - ↑(ρ n✝)) ↑(ρ n✝)) k
      --> d : PSD (Te y ↑ν.triv ↑ν.triv - Te y ↑(ρ n✝) ↑(ρ n✝))
      --> h : ∀ (k : Sv × Sv → ℝ), Nice k → (PD (sh (Te y ↑ν.triv ↑ν.triv - Te y ↑(ρ n✝) ↑(ρ n✝)) k) → ↑↑(ρ (n✝ + 1)) k ≤ ↑↑ν.triv k) ∧ (PD (sh (Te y ↑ν.triv ↑ν.triv - Te y ↑(ρ n✝) ↑(ρ n✝)) (sh (Te y ↑ν.triv ↑ν.triv - Te y ↑(ρ n✝) ↑(ρ n✝)) k)) → ↑↑ν.triv k - ↑↑(ρ (n✝ + 1)) k ≤ ↑↑ν.triv (sh (Te y ↑ν.triv ↑ν.triv - Te y ↑(ρ n✝) ↑(ρ n✝)) k)) ∧ (PD k → 0 ≤ ↑↑(ρ (n✝ + 1)) k)
      --> k : Sv × Sv → ℝ;  ψ : Ty → ℝ;  n : Nice k;  x✝ : Nice ψ;  p : PD k;  r : Tracks k ψ
      --> ⊢ 2 * ↑(↑ν.triv - ↑(ρ (n✝ + 1))) k ≤ ↑(δ (n✝ + 1)) ψ
      have q : PD (sh ν.triv.sm k) := dg.part p (· * ·)
      have x (μ : SM Ty) : ν.triv (sh μ k) = μ (sh ν.triv.sm k) := by unfold sh; pw p q; /-> p q : Sv × Sv  ⊢ k (q * p) = k (p * q) -/ rw [mul_comm]
      have u := (h k n).2.1 (d.part (d.part p (· * ·)) (· * ·))
      --> u : ↑↑ν.triv k - ↑↑(ρ (n✝ + 1)) k ≤ ↑↑ν.triv (sh (Te y ↑ν.triv ↑ν.triv - Te y ↑(ρ n✝) ↑(ρ n✝)) k)
      rw [x, e _ (by nice)] at u
      --> u : ↑↑ν.triv k - ↑↑(ρ (n✝ + 1)) k ≤ ↑(Te y (↑ν.triv - ↑(ρ n✝)) ↑ν.triv) (sh (↑ν.triv) k) + ↑(Te y (↑ν.triv - ↑(ρ n✝)) ↑(ρ n✝)) (sh (↑ν.triv) k)
      have v := b.te y b _ (by nice) q
      --> v : 0 ≤ ↑(Te y (↑ν.triv - ↑(ρ n✝)) (↑ν.triv - ↑(ρ n✝))) (sh (↑ν.triv) k)
      have z := y.lam.mono fun l => t _ _ (by nice) (by nice) (dg.part q fun a b => edge l b a) (r.step ν l)
      --> z : (↑y.lam fun l => 2 * ↑(↑ν.triv - ↑(ρ n✝)) fun q => ↑↑ν.triv fun p => sh (↑ν.triv) k (edge l q.1 p.1, edge l q.2 p.2)) ≤ ↑y.lam fun l => ↑(δ n✝) fun p => tau p * ↑↑ν.triv fun q => tau q * sh (↑ν.triv) ψ (edge l p q)
      simp only [ds, Tt_apply, Te_apply, SM.sub_apply, SM.e_sub, SM.e_cmul, edge_mk] at u v z ⊢
      --> z : 2 * ((↑y.lam fun x => ↑↑ν.triv fun q => ↑↑ν.triv fun p => sh (↑ν.triv) k (edge x q.1 p.1, edge x q.2 p.2)) - ↑y.lam fun x => ↑↑(ρ n✝) fun q => ↑↑ν.triv fun p => sh (↑ν.triv) k (edge x q.1 p.1, edge x q.2 p.2)) ≤ ↑y.lam fun l => ↑(δ n✝) fun p => tau p * ↑↑ν.triv fun q => tau q * sh (↑ν.triv) ψ (edge l p.1 q.1, edge l p.2 q.2)
      --> ⊢ 2 * (↑↑ν.triv k - ↑↑(ρ (n✝ + 1)) k) ≤ 2 * ↑y.lam fun l => ↑(δ n✝) fun p => tau p * ↑↑ν.triv fun q => tau q * sh (↑ν.triv) ψ (edge l p.1 q.1, edge l p.2 q.2)
      linear_combination 2 * (u + v + z)
  have mg (n) : (∀ f, Nice f → ρ n (f ·.1) = ν f) ∧ ∀ f, Nice f → ρ n (f ·.2) = ν f := by
    induction n with
    --> ⊢ (∀ (f : Sv → ℝ), Nice f → (↑↑(ρ 0) fun x => f x.1) = ↑↑ν f) ∧ ∀ (f : Sv → ℝ), Nice f → (↑↑(ρ 0) fun x => f x.2) = ↑↑ν f
    | zero => constructor <;> intro f _ <;> rw [r0 _ (by nice)] <;> simp
    | succ n ih =>
      --> ih : (∀ (f : Sv → ℝ), Nice f → (↑↑(ρ n) fun x => f x.1) = ↑↑ν f) ∧ ∀ (f : Sv → ℝ), Nice f → (↑↑(ρ n) fun x => f x.2) = ↑↑ν f
      --> ⊢ (∀ (f : Sv → ℝ), Nice f → (↑↑(ρ (n + 1)) fun x => f x.1) = ↑↑ν f) ∧ ∀ (f : Sv → ℝ), Nice f → (↑↑(ρ (n + 1)) fun x => f x.2) = ↑↑ν f
      rw [s, ← fix]
      --> ⊢ (∀ (f : Sv → ℝ), Nice f → (↑↑(TT y (ρ n)) fun x => f x.1) = ↑↑(TT y ν) f) ∧ ∀ (f : Sv → ℝ), Nice f → (↑↑(TT y (ρ n)) fun x => f x.2) = ↑↑(TT y ν) f
      exact ⟨fun f _ => Hom.TT y (K := fun p : Ty => .dirac p.1) (s := fun _ => 1) (t := fun _ => 1) { one := by simp, mul := by simp, edge := by simp } ih.1,
        fun f _ => Hom.TT y (K := fun p : Ty => .dirac p.2) (s := fun _ => 1) (t := fun _ => 1) { one := by simp, mul := by simp, edge := by simp } ih.2⟩
  refine tendsto_of_subseq fun Q i j l => ?_
  --> Q : PM (Sv × Sv);  i : ℕ → ℕ;  j : Tendsto i atTop atTop;  l : (fun n => ρ (i n)) ~> Q  ⊢ Q = ν.triv
  have e (f) (c : Continuous f) : Q (f ·.1) = ν f ∧ Q (f ·.2) = ν f := by
    constructor <;> exact tendsto_nhds_unique (PM.tendsto_iff.1 l _ (by nice)) (by nsimp [(mg _).1, (mg _).2, tendsto_const_nhds_iff])
  refine eq_of_exp fun g h => ?_
  --> g h : Polynomial ℝ
  --> ⊢ (↑↑Q fun p => exp ((↑↑p.1 fun x => Polynomial.eval x.v g) + ↑↑p.2 fun x => Polynomial.eval x.v h)) = ↑↑ν.triv fun p => exp ((↑↑p.1 fun x => Polynomial.eval x.v g) + ↑↑p.2 fun x => Polynomial.eval x.v h)
  let φ (F : Sv) := F fun x => h.eval x.v
  have z := le_of_tendsto_of_tendsto' (l.app fun P => 2 * (ν.triv.sm - P.sm) fun p => φ p.1 * φ p.2) ((st δ c ds h).comp j) fun n =>
    (inv _).2.2 _ _ (by nice) (by nice) (fun δ => by simp [mul_self_nonneg]) fun F G H a b _ _ e => by
      --> n : ℕ;  F G H : Sv;  a b : ℝ;  x✝¹ : 0 < a;  x✝ : 0 < b
      --> e : ∀ (g : Pt → ℝ), Nice g → a * ↑↑F g + b * ↑↑G g = (a + b) * ↑↑H g  ⊢ (long)
      simp only [φ, (div_eq_of_eq_mul (by nice) ((e (fun x => h.eval x.v) (by nice)).trans (mul_comm ..))).symm]; apply le_of_eq; field
  --> z : (2 * ↑(↑ν.triv - ↑Q) fun p => φ p.1 * φ p.2) ≤ 0
  rw [ν.triv_apply, ← (e _ (by nice)).1]
  --> ⊢ … = ↑↑Q fun x => exp ((↑↑(x.1, x.1).1 fun x => Polynomial.eval x.v g) + ↑↑(x.1, x.1).2 fun x => Polynomial.eval x.v h)
  refine Q.sm.ae_congr (w := fun p => (φ p.1 - φ p.2) ^ 2) (le_antisymm ?_ (by nice)) (by simp +contextual [sub_eq_zero, φ])
  --> ⊢ (↑↑Q fun p => (φ p.1 - φ p.2) ^ 2) ≤ 0
  rw [SM.sub_apply, ν.triv_apply] at z
  --> z : 2 * ((↑↑ν fun F => φ (F, F).1 * φ (F, F).2) - ↑↑Q fun p => φ p.1 * φ p.2) ≤ 0
  simp only [sub_sq, SM.e_add, SM.e_sub, mul_assoc, SM.e_cmul, e (φ · ^ 2) (by nice), ← sq] at z ⊢
  --> z : 2 * ((↑↑ν fun F => φ F ^ 2) - ↑↑Q fun p => φ p.1 * φ p.2) ≤ 0
  --> ⊢ (((↑↑ν fun x => φ x ^ 2) - 2 * ↑↑Q fun x => φ x.1 * φ x.2) + ↑↑ν fun x => φ x ^ 2) ≤ 0
  linear_combination z

end

section -- Scheme
/-! Decoders with finitely many symbols. -/
open MeasureTheory (SimpleFunc)
variable {X Y Ω Ω' W A : Type} [MeasurableSpace X] [MeasurableSpace Y] [MeasurableSpace Ω] [MeasurableSpace Ω'] (y : Par) (w : ℕ) (ν : PM Sv)


theorem push_inp [Tl X] [Tl Y] {P : SM Ω} {P' : SM Ω'} {ρ : ℤ → PM X} {ρ' : ℤ → PM Y} {g h} (p : Push g P P') (r : ∀ z, Push h (ρ z).sm (ρ' z).sm) (z)
    (t : ∀ x, tl (h x) = tl x := by exact fun _ => rfl) (_ : Measurable g := by nice) (_ : Measurable h := by nice) :
    Push (fun x => (g x.1, h x.2.1, h x.2.2)) (inp w P ρ z) (inp w P' ρ' z) :=
  ⟨fun f _ => by simp only [SM.avg_apply, SM.prod_apply, SM.dens_apply]; /-> ⊢ (↑(uni w) fun j => ↑P fun x => ↑(uni w) fun j_1 => ↑↑(ρ (z - ↑↑j + ↑↑j_1)) fun x_1 => tl x_1 * ↑(uni w) fun j_2 => ↑↑(ρ (z - ↑↑j + ↑↑j_2)) fun x_2 => tl x_2 * f (g x, h x_1, h x_2)) = ↑(uni w) fun j => ↑P' fun x => ↑(uni w) fun j_1 => ↑↑(ρ' (z - ↑↑j + ↑↑j_1)) fun x_1 => tl x_1 * ↑(uni w) fun j_2 => ↑↑(ρ' (z - ↑↑j + ↑↑j_2)) fun x_2 => tl x_2 * f (x, x_1, x_2) -/ nsimp [← p.1, ← (r _).1, t]⟩

/-- The private randomness of an edge. -/
abbrev Om := Pt × Sv × Sv
abbrev om : SM Om := y.lam.prod (ν.sm.prod ν.sm)
theorem push_om : Push (·.1) (om y ν) y.lam := ⟨by simp⟩

def mark (x : Om × (Ty × A) × Ty × A) : Ty := edge x.1.1 x.2.1.1 x.2.2.1
def symb (q : Om → W) (x : Om × (Ty × A) × Ty × A) : W × A × A := (q x.1, x.2.1.2, x.2.2.2)
def up (q : Om → W) (φ : List (W × A × A) → A) (l : List (Om × (Ty × A) × Ty × A)) : Ty × A := ((l.map mark).prod, φ (l.map (symb q)))

structure Scheme (S : ℤ → Prop) where
  (W A : Type) [i1 : Fintype W] [i2 : Fintype A] [i3 : MeasurableSpace W] [i4 : MeasurableSpace A]
  [i5 : MeasurableSingletonClass W] [i6 : MeasurableSingletonClass A]
  q : Om → W
  φ : List (W × A × A) → A
  law : ℤ → PM (Ty × A)
  meas : Measurable q
  perm : ∀ l m, l.Perm m → φ l = φ m
  uniq : ∀ (ι : Type) (nb : ι → List (W × ι × ι)) (a b : ι → A),
    (∀ i, a i = b i ∨ a i = φ ((nb i).map fun x => (x.1, a x.2.1, a x.2.2)) ∧ b i = φ ((nb i).map fun x => (x.1, b x.2.1, b x.2.2))) → ∀ i, a i = b i
  marg : ∀ z, Push (·.1) (law z).sm ν.full.sm
  stat : ∀ z, S z → Push (up q φ) (poi (inp w (om y ν) law z)) (law z).sm
attribute [instance] Scheme.i1 Scheme.i2 Scheme.i3 Scheme.i4 Scheme.i5 Scheme.i6
alias Scheme.q.meas := Scheme.meas

/-- The achievable joint laws of mark and estimate. -/
def Ach (S : ℤ → Prop) : Set (ℤ → PM (Ty × Ty)) :=
  closure {ρ | ∃ (σ : Scheme y w ν S) (o : σ.A → Ty), ∀ z, Push (fun u => (u.1, o u.2)) (σ.law z).sm (ρ z).sm}

theorem exists_quant (X : Type) [MeasurableSpace X] [TopologicalSpace X] [Cpt X] :
    ∃ (s : ℕ → Finset X) (r : ∀ n, X → s n), (∀ n, Measurable (r n)) ∧ ∀ x, (fun n => (r n x).1) ~> x :=
  let ⟨r, h⟩ := (measurable_id (α := X)).stronglyMeasurable
  ⟨fun n => (r n).range, fun n x => ⟨r n x, by simp⟩, fun n => (r n).measurable.subtype_mk (h := by simp), h⟩

theorem Subtype.val.meas {p : X → Prop} : Measurable (val : Subtype p → X) := measurable_subtype_coe

variable {y w ν} [NeZero w] (fix : TT y ν = ν)
include fix

theorem marks_fix [MeasurableSpace A] {ρ : ℤ → PM (Ty × A)} (h : ∀ z, Push (·.1) (ρ z).sm ν.full.sm) (z f) (_ : Nice f) :
    poi (inp w (om y ν) ρ z) (fun l => f (l.map mark).prod) = ν.full f := by
  have p : Push mark (inp w (om y ν) ρ z) (down y w (fun _ => ν.full) z) :=
    ⟨fun f _ => (push_inp w (push_om y ν) h z).1 (fun p => f (edge p.1 p.2.1 p.2.2)) (by nice)⟩
  --> p : Push mark (inp w (om y ν) ρ z) (down y w (fun x => ν.full) z)
  rw [← p.poi.eq fun l => f l.prod, ← Tv_apply _, Tv_const, TTt_full, fix]

theorem Scheme.extend {S S' : ℤ → Prop} [DecidablePred S'] (σ : Scheme y w ν S) (sub : ∀ z, S' z → S z) (o : σ.A → Sv → Ty) {ρ : ℤ → PM (Ty × Ty)}
    (h : ∀ z f, Nice f → ρ z f = σ.law z fun u => ν fun Q => f (u.1, o u.2 Q)) (_ : ∀ a, Continuous (o a) := by nice) :
    sweep y w S' ν.full.triv ρ ∈ Ach y w ν S' := by
  obtain ⟨s, r, _, hr⟩ := exists_quant Om
  --> s : ℕ → Finset Om;  r : (n : ℕ) → Om → ↥(s n);  left✝ : ∀ (n : ℕ), Measurable (r n)
  --> hr : ∀ (x : Om), (fun n => ↑(r n x)) ~> x
  obtain ⟨t, k, _, hk⟩ := exists_quant Ty
  --> t : ℕ → Finset Ty;  k : (n : ℕ) → Ty → ↥(t n);  left✝ : ∀ (n : ℕ), Measurable (k n)
  --> hk : ∀ (x : Ty), (fun n => ↑(k n x)) ~> x
  have : Measurable fun p : ℕ × _ => (r p.1 p.2).1 := measurable_from_prod_countable_right (by dsimp only; /-> ⊢ ∀ (x : ℕ), Measurable fun y => ↑(r x y) -/ nice)
  --> this : Measurable fun p => ↑(r p.1 p.2)
  have : Measurable fun p : ℕ × _ => (k p.1 p.2).1 := measurable_from_prod_countable_right (by dsimp only; /-> ⊢ ∀ (x : ℕ), Measurable fun y => ↑(k x y) -/ nice)
  --> this : Measurable fun p => ↑(k p.1 p.2)
  let e (ω : Om) (a b) := edge ω.1 (o a ω.2.1) (o b ω.2.2)
  let P (r : Om → Om) (k : Ty → Ty) (_ : Measurable r) (_ : Measurable k) (z) : PM (Ty × Ty) :=
    if S' z then .of ((poi (inp w (om y ν) σ.law z)).map fun l => ((l.map mark).prod, k (l.map fun x => e (r x.1) x.2.1.2 x.2.2.2).prod))
    else .of (ν.full.sm.map fun p => (p, k p))
  rw [show sweep y w S' ν.full.triv ρ = P id id measurable_id measurable_id by
    ext z f n; simp only [sweep, P]; split; swap; /-> z : ℤ;  f : Ty × Ty → ℝ;  n : Nice f;  h✝ : ¬S' z  ⊢ ↑↑ν.full.triv f = ↑↑(PM.of ((↑ν.full).map (fun p => (p, id p)) ⋯)) f -/ rfl
    --> z : ℤ;  f : Ty × Ty → ℝ;  n : Nice f;  h✝ : S' z
    --> ⊢ ↑↑(Tv (down y w ρ z)) f = ↑↑(PM.of ((poi (inp w (om y ν) σ.law z)).map (fun l => ((List.map mark l).prod, id (List.map (fun x => e (id x.1) x.2.1.2 x.2.2.2) l).prod)) ⋯)) f
    have p : Push (fun x => (mark x, e x.1 x.2.1.2 x.2.2.2)) (inp w (om y ν) σ.law z) (down y w ρ z) := ⟨fun f _ => by
      --> n : Nice f✝
      --> ⊢ (↑(inp w (om y ν) σ.law z) fun x => f (mark x, e x.1 x.2.1.2 x.2.2.2)) = ↑(down y w ρ z) f
      dsimp; nsimp [h]; pw i l (j : uni w) (a : (σ.law _).sm) Q (j' : uni w) (b : (σ.law _).sm) Q'; /-> i : Fin w;  l : Pt;  j : Fin w;  a : Ty × σ.A;  Q : Sv;  j' : Fin w;  b : Ty × σ.A;  Q' : Sv  ⊢ tau a.1 * (tau b.1 * f (mark ((l, Q, Q'), a, b), e (l, Q, Q') a.2 b.2)) = tau a.1 * (tau b.1 * f (edge l (a.1, o a.2 Q) (b.1, o b.2 Q'))) -/ rfl⟩
    rw [Tv_apply _, PM.of_apply _, p.poi.eq _, SM.map_apply]
    --> ⊢ (↑(poi (inp w (om y ν) σ.law z)) fun x => f (List.map (fun x => (mark x, e x.1 x.2.1.2 x.2.2.2)) x).prod) = ↑(poi (inp w (om y ν) σ.law z)) fun x => f ((List.map mark x).prod, id (List.map … x).prod)
    pw l; congr 1; induction l <;> simp [*]; /-> ⊢ 1 = (1, 1) -/ rfl]
  --> ⊢ P id id ⋯ ⋯ ∈ Ach y w ν S'
  refine isClosed_closure.mem_of_tendsto (f := fun n => P (r n ·) id (by nice) measurable_id) (b := atTop) ?l1 (.of_forall fun n =>
    mem_closure_of_tendsto (f := fun m => P (r n ·) (k m ·) (by nice) (by nice)) (b := atTop) ?l2 (.of_forall fun m => ?_))
  --> ⊢ (fun n => P (fun x => ↑(r n x)) id ⋯ ⋯) ~> P id id ⋯ ⋯
  case l1 =>
    refine tendsto_pi_nhds.2 fun z => PM.tendsto_iff.2 fun f _ => ?_
    --> z : ℤ;  f : Ty × Ty → ℝ;  x✝ : Continuous f
    --> ⊢ (fun i => ↑↑(P (fun x => ↑(r i x)) id ⋯ ⋯ z) f) ~> ↑↑(P id id ⋯ ⋯ z) f
    simp only [P]; split; swap; /-> h✝ : ¬S' z  ⊢ (fun i => ↑↑(PM.of ((↑ν.full).map (fun p => (p, id p)) ⋯)) f) ~> ↑↑(PM.of ((↑ν.full).map (fun p => (p, id p)) ⋯)) f -/ simp
    --> h✝ : S' z
    --> ⊢ (fun i => ↑↑(PM.of ((poi (inp w (om y ν) σ.law z)).map (fun l => ((List.map mark l).prod, id (List.map (fun x => e (↑(r i x.1)) x.2.1.2 x.2.2.2) l).prod)) ⋯)) f) ~> ↑↑(PM.of ((poi (inp w (om y ν) σ.law z)).map (fun l => ((List.map mark l).prod, id (List.map (fun x => e (id x.1) x.2.1.2 x.2.2.2) l).prod)) ⋯)) f
    nsimp [PM.of_apply, SM.map_apply]
    --> ⊢ (fun i => ↑(poi (inp w (om y ν) σ.law z)) fun x => f ((List.map mark x).prod, id (List.map … x).prod)) ~> ↑(poi (inp w (om y ν) σ.law z)) fun x => f ((List.map mark x).prod, id (List.map … x).prod)
    exact SM.lim _ fun l => (tendsto_list_prod l fun x _ => (hr x.1).app (e · x.2.1.2 x.2.2.2)).app fun p => f (_, p)
  --> n : ℕ  ⊢ (fun m => P (fun x => ↑(r n x)) (fun x => ↑(k m x)) ⋯ ⋯) ~> P (fun x => ↑(r n x)) id ⋯ ⋯
  case l2 =>
    refine tendsto_pi_nhds.2 fun z => PM.tendsto_iff.2 fun f _ => ?_
    --> z : ℤ;  f : Ty × Ty → ℝ;  x✝ : Continuous f
    --> ⊢ (fun i => ↑↑(P (fun x => ↑(r n x)) (fun x => ↑(k i x)) ⋯ ⋯ z) f) ~> ↑↑(P (fun x => ↑(r n x)) id ⋯ ⋯ z) f
    simp only [P]; split <;> nsimp [PM.of_apply, SM.map_apply] <;> exact SM.lim _ fun l => (hk _).app fun p => f (_, p)
  --> n m : ℕ
  --> ⊢ P (fun x => ↑(r n x)) (fun x => ↑(k m x)) ⋯ ⋯ ∈ {ρ | ∃ σ o, ∀ (z : ℤ), Push (fun u => (u.1, o u.2)) ↑(σ.law z) ↑(ρ z)}
  let q (ω) := (σ.q ω, r n ω)
  let φ (l : List ((σ.W × s n) × (σ.A × t m) × σ.A × t m)) :=
    (σ.φ (l.map fun x => (x.1.1, x.2.1.1, x.2.2.1)), k m (l.map fun x => e x.1.2 x.2.1.1 x.2.2.1).prod)
  let law (z) : PM (Ty × σ.A × t m) := if S' z then .of ((poi (inp w (om y ν) σ.law z)).map fun l =>
    ((l.map mark).prod, σ.φ (l.map (symb σ.q)), k m (l.map fun x => e (r n x.1) x.2.1.2 x.2.2.2).prod)) else .of ((σ.law z).sm.map fun u => (u.1, u.2, k m u.1))
  have p (z) : Push (fun u => (u.1, u.2.1)) (law z).sm (σ.law z).sm := ⟨fun f n => by
    --> q : Om → σ.W × ↥(s n✝);  φ : List ((σ.W × ↥(s n✝)) × (σ.A × ↥(t m)) × σ.A × ↥(t m)) → σ.A × ↥(t m)
    --> z : ℤ;  f : Ty × σ.A → ℝ;  n : Nice f  ⊢ (↑↑(law z) fun x => f (x.1, x.2.1)) = ↑↑(σ.law z) f
    simp only [law]; split <;> rw [PM.of_apply _]; /-> h✝ : S' z  ⊢ (↑((poi (inp w (om y ν) σ.law z)).map (fun l => ((List.map mark l).prod, σ.φ (List.map (symb σ.q) l), k m (List.map (fun x => e (↑(r n✝ x.1)) x.2.1.2 x.2.2.2) l).prod)) ⋯) fun x => f (x.1, x.2.1)) = ↑↑(σ.law z) f -/ exacts [(σ.stat z (sub z ‹_›)).1 f n, rfl]⟩
  refine ⟨⟨_, _, q, φ, law, by nice, fun l m h => ?_, fun ι nb a b h => ?_, fun z => ⟨fun f _ => ?_⟩, fun z h => ⟨fun f _ => ?_⟩⟩, (·.2), fun z => ⟨fun f _ => ?_⟩⟩
  --> φ : List ((σ.W × ↥(s n)) × (σ.A × ↥(t m✝)) × σ.A × ↥(t m✝)) → σ.A × ↥(t m✝)
  --> law : ℤ → PM (Ty × σ.A × ↥(t m✝));  l m : List ((σ.W × ↥(s n)) × (σ.A × ↥(t m✝)) × σ.A × ↥(t m✝))
  --> h : l.Perm m  ⊢ φ l = φ m
  · simp only [φ, σ.perm _ _ (h.map _), (h.map _).prod_eq]
  --> ι : Type;  nb : ι → List ((σ.W × ↥(s n)) × ι × ι);  a b : ι → σ.A × ↥(t m)
  --> h : ∀ (i : ι), a i = b i ∨ a i = φ (List.map (fun x => (x.1, a x.2.1, a x.2.2)) (nb i)) ∧ b i = φ (List.map (fun x => (x.1, b x.2.1, b x.2.2)) (nb i))
  --> ⊢ ∀ (i : ι), a i = b i
  · simp only [φ, List.map_map, Function.comp_def, Prod.ext_iff] at h ⊢
    --> h : ∀ (i : ι), (a i).1 = (b i).1 ∧ (a i).2 = (b i).2 ∨ ((a i).1 = σ.φ (List.map (fun x => (x.1.1, (a x.2.1).1, (a x.2.2).1)) (nb i)) ∧ (a i).2 = k m (List.map (fun x => e (↑x.1.2) (a x.2.1).1 (a x.2.2).1) (nb i)).prod) ∧ (b i).1 = σ.φ (List.map (fun x => (x.1.1, (b x.2.1).1, (b x.2.2).1)) (nb i)) ∧ (b i).2 = k m (List.map (fun x => e (↑x.1.2) (b x.2.1).1 (b x.2.2).1) (nb i)).prod
    --> ⊢ ∀ (i : ι), (a i).1 = (b i).1 ∧ (a i).2 = (b i).2
    have u := σ.uniq ι (fun i => (nb i).map fun x => (x.1.1, x.2)) (fun i => (a i).1) (fun i => (b i).1) fun i => by
      --> i : ι
      --> ⊢ (a i).1 = (b i).1 ∨ (a i).1 = σ.φ (List.map (fun x => (x.1, (a x.2.1).1, (a x.2.2).1)) (List.map (fun x => (x.1.1, x.2)) (nb i))) ∧ (b i).1 = σ.φ (List.map (fun x => (x.1, (b x.2.1).1, (b x.2.2).1)) (List.map (fun x => (x.1.1, x.2)) (nb i)))
      simp only [List.map_map]; /-> ⊢ (a i).1 = (b i).1 ∨ (a i).1 = σ.φ (List.map (… ∘ fun x => (x.1.1, x.2)) (nb i)) ∧ (b i).1 = σ.φ (List.map (… ∘ fun x => (x.1.1, x.2)) (nb i)) -/ exact (h i).imp (·.1) (.imp (·.1) (·.1))
    --> u : ∀ (i : ι), (a i).1 = (b i).1
    simp only [u] at h
    --> h : ∀ (i : ι), True ∧ (a i).2 = (b i).2 ∨ (… ∧ (a i).2 = …) ∧ (b i).1 = σ.φ (List.map (fun x => (x.1.1, (b x.2.1).1, (b x.2.2).1)) (nb i)) ∧ (b i).2 = k m (List.map (fun x => e (↑x.1.2) (b x.2.1).1 (b x.2.2).1) (nb i)).prod
    exact fun i => ⟨u i, (h i).elim (·.2) fun h => h.1.2.trans h.2.2.symm⟩
  --> z : ℤ;  f : Ty → ℝ;  x✝ : Nice f  ⊢ (↑↑(law z) fun x => f x.1) = ↑↑ν.full f
  · rw [(σ.marg z).eq f, (p z).eq _]
  --> z : ℤ;  h : S' z;  f : Ty × σ.A × ↥(t m) → ℝ;  x✝ : Nice f
  --> ⊢ (↑(poi (inp w (om y ν) law z)) fun x => f (up q φ x)) = ↑↑(law z) f
  · conv_rhs => simp only [law, if_pos h]
    --> ⊢ … = ↑↑(PM.of ((poi (inp w (om y ν) σ.law z)).map (fun l => ((List.map mark l).prod, σ.φ (List.map (symb σ.q) l), k m (List.map (fun x => e (↑(r n x.1)) x.2.1.2 x.2.2.2) l).prod)) ⋯)) f
    rw [PM.of_apply _, SM.map_apply, (push_inp w (P := om y ν) (g := id) ⟨fun _ _ => rfl⟩ p z).poi.eq _]
    --> ⊢ … = ↑(poi (inp w (om y ν) law z)) fun x => f ((List.map mark (List.map (fun x => (id x.1, (x.2.1.1, x.2.1.2.1), x.2.2.1, x.2.2.2.1)) x)).prod, σ.φ (List.map (symb σ.q) (List.map (fun x => (id x.1, (x.2.1.1, x.2.1.2.1), x.2.2.1, x.2.2.2.1)) x)), k m (List.map … (List.map (fun x => (id x.1, (x.2.1.1, x.2.1.2.1), x.2.2.1, x.2.2.2.1)) x)).prod)
    simp only [up, φ, List.map_map]; /-> ⊢ (↑(poi (inp w (om y ν) law z)) fun x => f ((List.map mark x).prod, σ.φ (List.map ((fun x => (x.1.1, x.2.1.1, x.2.2.1)) ∘ symb q) x), k m (List.map ((fun x => e (↑x.1.2) x.2.1.1 x.2.2.1) ∘ symb q) x).prod)) = ↑(poi (inp w (om y ν) law z)) fun x => f ((List.map (mark ∘ fun x => …) x).prod, σ.φ (List.map (symb σ.q ∘ fun x => …) x), k m (List.map (… ∘ fun x => …) x).prod) -/ rfl
  --> z : ℤ;  f : Ty × Ty → ℝ;  x✝ : Nice f
  --> ⊢ (↑↑({ W := σ.W × ↥(s n), A := σ.A × ↥(t m), i1 := instFintypeProd σ.W ↥(s n), i2 := instFintypeProd σ.A ↥(t m), i3 := Prod.instMeasurableSpace, i4 := Prod.instMeasurableSpace, i5 := ⋯, i6 := ⋯, q := q, φ := φ, law := law, meas := ⋯, perm := ⋯, uniq := ⋯, marg := ⋯, stat := ⋯ }.law z) fun x => f (x.1, (fun x => ↑x.2) x.2)) = ↑↑(P (fun x => ↑(r n x)) (fun x => ↑(k m x)) ⋯ ⋯ z) f
  · simp only [law, P]; split <;> nsimp [PM.of_apply, SM.map_apply, (σ.marg z).eq _]

theorem Ach.iterate {S S' : ℤ → Prop} [DecidablePred S'] {ρ} (h : ρ ∈ Ach y w ν S) (sub : ∀ z, S' z → S z) (n) :
    (sweep y w S' ν.full.triv)^[n + 1] ρ ∈ Ach y w ν S' := by
  have k {S ρ} (h : ρ ∈ Ach y w ν S) (sub : ∀ z, S' z → S z) : sweep y w S' ν.full.triv ρ ∈ Ach y w ν S' :=
    Set.MapsTo.closure_left (f := sweep y w S' _) (by rintro ρ ⟨σ, o, p⟩; /-> h✝ : ρ✝¹ ∈ Ach y w ν S✝;  sub✝ : ∀ (z : ℤ), S' z → S✝ z;  h : ρ✝ ∈ Ach y w ν S;  σ : Scheme y w ν S;  o : σ.A → Ty;  p : ∀ (z : ℤ), Push (fun u => (u.1, o u.2)) ↑(σ.law z) ↑(ρ z)  ⊢ sweep y w S' ν.full.triv ρ ∈ closure {ρ | ∃ σ o, ∀ (z : ℤ), Push (fun u => (u.1, o u.2)) ↑(σ.law z) ↑(ρ z)} -/ exact σ.extend fix sub (fun a _ => o a) fun z f n => by simpa using (p z).eq f)
      (continuous_pi (by nice)) isClosed_closure h
  induction n with
  --> ⊢ (sweep y w S' ν.full.triv)^[0 + 1] ρ ∈ Ach y w ν S'
  | zero => exact k h sub
  --> ih : (sweep y w S' ν.full.triv)^[n + 1] ρ ∈ Ach y w ν S'
  --> ⊢ (sweep y w S' ν.full.triv)^[n + 1 + 1] ρ ∈ Ach y w ν S'
  | succ n ih => rw [Function.iterate_succ_apply']; /-> ⊢ sweep y w S' ν.full.triv ((sweep y w S' ν.full.triv)^[n + 1] ρ) ∈ Ach y w ν S' -/ exact k ih fun _ => id

/-- Draws a mark from the survey `s p`, and keeps the estimate `e p`. -/
def PM.draw (P : PM Ty) (b : Bool) : PM (Ty × Ty) :=
  .of (P.sm.bind fun p => (if b then p.1 else p.2).sm.map fun x => ((p.1, .pure x), if b then p.2 else p.1, p.2))

omit fix [NeZero w] in
theorem draw_down (b : Bool) (ρ : ℤ → PM Ty) (z : ℤ) (μ : SM Ty) [Pos μ]
    (e : ∀ f, μ f = uni w fun j => Te y ((inc w ρ (z - j)).dens fun p => if b then 1 else tau p) ((inc w ρ (z - j)).dens fun p => if b then 1 else tau p) f) :
    Tv (down y w (fun z => (ρ z).draw b) z) = (Tv μ).draw b := by
  have h : Hom (fun p : Ty => (if b then p.1 else p.2).sm.map fun x => ((p.1, PM.pure x), if b then p.2 else p.1, p.2)) (fun p => if b then 1 else tau p) (tau ·.1) := by
    cases b <;> dsimp <;> hom_tac
  ext f n
  --> f : Ty × Ty → ℝ;  n : Nice f  ⊢ ↑↑(Tv (down y w (fun z => (ρ z).draw b) z)) f = ↑↑((Tv μ).draw b) f
  rw [PM.draw, PM.of_apply _]
  --> ⊢ … = ↑((↑(Tv μ)).bind (fun p => (↑(if b = true then p.1 else p.2)).map (fun x => ((p.1, PM.pure x), if b = true then p.2 else p.1, p.2)) ⋯) ⋯) f
  refine .symm (Tv_hom _ _ _ h.kern h.one h.mul (fun f n => (e _).trans ((uni w).congr fun j => h.Te y (b := inc w _ _) (fun f _ => ?_) f n)) f n)
  --> n✝ : Nice f✝¹;  f✝ : (Sv × Sv) × Sv × Sv → ℝ;  n : Nice f✝;  j : Fin w;  f : (Sv × Sv) × Sv × Sv → ℝ
  --> ⊢ (↑(inc w ρ (z - ↑↑j)) fun x => ↑((↑(if b = true then x.1 else x.2)).map (fun x_1 => ((x.1, PM.pure x_1), if b = true then x.2 else x.1, x.2)) ⋯) f) = ↑(inc w (fun z => (ρ z).draw b) (z - ↑↑j)) f
  nsimp [SM.avg_apply, PM.draw, PM.of_apply]; /-> ⊢ (↑(uni w) fun j_1 => ↑↑(ρ (z - ↑↑j + ↑↑j_1)) …) = ↑(uni w) fun j_1 => ↑((↑(ρ (z - ↑↑j + ↑↑j_1))).bind (fun p => (↑(if b = true then p.1 else p.2)).map (fun x => ((p.1, PM.pure x), if b = true then p.2 else p.1, p.2)) ⋯) ⋯) f -/ rfl

theorem decodable (st : Stable y ν) (sat : (fun t => (sweep y w (0 ≤ ·) ν.full)^[t] fun _ => ν.triv) ~> fun _ => ν.full) :
    (fun _ => ν.full.triv) ∈ Ach y w ν (0 ≤ ·) := by
  let law : PM (Ty × Unit) := .of (ν.full.sm.map (·, ()))
  have m : Push (·.1) law.sm ν.full.sm := ⟨fun _ _ => PM.of_apply _⟩
  have a := Scheme.extend fix (S := fun _ => True) ⟨Unit, Unit, fun _ => (), fun _ => (), fun _ => law, by nice, by simp, by simp, fun _ => m,
    fun z _ => ⟨fun f _ => (marks_fix (w := w) fix (fun _ => m) z (fun p => f (p, ())) (by nice)).trans (m.eq _)⟩⟩ (fun _ => id) (fun _ Q => (Q, Q))
    (ρ := fun _ => (PM.of (ν.sm.prod ν.sm)).draw true) fun _ f _ => by
      --> x✝¹ : ℤ;  f : Ty × Ty → ℝ;  x✝ : Nice f
      --> ⊢ ↑↑((PM.of ((↑ν).prod ↑ν)).draw true) f = ↑↑({ W := Unit, A := Unit, i1 := PUnit.fintype, i2 := PUnit.fintype, i3 := PUnit.instMeasurableSpace, i4 := PUnit.instMeasurableSpace, i5 := ⋯, i6 := ⋯, q := fun x => (), φ := fun x => (), law := fun x => law, meas := ⋯, perm := ⋯, uniq := ⋯, marg := ⋯, stat := ⋯ }.law x✝¹) fun u => ↑↑ν fun Q => f (u.1, Q, Q)
      nsimp [PM.draw, law, PM.of_apply, SM.bind_apply, SM.map_apply, PM.full_apply]; dsimp; pw F G x; /-> F G : Sv;  x : Pt  ⊢ f ((F, PM.pure x), G, G) = f ((F, PM.pure x), G, G) -/ rfl
  --> a : (sweep y w (fun x => True) ν.full.triv fun x => (PM.of ((↑ν).prod ↑ν)).draw true) ∈ Ach y w ν fun x => True
  have s : Function.Semiconj (fun (P : PM Ty) _ => P.draw true) (TT y) (sweep y w (fun _ => True) ν.full.triv) :=
    fun P => funext fun z => .symm (draw_down true (fun _ => P) z _ (by simp [Te_apply]))
  --> s : Function.Semiconj (fun P x => P.draw true) (TT y) (sweep y w (fun x => True) ν.full.triv)
  have a : (fun _ => ν.triv.draw true) ∈ Ach y w ν fun _ => True :=
    isClosed_closure.mem_of_tendsto (((tendsto_add_atTop_iff_nat 2).2 (endogeny y ν fix st)).app fun P _ => P.draw true) (.of_forall fun n => by
      --> n : ℕ
      --> ⊢ (fun x => ((TT y)^[n + 2] (PM.of ((↑ν).prod ↑ν))).draw true) ∈ closure {ρ | ∃ σ o, ∀ (z : ℤ), Push (fun u => (u.1, o u.2)) ↑(σ.law z) ↑(ρ z)}
      exact Set.mem_of_eq_of_mem (s.iterate_right (n + 2) _) (Ach.iterate fix a (fun _ => id) n))
  --> a : (fun x => ν.triv.draw true) ∈ Ach y w ν fun x => True
  rw [show ν.triv.draw true = ν.triv.draw false by ext f n; nsimp [PM.draw, PM.of_apply, SM.bind_apply, PM.triv_apply]; rfl] at a
  --> a : (fun x => ν.triv.draw false) ∈ Ach y w ν fun x => True
  have e : ν.full.draw false = ν.full.triv := by
    ext f n; nsimp [PM.draw, PM.of_apply]; dsimp; /-> f : Ty × Ty → ℝ;  n : Nice f  ⊢ (↑↑ν.full fun x => ↑↑x.2 fun x_1 => f ((x.1, PM.pure x_1), x.1, x.2)) = ↑↑ν.full.triv f -/ nsimp [PM.triv_apply, PM.full_apply, PM.pure_apply]
  have s : Function.Semiconj (fun (ρ : ℤ → PM Ty) z => (ρ z).draw false) (sweep y w (0 ≤ ·) ν.full) (sweep y w (0 ≤ ·) ν.full.triv) :=
    fun ρ => funext fun z => by simp only [sweep]; split; /-> ρ : ℤ → PM Ty;  z : ℤ;  h✝ : 0 ≤ z  ⊢ (Tv (down y w ρ z)).draw false = Tv (down y w (fun z => (ρ z).draw false) z) -/ exacts [(draw_down false ρ z _ fun _ => rfl).symm, e]
  rw [← e]
  --> ⊢ (fun x => ν.full.draw false) ∈ Ach y w ν fun x => 0 ≤ x
  exact isClosed_closure.mem_of_tendsto (((tendsto_add_atTop_iff_nat 1).2 sat).app fun ρ z => (ρ z).draw false) (.of_forall fun n => by
    --> n : ℕ
    --> ⊢ (fun z => ((sweep y w (fun x => 0 ≤ x) ν.full)^[n + 1] (fun x => ν.triv) z).draw false) ∈ closure {ρ | ∃ σ o, ∀ (z : ℤ), Push (fun u => (u.1, o u.2)) ↑(σ.law z) ↑(ρ z)}
    exact Set.mem_of_eq_of_mem (s.iterate_right (n + 1) _) (Ach.iterate fix a (by simp) n))

end

section -- Palm
/-! The planted laws of a vertex, an edge and a leg. -/
variable {X A B ι : Type} {y : Par} {w : ℕ} {ν : PM Sv}

theorem msum_eq (h : X → ℝ) (l : List X) : msum (fun x _ => h x) l = (l.map h).sum := by induction l <;> simp [*]

theorem vsum_map [DecidableEq B] (φ : Multiset B → A) (g : A → B → ℝ) (s : X → B) (l : List X) :
    vsum φ g (l.map s) = msum (fun x m => g (φ (m.map s)) (s x)) l := by
  refine .trans ?_ (msum_mul (c := 1) (g := fun x _ => g (φ ((l.map s : Multiset B).erase (s x))) (s x)) fun x m p => ?_)
  --> ⊢ vsum φ g ↑(List.map s l) = 1 * msum (fun x x_1 => g (φ ((↑(List.map s l)).erase (s x))) (s x)) l
  · simp [vsum, msum_eq]; /-> ⊢ (List.map ((fun b => g (φ ↑((List.map s l).erase b)) b) ∘ s) l).sum = (List.map (fun x => g (φ ↑((List.map s l).erase (s x))) (s x)) l).sum -/ rfl
  --> x : X;  m : List X;  p : (x :: m).Perm l
  --> ⊢ 1 * g (φ ((↑(List.map s l)).erase (s x))) (s x) = g (φ ↑(List.map s m)) (s x)
  · rw [← Multiset.coe_eq_coe.2 (p.map s)]; /-> ⊢ 1 * g (φ ((↑(List.map s (x :: m))).erase (s x))) (s x) = g (φ ↑(List.map s m)) (s x) -/ simp

theorem Z_le_prod {l : List Ty} {p} (h : p ∈ l) : p.2.Z ≤ l.prod.2.Z := let ⟨_, e⟩ := List.dvd_prod h; e ▸ PM.Z_le_mul ..

theorem wins_le (v : X → Ty) (l : List X) : msum (fun x m => ind ((m.map v).prod.2.Z < (v x).2.Z)) l ≤ 1 := by
  have k (i j : Fin l.length) (h : i ≠ j) := Z_le_prod (List.mem_map_of_mem (f := v) (List.mem_eraseIdx_iff_getElem.2 ⟨i, i.2, Fin.val_ne_of_ne h, rfl⟩))
  --> k : ∀ (i j : Fin l.length), i ≠ j → PM.Z (v l[↑i]).2 ≤ PM.Z (List.map v (l.eraseIdx ↑j)).prod.2
  exact sum_ind_le_one fun i j a b => by_contra fun n => (a.trans_le (k i j n)).not_gt (b.trans_le (k j i (Ne.symm n)))

theorem one_win {V W : X → List X → Prop} {l} (h : msum (fun x m => ind (V x m)) l ≤ 1) :
    msum (fun x m => ind (W x m) * (2 * ind (V x m) - 1)) l ≤ ind (msum (fun x m => ind (W x m)) l = 1) := by
  classical
  have a : msum (fun x m => ind (W x m) * (2 * ind (V x m) - 1)) l ≤ min (msum (fun x m => ind (W x m)) l) (2 * msum (fun x m => ind (V x m)) l - msum (fun x m => ind (W x m)) l) := by
    unfold msum; /-> ⊢ ∑ i, … (l.get i) (l.eraseIdx ↑i) ≤ min (∑ i, (fun x m => ind (W x m)) (l.get i) (l.eraseIdx ↑i)) (2 * ∑ i, (fun x m => ind (V x m)) (l.get i) (l.eraseIdx ↑i) - ∑ i, (fun x m => ind (W x m)) (l.get i) (l.eraseIdx ↑i)) -/ apply le_min <;> pw i <;> simp only [ind_eq] <;> split_ifs <;> norm_num
  grw [a, h]; simp only [msum, ind_eq, sum_boole]
  --> ⊢ min (↑(#{x | W (l.get x) (l.eraseIdx ↑x)})) (2 * 1 - ↑(#{x | W (l.get x) (l.eraseIdx ↑x)})) ≤ if ↑(#{x | W (l.get x) (l.eraseIdx ↑x)}) = 1 then 1 else 0
  generalize #_ = n
  --> n : ℕ  ⊢ min (↑n) (2 * 1 - ↑n) ≤ if ↑n = 1 then 1 else 0
  rcases n with _ | _ | n <;> [simp; simp; exact min_le_of_right_le (le_trans (b := 0) (by push_cast; linarith [n.cast_nonneg (α := ℝ)]) (by nice))]

variable [MeasurableSpace X]

theorem pro_rot (μ : Fin 3 → SM X) [∀ i, Pos (μ i)] (i) (F : X → X → X → ℝ) (_ : Nice fun p : _ × _ × _ => F p.1 p.2.1 p.2.2 := by nice) :
    μ i (fun a => μ (i + 1) fun b => μ (i + 2) fun c => F a b c) = pro μ fun x => F (x i) (x (i + 1)) (x (i + 2)) := by
  rw [pro_three ..]; /-> ⊢ … = ↑(μ 0) fun a => ↑(μ 1) fun b => ↑(μ 2) fun c => F (![a, b, c] i) (![a, b, c] (i + 1)) (![a, b, c] (i + 2)) -/ fin_cases i <;> dsimp <;> pw a b c <;> rfl

theorem pro_valid [Fintype ι] [Fintype A] [MeasurableSpace A] [MeasurableSingletonClass A] (μ : ι → SM (X × A)) [∀ i, Prob (μ i)] (V : (ι → A) → Prop) (t : ι → Prop)
    (u : ∀ a b, V a → V b → (∀ i, ¬t i → a i = b i) → ∀ i, a i = b i) :
    pro μ (fun x => ind (V fun i => (x i).2) / exp (∑ i, ind (t i) * log (μ i fun p => ind (p.2 = (x i).2)))) ≤ 1 := by
  classical
  let f (i) (a : A) := if t i then none else some a
  rw [pro_fibers μ (·.2) fun a => ind (V a) / exp (∑ i, ind (t i) * log (μ i fun p => ind (p.2 = a i)))]
  --> ⊢ ∑ a, (∏ i, ↑(μ i) fun x => ind (x.2 = a i)) * (ind (V a) / exp (∑ i, ind (t i) * log (↑(μ i) fun p => ind (p.2 = a i)))) ≤ 1
  calc _ ≤ ∑ s ∈ (univ.filter V).image fun a i => f i (a i), ∏ i, μ i fun p => ind (f i p.2 = s i) := ?_
    _ ≤ _ := sum_le_univ_sum_of_nonneg (by nice)
    _ = _ := by rw [← Fintype.prod_sum fun i s => μ i fun p => ind (f i p.2 = s)]; /-> ⊢ (∏ i, ∑ j, ↑(μ i) fun p => ind (f i p.2 = j)) = 1 -/ simp only [← (μ _).lin.sum, sum_ind_eq₁, SM.e_const, prod_const_one]
  --> ⊢ … ≤ ∑ s ∈ image (fun a i => f i (a i)) (filter V univ), ∏ i, ↑(μ i) fun p => ind (f i p.2 = s i)
  rw [sum_image fun a p b q e => funext (u a b (by simpa using p) (by simpa using q) fun i n => by simpa [f, n] using congr($e i)), sum_filter]
  --> ⊢ … ≤ ∑ a, if V a then ∏ i, ↑(μ i) fun p => ind (f i p.2 = (fun i => f i (a i)) i) else 0
  pw a; split <;> simp [*]
  --> a : ι → A;  ha : a ∈ univ;  h✝ : V a
  --> ⊢ … * (exp …)⁻¹ ≤ ∏ x, ↑(μ x) fun p => ind (f x p.2 = f x (a x))
  rw [Real.exp_sum, ← div_eq_mul_inv, ← prod_div_distrib]
  --> ⊢ ∏ x, (↑(μ x) fun x_1 => ind (x_1.2 = a x)) / exp (ind (t x) * log (↑(μ x) fun p => ind (p.2 = a x))) ≤ …
  refine prod_le_prod (by nice) fun i _ => ?_
  --> i : ι;  x✝ : i ∈ univ
  --> ⊢ (↑(μ i) fun x => ind (x.2 = a i)) / exp (ind (t i) * log (↑(μ i) fun p => ind (p.2 = a i))) ≤ ↑(μ i) fun p => ind (f i p.2 = f i (a i))
  by_cases h : t i <;> simp [f, h]
  --> h : t i  ⊢ (↑(μ i) fun x => ind (x.2 = a i)) / exp (log (↑(μ i) fun x => ind (x.2 = a i))) ≤ 1
  exact HDiv.hDiv.le (Real.le_exp_log _) (by nice)

theorem kap_rot (l p q r) : kap l p q r = kap l q r p := by simp only [kap, (KK_comm l p.1 ..).trans (KK_comm' ..), (KK_comm l p.2 ..).trans (KK_comm' ..)]

theorem KK_pure (l a b c) : KK l (.pure a) (.pure b) (.pure c) = max (a.v * b.v * c.v) l.v := by nsimp [KK, PM.pure_apply]

theorem le_Z_edge (l) (G H : Sv) : l.v / (G.Z * H.Z) ≤ (edge l G H).Z := by
  rw [← one_mul (edge ..), Z_mul_edge]; gcongr; /-> ⊢ l.v ≤ KK l 1 G H -/ nice

/-- The planted intensity of edges. -/
def PE (y : Par) (π : PM Ty) (g : Pt → Ty → Ty → Ty → ℝ) : ℝ := y.lam fun l => π fun p => π fun q => π fun r => kap l p q r * g l p q r

theorem PE_leg (π : PM Ty) (g : Ty → Ty → ℝ) (_ : Nice₂ g := by nice) :
    π (fun p => Tt y π.sm π.sm fun q => tau (p * q) * g p q) = PE y π fun l p q r => g p (edge l q r) := by
  simp only [PE, Tt_apply]; pw p l q r; rw [tau_edge]; /-> p : Ty;  l : Pt;  q r : Ty  ⊢ tau q * (tau r * (kap l p q r / (tau q * tau r) * g p (edge l q r))) = kap l p q r * g p (edge l q r) -/ field_simp

theorem PE_rot (π : PM Ty) (g : Pt → Ty → Ty → Ty → ℝ) (_ : Nice fun p : _ × _ × _ × _ => g p.1 p.2.1 p.2.2.1 p.2.2.2 := by nice) :
    PE y π (fun l p q r => g l q r p) = PE y π g := by
  unfold PE; pw l; rw [π.sm.swap _]; pw q; rw [π.sm.swap _]; pw r p; /-> l : Pt;  q r p : Ty  ⊢ kap l p q r * (fun l p q r => g l q r p) l p q r = kap l q r p * g l q r p -/ rw [kap_rot]

theorem PE_full (g : Pt → Ty → Ty → Ty → ℝ) (_ : Nice fun p : _ × _ × _ × _ => g p.1 p.2.1 p.2.2.1 p.2.2.2 := by nice) :
    PE y ν.full g = y.lam fun l => ν fun F => ν fun G => ν fun H => F (fun a => G fun b => H fun c =>
      max (a.v * b.v * c.v) l.v * g l (F, .pure a) (G, .pure b) (H, .pure c)) / KK l F G H := by
  nsimp [PE, PM.full_apply]; pw l F (G : ν.sm) (H : ν.sm) a b c; simp only [kap, KK_pure]; /-> l : Pt;  F G H : Sv;  a b c : Pt  ⊢ max (a.v * b.v * c.v) l.v / KK l F G H * … = max (a.v * b.v * c.v) l.v * g l (F, PM.pure a) (G, PM.pure b) (H, PM.pure c) / KK l F G H -/ ring

theorem PE_type (g : Pt → Sv → Sv → Sv → ℝ) (_ : Nice fun p : _ × _ × _ × _ => g p.1 p.2.1 p.2.2.1 p.2.2.2 := by nice) :
    PE y ν.full (fun l p q r => g l p.1 q.1 r.1) = y.lam fun l => ν fun F => ν fun G => ν fun H => g l F G H := by
  rw [PE_full _]; pw l F G H; simp only [SM.e_mulc]; /-> l : Pt;  F G H : Sv  ⊢ (↑↑F fun x => ↑↑G fun x_1 => ↑↑H fun x_2 => max (x.v * x_1.v * x_2.v) l.v) * g l F G H / KK l F G H = g l F G H -/ exact mul_div_cancel_left₀ _ (KK.pos ..).ne'

theorem PE_const (c) : PE y ν.full (fun _ _ _ _ => c) = 20 * c := (PE_type fun _ _ _ _ => c).trans (by simp)

theorem PE_Wt : PE y ν.full (fun l p q r => ind (p.2.Z * q.2.Z * r.2.Z < l.v) * log l.v) = Wt y ν.sm := by
  rw [PE_full _, Wt]; pw l F G H a b c
  --> l : Pt;  F G H : Sv;  a b c : Pt
  --> ⊢ max (a.v * b.v * c.v) l.v * (ind (PM.Z (F, PM.pure a).2 * PM.Z (G, PM.pure b).2 * PM.Z (H, PM.pure c).2 < l.v) * log l.v) / KK l F G H = log l.v * l.v / KK l F G H * ind (a.v * b.v * c.v < l.v)
  by_cases h : a.v * b.v * c.v < l.v <;> simp [h, le_of_lt, mul_comm l.v]

def HL (y : Par) (π : PM Ty) : ℝ := π fun p => Tt y π.sm π.sm fun q => ent (p * q)
def HE (y : Par) (π : PM Ty) : ℝ := PE y π fun l p q r => log (kap l p q r)

theorem Bethe_eq (π : PM Ty) : Bethe y π = 3 * π ent - 3 * HL y π + HE y π := by
  have a := lk_Tt y π.sm π.sm π.sm
  --> a : lk (↑π) (Tt y ↑π ↑π) = ↑y.lam fun l => ↑↑π fun p => ↑↑π fun q => ↑↑π fun r => kap l p q r * (log (kap l p q r) - log (tau p) - log (tau q) - log (tau r))
  have b := PE_leg (y := y) π fun p _ => log (tau p)
  --> b : (↑↑π fun p => ↑(Tt y ↑π ↑π) fun q => tau (p * q) * log (tau p)) = PE y π fun l p q r => log (tau p)
  have c := PE_rot (y := y) π fun _ p _ _ => log (tau p)
  --> c : (PE y π fun l p q r => log (tau q)) = PE y π fun x p x_1 x_2 => log (tau p)
  have d := PE_rot (y := y) π fun _ _ p _ => log (tau p)
  --> d : (PE y π fun l p q r => log (tau r)) = PE y π fun x x_1 p x_2 => log (tau p)
  unfold Bethe lk link at *
  --> a : (↑↑π fun p => ↑(Tt y ↑π ↑π) fun q => ent (p * q) - log (tau p) * tau (p * q)) = …
  --> ⊢ (3 * ↑↑π ent - 2 * ↑↑π fun p => ↑(Tt y ↑π ↑π) fun q => ent (p * q) - log (tau p) * tau (p * q)) = 3 * ↑↑π ent - 3 * HL y π + HE y π
  simp only [HL, HE, PE, mul_sub (kap ..), SM.e_sub, mul_comm (log _)] at *
  --> b : … = ↑y.lam fun l => ↑↑π fun p => ↑↑π fun q => ↑↑π fun r => kap l p q r * log (tau p)
  --> c : (↑y.lam fun l => ↑↑π fun p => ↑↑π fun q => ↑↑π fun r => kap l p q r * log (tau q)) = ↑y.lam fun l => ↑↑π fun p => ↑↑π fun q => ↑↑π fun r => kap l p q r * log (tau p)
  --> d : (↑y.lam fun l => ↑↑π fun p => ↑↑π fun q => ↑↑π fun r => kap l p q r * log (tau r)) = ↑y.lam fun l => ↑↑π fun p => ↑↑π fun q => ↑↑π fun r => kap l p q r * log (tau q)
  --> ⊢ 3 * ↑↑π ent - 2 * ((↑↑π fun x => ↑(Tt y ↑π ↑π) fun x_1 => ent (x * x_1)) - ↑↑π fun x => ↑(Tt y ↑π ↑π) fun x_1 => tau (x * x_1) * log (tau x)) = (3 * ↑↑π ent - 3 * ↑↑π fun x => ↑(Tt y ↑π ↑π) fun x_1 => ent (x * x_1)) + ↑y.lam fun l => ↑↑π fun p => ↑↑π fun q => ↑↑π fun r => kap l p q r * log (kap l p q r)
  linear_combination a + 3 * b - 2 * c - d

abbrev Ps (L w : ℕ) := Om × Fin (L + w) × (Fin 3 → Fin w)
def site {L} (P : Fin (L + w) × (Fin 3 → Fin w)) (i : Fin 3) : ℤ := P.1 - w + P.2 i
abbrev base (y : Par) (ν : PM Sv) (L w) : SM (Ps L w) := (y.wt.prod (ν.sm.prod ν.sm)).prod ((uni _).prod (pro fun _ => uni w))
def leg {L} (x : Ps L w × (Fin 3 → A)) (i : Fin 3) := (x.1.1, x.2 (i + 1), x.2 (i + 2))
def Win (u : Ty × A) (d : Om × (Ty × A) × Ty × A) : Prop := u.1.2.Z < (mark d).2.Z

namespace Scheme
variable (σ : Scheme y w ν (0 ≤ ·)) (L : ℕ)
abbrev U := Ty × σ.A
abbrev D := Om × σ.U × σ.U
abbrev K := σ.W × σ.A × σ.A
instance : DecidableEq σ.A := Classical.decEq _
instance : DecidableEq σ.W := Classical.decEq _
def I (z : ℤ) : SM σ.D := inp w (om y ν) σ.law z
instance (z) : Pos (σ.I z) := by unfold I; /-> ⊢ Pos (inp w (om y ν) σ.law z) -/ infer_instance
def PL (z : ℤ) (H : σ.U → σ.D → ℝ) : ℝ := σ.law z fun u => σ.I z fun d => tau (u.1 * mark d) * H u d
abbrev EL : SM (Ps L w × (Fin 3 → σ.U)) := (base y ν L w).bind fun d => (pro fun i => (σ.law (site d.2 i)).sm).map (d, ·)
def dec : Multiset σ.K → σ.A := Quot.lift σ.φ σ.perm
theorem dec_coe (l : List σ.K) : σ.dec l = σ.φ l := rfl
def pr (z : Fin 3 × ℤ) (a : σ.A) : ℝ := σ.law z.2 fun u => ind (u.2 = a)
def kind {L} (x : ι → Ps L w × (Fin 3 → σ.U)) (a : ι × Fin 3) := ((a.2, site (x a.1).1.2 a.2), ((x a.1).2 a.2).2, symb σ.q (leg (x a.1) a.2))

theorem valid_le {L V} [Fintype ι] [DecidableEq ι] [DecidableEq V] (d : ι → Ps L w) (s : _ → Option V) :
    pro (fun a : ι × Fin 3 => (σ.law (site (d a.1).2 a.2)).sm) (fun u => valid σ.dec σ.pr (σ.kind fun e => (d e, (u ⟨e, ·⟩))) s) ≤ 1 := by
  refine pro_valid (fun a : ι × Fin 3 => (σ.law (site (d a.1).2 a.2)).sm) (fun x => ∀ a v, s a = some v → x a =
    σ.dec (((univ.1.filter (s · = some v)).erase a).map fun b => (σ.q (d b.1).1, x (b.1, b.2 + 1), x (b.1, b.2 + 2)))) (s · ≠ none) fun a b p q h =>
    σ.uniq _ (fun a => ((univ.1.filter (s · = s a)).erase a).toList.map fun b => (σ.q (d b.1).1, (b.1, b.2 + 1), (b.1, b.2 + 2))) a b fun i => ?_
  --> a b : ι × Fin 3 → σ.A
  --> p : ∀ (a_1 : ι × Fin 3) (v : V), s a_1 = some v → a a_1 = σ.dec (Multiset.map (fun b => (σ.q (d b.1).1, a (b.1, b.2 + 1), a (b.1, b.2 + 2))) ((Multiset.filter (fun x => s x = some v) univ.val).erase a_1))
  --> q : ∀ (a : ι × Fin 3) (v : V), s a = some v → b a = σ.dec (Multiset.map (fun b_1 => (σ.q (d b_1.1).1, b (b_1.1, b_1.2 + 1), b (b_1.1, b_1.2 + 2))) ((Multiset.filter (fun x => s x = some v) univ.val).erase a))
  --> h : ∀ (i : ι × Fin 3), ¬s i ≠ none → a i = b i;  i : ι × Fin 3
  --> ⊢ a i = b i ∨ a i = σ.φ (List.map (fun x => (x.1, a x.2.1, a x.2.2)) (List.map (fun b => (σ.q (d b.1).1, (b.1, b.2 + 1), b.1, b.2 + 2)) ((Multiset.filter (fun x => s x = s i) univ.val).erase i).toList)) ∧ b i = σ.φ (List.map (fun x => (x.1, b x.2.1, b x.2.2)) (List.map (fun b => (σ.q (d b.1).1, (b.1, b.2 + 1), b.1, b.2 + 2)) ((Multiset.filter (fun x => s x = s i) univ.val).erase i).toList))
  cases e : s i
  --> e : s i = none
  --> ⊢ a i = b i ∨ a i = σ.φ (List.map (fun x => (x.1, a x.2.1, a x.2.2)) (List.map … ((Multiset.filter (fun x => s x = none) univ.val).erase i).toList)) ∧ b i = σ.φ (List.map (fun x => (x.1, b x.2.1, b x.2.2)) (List.map … ((Multiset.filter (fun x => s x = none) univ.val).erase i).toList))
  · exact .inl (h i (· e))
  --> val✝ : V;  e : s i = some val✝
  --> ⊢ a i = b i ∨ a i = σ.φ (List.map (fun x => (x.1, a x.2.1, a x.2.2)) (List.map … ((Multiset.filter (fun x => s x = some val✝) univ.val).erase i).toList)) ∧ b i = σ.φ (List.map (fun x => (x.1, b x.2.1, b x.2.2)) (List.map … ((Multiset.filter (fun x => s x = some val✝) univ.val).erase i).toList))
  · right; simp only [← dec_coe, ← Multiset.map_coe, Multiset.coe_toList, Multiset.map_map]; /-> ⊢ a i = σ.dec (Multiset.map ((fun x => (x.1, a x.2.1, a x.2.2)) ∘ fun b => …) …) ∧ b i = σ.dec (Multiset.map ((fun x => (x.1, b x.2.1, b x.2.2)) ∘ fun b => …) …) -/ exact ⟨p i _ e, q i _ e⟩

variable [NeZero w]

theorem pro_EL [Fintype ι] (F) (_ : Nice F := by nice) : pro (fun _ : ι => σ.EL L) F =
    pro (fun _ => base y ν L w) fun d => pro (fun a : ι × Fin 3 => (σ.law (site (d a.1).2 a.2)).sm) fun u => F fun e => (d e, (u ⟨e, ·⟩)) := by
  refine .symm (pro_unique _ ((pro fun _ => base y ν L w).bind fun d => (pro fun a : ι × Fin 3 => (σ.law (site (d a.1).2 a.2)).sm).map fun u e => (d e, (u ⟨e, ·⟩))) F fun f _ => ?_)
  --> f : ι → Ps L w × (Fin 3 → Ty × σ.A) → ℝ;  x✝ : ∀ (i : ι), Nice (f i)
  --> ⊢ (↑((pro fun x => base y ν L w).bind (fun d => ….map (fun u e => (d e, fun x => u (e, x))) ⋯) ⋯) fun x => ∏ i, f i (x i)) = ∏ i, ↑(σ.EL L) (f i)
  simp only [SM.bind_apply, SM.map_apply]; rw [← pro_prod ..]; pw d; /-> d : ι → Ps L w  ⊢ (↑… fun x => ∏ x_1, f x_1 (d x_1, fun x_2 => x (x_1, x_2))) = ∏ i, ↑(pro fun i_1 => ↑(σ.law (site (d i).2 i_1))) fun x => f i (d i, x) -/ rw [← pro_prod .., ← pro_curry ..]

theorem EL_apply (i) (F : ℤ → σ.U → σ.D → ℝ) (_ : Nice fun p : _ × _ × _ => F p.1 p.2.1 p.2.2 := by nice) :
    σ.EL L (fun x => kap x.1.1.1 (x.2 0).1 (x.2 1).1 (x.2 2).1 * F (site x.1.2 i) (x.2 i) (leg x i)) =
      20⁻¹ * om y ν fun ω => uni (L + w) fun t => uni w fun j => σ.law (t - w + j) fun u => inc w σ.law (t - w) fun a => inc w σ.law (t - w) fun b =>
        kap ω.1 u.1 a.1 b.1 * F (t - w + j) u (ω, a, b) := by
  simp only [SM.bind_apply, SM.map_apply, SM.prod_apply, Par.wt, SM.smul_apply, SM.avg_apply, site, leg]
  pw l Q R t; congr 1
  --> l : Pt;  Q R : Sv;  t : Fin (L + w)
  --> ⊢ (↑(pro fun x => uni w) fun y_1 => ↑(pro fun i => ↑(σ.law (↑↑t - ↑w + ↑↑(y_1 i)))) fun x => kap l (x 0).1 (x 1).1 (x 2).1 * F (↑↑t - ↑w + ↑↑(y_1 i)) (x i) ((l, Q, R), x (i + 1), x (i + 2))) = ↑(uni w) fun j => ↑↑(σ.law (↑↑t - ↑w + ↑↑j)) fun u => ↑(uni w) fun j_1 => ↑↑(σ.law (↑↑t - ↑w + ↑↑j_1)) fun a => ↑(uni w) fun j_2 => ↑↑(σ.law (↑↑t - ↑w + ↑↑j_2)) fun b => kap l u.1 a.1 b.1 * F (↑↑t - ↑w + ↑↑j) u ((l, Q, R), a, b)
  refine .trans ?_ ((pro_rot (fun _ => uni w) i fun j j' j'' => σ.law (t - w + j) fun u => σ.law (t - w + j') fun a => σ.law (t - w + j'') fun b =>
    kap l u.1 a.1 b.1 * F (t - w + j) u ((l, Q, R), a, b)).symm.trans (by pw j j' j''; /-> j j' j'' : Fin w  ⊢ (↑↑(σ.law (↑↑t - ↑w + ↑↑j)) fun u => ↑↑(σ.law (↑↑t - ↑w + ↑↑j')) fun a => ↑↑(σ.law (↑↑t - ↑w + ↑↑j'')) …) = ↑↑(σ.law (↑↑t - ↑w + ↑↑j)) fun u => ↑↑(σ.law (↑↑t - ↑w + ↑↑j')) fun a => ↑↑(σ.law (↑↑t - ↑w + ↑↑j'')) fun b => kap l u.1 a.1 b.1 * F (↑↑t - ↑w + ↑↑j) u ((l, Q, R), a, b) -/ rfl))
  --> ⊢ … = ↑(pro fun x => uni w) fun x => ↑↑(σ.law (↑↑t - ↑w + ↑↑(x i))) fun u => ↑↑(σ.law (↑↑t - ↑w + ↑↑(x (i + 1)))) fun a => ↑↑(σ.law (↑↑t - ↑w + ↑↑(x (i + 2)))) fun b => kap l u.1 a.1 b.1 * F (↑↑t - ↑w + ↑↑(x i)) u ((l, Q, R), a, b)
  pw j; rw [pro_rot (fun i => (σ.law (t - w + j i)).sm) i _]; pw u; congr 1
  --> j : Fin 3 → Fin w;  u : Fin 3 → Ty × σ.A
  --> ⊢ kap l (u 0).1 (u 1).1 (u 2).1 = kap l (u i).1 (u (i + 1)).1 (u (i + 2)).1
  fin_cases i; /-> ⊢ kap l (u 0).1 (u 1).1 (u 2).1 = kap l (u ((fun i => i) ⟨0, ⋯⟩)).1 (u ((fun i => i) ⟨0, ⋯⟩ + 1)).1 (u ((fun i => i) ⟨0, ⋯⟩ + 2)).1 -/ exacts [rfl, kap_rot .., (kap_rot ..).symm]

theorem EL_marks (g : Pt → Ty → Ty → Ty → ℝ) (_ : Nice fun p : _ × _ × _ × _ => g p.1 p.2.1 p.2.2.1 p.2.2.2 := by nice) :
    σ.EL L (fun x => kap x.1.1.1 (x.2 0).1 (x.2 1).1 (x.2 2).1 * g x.1.1.1 (x.2 0).1 (x.2 1).1 (x.2 2).1) = 20⁻¹ * PE y ν.full g := by
  refine (σ.EL_apply L 0 fun _ u d => g d.1.1 u.1 d.2.1.1 d.2.2.1).trans ?_
  --> ⊢ (20⁻¹ * ↑(om y ν) fun ω => ↑(uni (L + w)) fun t => ↑(uni w) fun j => ↑↑(σ.law (↑↑t - ↑w + ↑↑j)) fun u => ↑(inc w σ.law (↑↑t - ↑w)) fun a => ↑(inc w σ.law (↑↑t - ↑w)) fun b => kap ω.1 u.1 a.1 b.1 * g (ω, a, b).1.1 u.1 (ω, a, b).2.1.1 (ω, a, b).2.2.1) = 20⁻¹ * PE y ν.full g
  simp only [PE, SM.prod_apply, SM.avg_apply]; pw l Q R t
  --> l : Pt;  Q R : Sv;  t : Fin (L + w)
  --> ⊢ (20⁻¹ * ↑(uni w) fun j => ↑↑(σ.law (↑↑t - ↑w + ↑↑j)) fun u => ↑(uni w) fun j => ↑↑(σ.law (↑↑t - ↑w + ↑↑j)) fun a => ↑(uni w) fun j => ↑↑(σ.law (↑↑t - ↑w + ↑↑j)) fun b => kap l u.1 a.1 b.1 * g l u.1 a.1 b.1) = 20⁻¹ * ↑↑ν.full fun p => ↑↑ν.full fun q => ↑↑ν.full fun r => kap l p q r * g l p q r
  iterate 3 pw j; rw [(σ.marg (t - w + j)).eq _]; try pw u

theorem EL_leg (i) (z : Fin L) (H : σ.U → σ.D → ℝ) (_ : Nice₂ H := by nice) :
    σ.EL L (fun x => kap x.1.1.1 (x.2 0).1 (x.2 1).1 (x.2 2).1 * (ind (site x.1.2 i = z) * H (x.2 i) (leg x i))) = σ.PL z H / (20 * (L + w)) := by
  rw [σ.EL_apply L i fun t u d => ind (t = z) * H u d]
  --> ⊢ (20⁻¹ * ↑(om y ν) fun ω => ↑(uni (L + w)) fun t => ↑(uni w) fun j => ↑↑(σ.law (↑↑t - ↑w + ↑↑j)) fun u => ↑(inc w σ.law (↑↑t - ↑w)) fun a => ↑(inc w σ.law (↑↑t - ↑w)) fun b => kap ω.1 u.1 a.1 b.1 * (ind (↑↑t - ↑w + ↑↑j = ↑↑z) * H u (ω, a, b))) = σ.PL (↑↑z) H / (20 * (↑L + ↑w))
  simp only [PL, I, inp, SM.avg_apply w (X := σ.D), SM.prod_apply (om y ν), mul_left_comm _ (ind _), SM.e_cmul]
  pw ω (j : uni w)
  --> ω : Om;  j : Fin w
  --> ⊢ (20⁻¹ * ↑(uni (L + w)) fun t => ind (↑↑t - ↑w + ↑↑j = ↑↑z) * ↑↑(σ.law (↑↑t - ↑w + ↑↑j)) fun x => ↑(inc w σ.law (↑↑t - ↑w)) fun x_1 => ↑(inc w σ.law (↑↑t - ↑w)) fun x_2 => kap ω.1 x.1 x_1.1 x_2.1 * H x (ω, x_1, x_2)) = (↑↑(σ.law ↑↑z) fun u => ↑(((inc w σ.law (↑↑z - ↑↑j)).dens tl ⋯).prod ((inc w σ.law (↑↑z - ↑↑j)).dens tl ⋯)) fun y_1 => tau (u.1 * mark (ω, y_1)) * H u (ω, y_1)) / (20 * (↑L + ↑w))
  obtain ⟨t, e⟩ : ∃ t : Fin (L + w), (t - w : ℤ) = z - j := ⟨⟨z + w - j, by omega⟩, by simp; /-> ⊢ ↑(↑z + w - ↑j) - ↑w = ↑↑z - ↑↑j -/ omega⟩
  simp only [uni_apply (L + w), show ∀ s : Fin (L + w), (s - w + j : ℤ) = z ↔ s = t by omega, sum_ind_eq', e, sub_add_cancel, SM.prod_apply, SM.dens_apply]
  --> ⊢ 20⁻¹ * ((↑(L + w))⁻¹ * ↑↑(σ.law ↑↑z) fun x => ↑(inc w σ.law (↑↑z - ↑↑j)) fun x_1 => ↑(inc w σ.law (↑↑z - ↑↑j)) …) = (↑↑(σ.law ↑↑z) fun u => ↑(inc w σ.law (↑↑z - ↑↑j)) fun x => tl x * ↑(inc w σ.law (↑↑z - ↑↑j)) fun x_1 => tl x_1 * (tau (u.1 * mark (ω, x, x_1)) * H u (ω, x, x_1))) / (20 * (↑L + ↑w))
  pw u a b; simp [mark, tau_edge]; /-> u a b : Ty × σ.A  ⊢ 20⁻¹ * ((↑L + ↑w)⁻¹ * (kap ω.1 u.1 a.1 b.1 * H u (ω, a, b))) = tau a.1 * (tau b.1 * (kap ω.1 u.1 a.1 b.1 / (tau a.1 * tau b.1) * H u (ω, a, b))) / (20 * (↑L + ↑w)) -/ field_simp

theorem push_mark (z) : Push mark (σ.I z) (Tt y ν.full.sm ν.full.sm) :=
  ⟨fun f _ => ((push_inp w (push_om y ν) σ.marg z).1 (fun p => f (edge p.1 p.2.1 p.2.2)) (by nice)).trans (down_const y w ν.full z f)⟩

theorem I_marks (z) (g : Ty → Ty → ℝ) (_ : Nice₂ g := by nice) :
    ν.full (fun p => Tt y ν.full.sm ν.full.sm (g p)) = σ.law z fun u => σ.I z fun d => g u.1 (mark d) := by
  rw [(σ.marg z).eq _]; pw u; /-> u : Ty × σ.A  ⊢ ↑(Tt y ↑ν.full ↑ν.full) (g u.1) = ↑(σ.I z) fun d => g u.1 (mark d) -/ exact (σ.push_mark z).eq _

theorem I_const (z c) : σ.I z (fun _ => c) = 20 * c := by
  rw [← (σ.push_mark z).eq fun _ => c]; nsimp [Tt_apply, PM.full_apply]; /-> ⊢ (↑y.lam fun l => ↑↑ν fun F => ↑↑F fun x => tau (F, PM.pure x) * ↑↑ν fun F => ↑↑F fun x => tau (F, PM.pure x) * c) = 20 * c -/ simp [tau]

theorem PL_const (z c) : σ.PL z (fun _ _ => c) = 20 * c := by
  rw [PL, ← σ.I_marks z fun p q => tau (p * q) * c, PE_leg _ _, PE_const]

omit [NeZero w] in
theorem vert_leg (z : ℕ) (H : σ.U → σ.D → ℝ) (_ : Nice₂ H := by nice) :
    letI f := fun l => tau (l.map mark).prod * msum (fun d m => H (up σ.q σ.φ m) d) l
    (poi (σ.I z)).Int f ∧ poi (σ.I z) f = σ.PL z H := by
  rw [funext fun l => msum_mul (c := tau (l.map mark).prod) (l := l) (h := fun d m => tau ((m.map mark).prod * mark d) * H (up σ.q σ.φ m) d)
    fun d m p => by simp [← (p.map mark).prod_eq, mul_comm (mark d)]]
  --> ⊢ (poi (σ.I ↑z)).Int (msum fun d m => tau ((List.map mark m).prod * mark d) * H (up σ.q σ.φ m) d) ∧ ↑(poi (σ.I ↑z)) (msum fun d m => tau ((List.map mark m).prod * mark d) * H (up σ.q σ.φ m) d) = σ.PL (↑z) H
  exact ⟨Temp.int .msum _, by rw [mecke _ _, PL, (σ.stat z z.cast_nonneg).eq _]; /-> ⊢ (↑(poi (σ.I ↑z)) fun l => ↑(σ.I ↑z) fun x => tau ((List.map mark l).prod * mark x) * H (up σ.q σ.φ l) x) = ↑(poi (inp w (om y ν) σ.law ↑z)) fun x => ↑(σ.I ↑z) fun d => tau ((up σ.q σ.φ x).1 * mark d) * H (up σ.q σ.φ x) d -/ rfl⟩
end Scheme

end

section -- Plant
/-! The upper bound: the planted model is not too unlikely. -/
variable {X V : Type} [MeasurableSpace X] [Fintype V] {y : Par} {w : ℕ} {ν : PM Sv} [NeZero w]

theorem pick.nice {q : X → V → ℝ} {k : X → Option V → ℝ} (_ : ∀ v, Nice (q · v)) (_ : ∀ o, Nice (k · o)) : Nice fun x => pick (q x) (k x) := by
  classical simp only [pick_apply]; /-> ⊢ Nice fun x => k x none + ∑ v, q x v * (k x (some v) - k x none) -/ nice

theorem prob_coupled (L k : ℕ) {q : ℝ} (_ : 0 ≤ q) (h : k * q ≤ 1) (i) (z : ℤ) : Prob (pick fun v : (Fin 3 × Fin L) × Fin k => q * (ind (i = v.1.1) * ind (z = v.1.2))) :=
  prob_pick (by simp only [Fintype.sum_prod_type_right, ← mul_sum, sum_ind_eq]; grw [sum_ind_le_one (by omega)]; /-> ⊢ q * ∑ x, 1 ≤ 1 -/ simpa [mul_comm q])

omit [NeZero w] in
theorem valid.nice {m L} [DecidableEq V] {σ : Scheme y w ν (0 ≤ ·)} {s : _ → Option V} : Nice fun x : Fin m → Ps L w × _ => valid σ.dec σ.pr (σ.kind x) s :=
  NiceTac.nice.nice (g := fun (x : Fin m → Ps L w × (Fin 3 → σ.U)) e => ((x e).1.2, σ.q (x e).1.1, fun i => ((x e).2 i).2)) (F := fun t =>
    valid σ.dec σ.pr (fun a => let u := t a.1; ((a.2, site u.1 a.2), u.2.2 a.2, u.2.1, u.2.2 (a.2 + 1), u.2.2 (a.2 + 2))) s)
    ⟨.of_discrete, Finite.exists_le _⟩ (by nice)

namespace Scheme
variable (σ : Scheme y w ν (0 ≤ ·)) (L : ℕ) (ell : σ.A → σ.K → ℝ) (hw : σ.A → σ.K → Prop)
def freq (z : ℕ) (a : σ.A) (x : σ.K) : ℝ := σ.PL z fun u d => ind (u.2 = a ∧ symb σ.q d = x)
def vgain (c : ℝ) (z : ℕ) : ℝ := σ.PL z fun u d => ell u.2 (symb σ.q d) + c * (ind (hw u.2 (symb σ.q d)) * (2 * ind (Win u d) - 1))
def egain (z : ℕ) : ℝ := σ.PL z fun u d => ind (¬hw u.2 (symb σ.q d) ∧ ¬Win u d)
abbrev th (z : ℕ) : SM σ.K := (σ.I z).map (symb σ.q)
def total (c : ℝ) (z : ℕ) : ℝ := σ.vgain ell hw c z + c * σ.egain hw z - σ.law z fun u => σ.th z fun b => exp (ell u.2 b)

omit [NeZero w] in
theorem vertex (z : ℕ) {b c ε : ℝ} (b1 : 1 < b) (c0 : 0 ≤ c) (e0 : 0 < ε) : ∀ᶠ k : ℕ in atTop, exp (-(k * (ν.full ent + ε))) ≤
    pro (fun _ : Fin k => poi (σ.th z)) fun l => ind ((∀ a x, ∑ j, vsum σ.dec (fun a' b' => ind (a' = a ∧ b' = x)) (l j) ≤ k * (b * σ.freq z a x)) ∧
      k * (σ.vgain ell hw c z - ε) ≤ ∑ j, (vsum σ.dec ell (l j) + c * ind (vsum σ.dec (fun a b => ind (hw a b)) (l j) = 1))) := by
  have p := σ.vert_leg z fun u d => ell u.2 (symb σ.q d) + c * (ind (hw u.2 (symb σ.q d)) * (2 * ind (Win u d) - 1))
  have q (x : _ × _) := σ.vert_leg z fun u d => ind (u.2 = x.1 ∧ symb σ.q d = x.2)
  --> q : ∀ (x : σ.A × σ.W × σ.A × σ.A), ((poi (σ.I ↑z)).Int fun l => tau (List.map mark l).prod * msum (fun d m => ind ((up σ.q σ.φ m).2 = x.1 ∧ symb σ.q d = x.2)) l) ∧ (↑(poi (σ.I ↑z)) fun l => tau (List.map mark l).prod * msum (fun d m => ind ((up σ.q σ.φ m).2 = x.1 ∧ symb σ.q d = x.2)) l) = σ.PL ↑z fun u d => ind (u.2 = x.1 ∧ symb σ.q d = x.2)
  have r (f) (_ : Nice f) := ((σ.marg z).eq f).trans ((σ.stat z z.cast_nonneg).eq _)
  --> r : ∀ (f : Ty → ℝ), Nice f → ↑↑ν.full f = ↑(poi (inp w (om y ν) σ.law ↑z)) fun x => f (up σ.q σ.φ x).1
  filter_upwards [cramer (poi (σ.I z)) (fun l => tau (l.map mark).prod) _ _ ((r tau (by nice)).symm.trans (by rw [ν.full_apply]; simp [tau])) one_pos b1
    ((sub_lt_self _ e0).trans_eq p.2.symm) ((r ent (by nice)).ge.trans_lt (lt_add_of_pos_right _ e0)) p.1 fun x => (q x).1] with k ⟨S, _, l, h⟩
  --> k : ℕ;  S : (Fin k → List σ.D) → Prop;  left✝ : Measurable S
  --> l : exp (-(↑k * (↑↑ν.full ent + ε))) ≤ ↑(pro fun x => poi (σ.I ↑z)) fun x => ind (S x)
  rw [← pro_map (fun _ => poi (σ.I z)) _ (fun _ => .map (symb σ.q)) _ fun _ => (Push.poi (h := symb σ.q) (μ := σ.I z) (ν := σ.th z) ⟨fun _ _ => rfl⟩).1]
  refine l.trans (SM.mono _ fun x => ind_mono fun s => ?_)
  --> x : Fin k → List σ.D;  s : S x
  --> ⊢ (∀ (a : σ.A) (x_1 : σ.K), ∑ j, vsum σ.dec (fun a' b' => ind (a' = a ∧ b' = x_1)) ↑((fun i => List.map (symb σ.q) (x i)) j) ≤ ↑k * (b * σ.freq z a x_1)) ∧ ↑k * (σ.vgain ell hw c z - ε) ≤ ∑ j, (vsum σ.dec ell ↑((fun i => List.map (symb σ.q) (x i)) j) + c * ind (vsum σ.dec (fun a b => ind (hw a b)) ↑((fun i => List.map (symb σ.q) (x i)) j) = 1))
  simp only [vsum_map]
  --> ⊢ (∀ (a : σ.A) (x_1 : σ.K), ∑ x_2, msum (fun x m => ind (σ.dec ↑(List.map (symb σ.q) m) = a ∧ symb σ.q x = x_1)) (x x_2) ≤ ↑k * (b * σ.freq z a x_1)) ∧ ↑k * (σ.vgain ell hw c z - ε) ≤ ∑ x_1, (msum (fun x m => ell (σ.dec ↑(List.map (symb σ.q) m)) (symb σ.q x)) (x x_1) + c * ind (msum (fun x m => ind (hw (σ.dec ↑(List.map (symb σ.q) m)) (symb σ.q x))) (x x_1) = 1))
  refine ⟨fun a b => ((h x s).2 (a, b)).2.trans_eq (by rw [(q _).2]; rfl), (h x s).1.trans ?_⟩
  --> ⊢ ∑ i, msum (fun d m => ell (up σ.q σ.φ m).2 (symb σ.q d) + c * (ind (hw (up σ.q σ.φ m).2 (symb σ.q d)) * (2 * ind (Win (up σ.q σ.φ m) d) - 1))) (x i) ≤ …
  pw j; grw [← one_win (wins_le mark _)]; unfold msum; pw i; /-> j : Fin k;  hj : j ∈ univ;  i : Fin (x j).length;  hi : i ∈ univ  ⊢ … ((x j).get i) ((x j).eraseIdx ↑i) ≤ … ((x j).get i) ((x j).eraseIdx ↑i) + c * (fun x m => … * (2 * ind (PM.Z (List.map mark m).prod.2 < PM.Z (mark x).2) - 1)) ((x j).get i) ((x j).eraseIdx ↑i) -/ rfl

theorem edges {a β ε : ℝ} (a1 : a < 1) (b0 : 0 ≤ β) (e0 : 0 < ε) : ∀ᶠ m : ℕ in atTop, ∃ S : _ → Prop, Measurable S ∧
    exp (-(m * (20⁻¹ * HE y ν.full + ε))) ≤ pro (fun _ : Fin m => σ.EL L) (fun x => ind (S x)) ∧ ∀ x, S x →
      m * (β * (20⁻¹ * Wt y ν.sm - 20⁻¹ * (20 * (3 * Lm)) + Lm * ∑ c : Fin 3 × Fin L, σ.egain hw c.2 / (20 * (L + w))) - ε) ≤
        β * ∑ e, score (x e).1.1.1 (fun i => hw (σ.kind x (e, i)).2.1 (σ.kind x (e, i)).2.2) ∧
      ∀ (c : Fin 3 × Fin L) u d, m * (a * (σ.freq c.2 u d / (20 * (L + w)))) ≤ ∑ i, ind (σ.kind x i = ((c.1, ↑c.2), u, d)) := by
  refine (cramer (σ.EL L) (fun x => kap x.1.1.1 (x.2 0).1 (x.2 1).1 (x.2 2).1) (fun x => β * score x.1.1.1 fun i => hw (x.2 i).2 (symb σ.q (leg x i)))
    (fun (k : (Fin 3 × Fin L) × _ × _) x => ind (site x.1.2 k.1.1 = k.1.2) * ind ((x.2 k.1.1).2 = k.2.1 ∧ symb σ.q (leg x k.1.1) = k.2.2))
    (by simpa [PE_const] using σ.EL_marks L fun _ _ _ _ => 1) a1 one_lt_two ((sub_lt_self _ e0).trans_le ?_)
    ((σ.EL_marks L fun l p q r => log (kap l p q r)).trans_lt (lt_add_of_pos_right _ e0)) (SM.int _) fun _ => SM.int _).mono
    fun m ⟨S, p, q, h⟩ => ⟨S, p, q, fun x s => ⟨(h x s).1.trans (mul_sum ..).ge, fun c u d => ?_⟩⟩
  --> ⊢ … ≤ ↑(σ.EL L) fun x => kap x.1.1.1 (x.2 0).1 (x.2 1).1 (x.2 2).1 * (β * score x.1.1.1 fun i => hw (x.2 i).2 (symb σ.q (leg x i)))
  · simp only [← PE_Wt, ← PE_const (y := y) (ν := ν) (3 * Lm), egain]
    --> ⊢ β * (((20⁻¹ * PE y ν.full fun l p q r => ind (PM.Z p.2 * PM.Z q.2 * PM.Z r.2 < l.v) * log l.v) - 20⁻¹ * PE y ν.full fun x x_1 x_2 x_3 => 3 * Lm) + Lm * ∑ c, (σ.PL ↑↑c.2 fun u d => ind (¬hw u.2 (symb σ.q d) ∧ ¬Win u d)) / (20 * (↑L + ↑w))) ≤ …
    rw [← σ.EL_marks L _, ← σ.EL_marks L _, ← sum_congr rfl fun (c : _ × _) _ => σ.EL_leg L c.1 c.2 _]
    pw x
    --> x : Ps L w × (Fin 3 → σ.U)
    --> ⊢ β * (… * (ind (PM.Z (x.2 0).1.2 * PM.Z (x.2 1).1.2 * PM.Z (x.2 2).1.2 < x.1.1.1.v) * log x.1.1.1.v) - kap x.1.1.1 (x.2 0).1 (x.2 1).1 (x.2 2).1 * (3 * Lm) + Lm * ∑ c, kap x.1.1.1 (x.2 0).1 (x.2 1).1 (x.2 2).1 * (ind (site x.1.2 c.1 = ↑↑c.2) * ind (¬hw (x.2 c.1).2 (symb σ.q (leg x c.1)) ∧ ¬Win (x.2 c.1) (leg x c.1)))) ≤ kap x.1.1.1 (x.2 0).1 (x.2 1).1 (x.2 2).1 * …
    simp only [mul_left_comm _ (kap ..), ← mul_sum, ← mul_sub, ← mul_add]; gcongr _ * (_ * ?_)
    --> ⊢ … * log x.1.1.1.v - 3 * Lm + Lm * ∑ i, ind (site x.1.2 i.1 = ↑↑i.2) * ind (¬hw (x.2 i.1).2 (symb σ.q (leg x i.1)) ∧ ¬Win (x.2 i.1) (leg x i.1)) ≤ …
    simp only [Fintype.sum_prod_type, ← sum_mul]; grw [fun i => sum_ind_le_one (p := fun z : Fin L => site x.1.2 i = z) (by omega)]
    --> ⊢ … + Lm * ∑ x_1, 1 * ind (¬hw (x.2 x_1).2 (symb σ.q (leg x x_1)) ∧ ¬Win (x.2 x_1) (leg x x_1)) ≤ …
    have k (h : (x.2 0).1.2.Z * (x.2 1).1.2.Z * (x.2 2).1.2.Z < x.1.1.1.v) (i) : Win (x.2 i) (leg x i) :=
      lt_of_lt_of_le (by rw [lt_div_iff₀ (by nice)]; fin_cases i <;> dsimp [leg] <;> linear_combination h) (le_Z_edge ..)
    have l : ∑ i, ind (¬hw (x.2 i).2 (symb σ.q (leg x i)) ∧ ¬Win (x.2 i) (leg x i)) ≤ 3 - ∑ i, ind (hw (x.2 i).2 (symb σ.q (leg x i))) := by
      grw [ind_mono And.left]; /-> ⊢ (∑ i, ind ¬hw (x.2 i).2 (symb σ.q (leg x i))) ≤ 3 - ∑ i, ind (hw (x.2 i).2 (symb σ.q (leg x i))) -/ simp [ind_not]
    by_cases h : (x.2 0).1.2.Z * (x.2 1).1.2.Z * (x.2 2).1.2.Z < x.1.1.1.v
    --> h : PM.Z (x.2 0).1.2 * PM.Z (x.2 1).1.2 * PM.Z (x.2 2).1.2 < x.1.1.1.v
    · simp only [h, k h, not_true, and_false, ind_false, ind_true, mul_zero, sum_const_zero, score]
      --> ⊢ 1 * log x.1.1.1.v - 3 * Lm + 0 ≤ ind (∀ (i : Fin 3), hw (x.2 i).2 (symb σ.q (leg x i))) * log x.1.1.1.v - Lm * ∑ x_1, ind (hw (x.2 x_1).2 (symb σ.q (leg x x_1)))
      by_cases j : ∀ i, hw (x.2 i).2 (symb σ.q (leg x i))
      --> j : ∀ (i : Fin 3), hw (x.2 i).2 (symb σ.q (leg x i))
      · simp [j]; /-> ⊢ log x.1.1.1.v ≤ log x.1.1.1.v - Lm * 3 + 3 * Lm -/ linarith
      --> j : ¬∀ (i : Fin 3), hw (x.2 i).2 (symb σ.q (leg x i))
      obtain ⟨i, n⟩ := not_forall.1 j
      --> i : Fin 3;  n : ¬hw (x.2 i).2 (symb σ.q (leg x i))
      grw [ind_neg j, Fin.sum_univ_succAbove _ i, ind_neg n, ind.le]; simp; /-> ⊢ Lm * 2 + log x.1.1.1.v ≤ 3 * Lm -/ linear_combination Pt.log_le x.1.1.1
    --> h : ¬PM.Z (x.2 0).1.2 * PM.Z (x.2 1).1.2 * PM.Z (x.2 2).1.2 < x.1.1.1.v
    · have : 0 ≤ ind (∀ i, hw (x.2 i).2 (symb σ.q (leg x i))) * log x.1.1.1.v := by nice
      simp only [ind_neg h, score, one_mul]; /-> ⊢ 0 * log x.1.1.1.v - 3 * Lm + Lm * ∑ x_1, … ≤ ind (∀ (i : Fin 3), hw (x.2 i).2 (symb σ.q (leg x i))) * log x.1.1.1.v - Lm * ∑ x_1, ind (hw (x.2 x_1).2 (symb σ.q (leg x x_1))) -/ linear_combination Lm * l + this
  --> m : ℕ;  S : (Fin m → Ps L w × (Fin 3 → σ.U)) → Prop;  p : Measurable S
  --> q : exp (-(↑m * ((20⁻¹ * PE y ν.full fun l p q r => log (kap l p q r)) + ε))) ≤ ↑(pro fun x => σ.EL L) fun x => ind (S x)
  --> x : Fin m → Ps L w × (Fin 3 → σ.U);  s : S x;  c : Fin 3 × Fin L;  u : σ.A;  d : σ.K
  have := ((h x s).2 (c, u, d)).1
  --> this : ↑m * (a * ↑(σ.EL L) fun x => kap x.1.1.1 (x.2 0).1 (x.2 1).1 (x.2 2).1 * (ind (site x.1.2 (c, u, d).1.1 = ↑↑(c, u, d).1.2) * ind ((x.2 (c, u, d).1.1).2 = (c, u, d).2.1 ∧ symb σ.q (leg x (c, u, d).1.1) = (c, u, d).2.2))) ≤ ∑ i, ind (site (x i).1.2 (c, u, d).1.1 = ↑↑(c, u, d).1.2) * ind (((x i).2 (c, u, d).1.1).2 = (c, u, d).2.1 ∧ symb σ.q (leg (x i) (c, u, d).1.1) = (c, u, d).2.2)
  rw [σ.EL_leg L _ _ fun p q => ind (p.2 = u ∧ symb σ.q q = d)] at this
  --> this : ↑m * (a * ((σ.PL ↑↑(c, u, d).1.2 fun p q => ind (p.2 = u ∧ symb σ.q q = d)) / (20 * (↑L + ↑w)))) ≤ …
  rw [Fintype.sum_prod_type]
  --> ⊢ … ≤ ∑ x_1, ∑ y_1, ind (σ.kind x (x_1, y_1) = ((c.1, ↑↑c.2), u, d))
  refine this.trans_eq (sum_congr rfl fun e _ => ?_)
  --> e : Fin m;  x✝ : e ∈ univ
  --> ⊢ ind (site (x e).1.2 (c, u, d).1.1 = ↑↑(c, u, d).1.2) * ind (((x e).2 (c, u, d).1.1).2 = (c, u, d).2.1 ∧ symb σ.q (leg (x e) (c, u, d).1.1) = (c, u, d).2.2) = ∑ y_1, ind (σ.kind x (e, y_1) = ((c.1, ↑↑c.2), u, d))
  simp only [kind, Prod.mk.injEq, ind_and, mul_assoc, sum_ind_eq']

theorem rate {ρ g δ β γ ε T : ℝ} {k : ℕ → ℕ} (kk : Tendsto k atTop atTop) (hk : ∀ n, k n ≤ ρ * n) (r0 : 0 < ρ) (r1 : ρ * (L + w) < 1) (d0 : 0 < δ) (g0 : 0 < g)
    (d1 : δ ≤ 1 - ρ * g) (hγ : ∀ᶠ n in atTop, exp γ ≤ k n * (g / n / δ)) (b0 : 0 ≤ β) (e0 : 0 < ε) (good : ∀ z : Fin L, T ≤ σ.total ell hw (β * Lm) z) :
    ∀ᶠ n : ℕ in atTop, exp (n * (β * (Wt y ν.sm - 60 * Lm) - HE y ν.full + 60 * log δ - 40 * ε) + k n * (3 * L * (T + 20 + 20 * γ - ν.full ent - 2 * ε))) ≤
      pro (fun _ : Fin (20 * n) => base y ν L w) fun d => coupled L (k n) (g / n) (fun a => site (d a.1).2 a.2) fun s => exp (β * optL (fun e => (d e).1.1) s) := by
  obtain ⟨a, a0, a1⟩ := exists_between r1
  --> a : ℝ;  a0 : ρ * (↑L + ↑w) < a;  a1 : a < 1
  have v := eventually_all.2 fun z : Fin L => σ.vertex (ell · · + γ) hw z (c := β * Lm) ((one_lt_div (by nice)).2 a0) (by nice) e0
  filter_upwards [kk.eventually v, (tendsto_id.const_mul_atTop' (r := 20) (by simp)).eventually (σ.edges L hw a1 b0 e0), hγ, eventually_gt_atTop 0] with n v ⟨S, _, l, h⟩ hγ n0
  --> n : ℕ;  S : (Fin (20 * id n) → Ps L w × (Fin 3 → σ.U)) → Prop;  left✝ : Measurable S
  --> l : exp (-(↑(20 * id n) * (20⁻¹ * HE y ν.full + ε))) ≤ ↑(pro fun x => σ.EL L) fun x => ind (S x)
  --> h : ∀ (x : Fin (20 * id n) → Ps L w × (Fin 3 → σ.U)), S x → (↑(20 * id n) * (β * (20⁻¹ * Wt y ↑ν - 20⁻¹ * (20 * (3 * Lm)) + Lm * ∑ c, σ.egain hw ↑c.2 / (20 * (↑L + ↑w))) - ε) ≤ β * ∑ e, score (x e).1.1.1 fun i => hw (σ.kind x (e, i)).2.1 (σ.kind x (e, i)).2.2) ∧ ∀ (c : Fin 3 × Fin L) (u : σ.A) (d : σ.K), ↑(20 * id n) * (a * (σ.freq (↑c.2) u d / (20 * (↑L + ↑w)))) ≤ ∑ i, ind (σ.kind x i = ((c.1, ↑↑c.2), u, d))
  --> hγ : exp γ ≤ ↑(k n) * (g / ↑n / δ);  n0 : 0 < n
  have d2 : δ ≤ 1 - k n * (g / n) := by grw [hk]; field_simp; /-> ⊢ δ ≤ 1 - ρ * g -/ exact d1
  have p := prob_coupled L (k n) (q := g / n) (by nice) (by linear_combination d2 + d0)
  --> p : ∀ (i : Fin 3) (z : ℤ), Prob (pick fun v => g / ↑n * (ind (i = v.1.1) * ind (z = ↑↑v.1.2)))
  trans pro (fun _ : Fin (20 * n) => σ.EL L) fun x => coupled L (k n) (g / n) (fun a => site (x a.1).1.2 a.2) fun s =>
    valid σ.dec σ.pr (σ.kind x) s * exp (β * optL (fun e => (x e).1.1.1) s)
  swap
  --> ⊢ (↑(pro fun x => σ.EL L) fun x => ↑(coupled L (k n) (g / ↑n) fun a => site (x a.1).1.2 a.2) fun s => valid σ.dec σ.pr (σ.kind x) s * exp (β * optL (fun e => (x e).1.1.1) s)) ≤ …
  · rw [σ.pro_EL L _]; dsimp only; pw d (s : coupled ..); /-> d : Fin (20 * n) → Ps L w;  s : Fin (20 * n) × Fin 3 → Option ((Fin 3 × Fin L) × Fin (k n))  ⊢ (↑(pro fun a => ↑(σ.law (site (d a.1).2 a.2))) fun u => valid σ.dec σ.pr (σ.kind fun e => (d e, fun x => u (e, x))) s * …) ≤ exp (β * optL (fun e => (d e).1.1) s) -/ grw [SM.e_mulc, valid_le, one_mul]
  --> ⊢ … ≤ ↑(pro fun x => σ.EL L) fun x => ↑(coupled L (k n) (g / ↑n) fun a => site (x a.1).1.2 a.2) fun s => valid σ.dec σ.pr (σ.kind x) s * exp (β * optL (fun e => (x e).1.1.1) s)
  refine le_trans (le_trans (mul_div_cancel₀ _ (Real.exp_ne_zero _)).ge (mul_le_mul_of_nonneg_right l (by nice))) ((SM.e_mulc ..).ge.trans (SM.mono _ fun x => ind_mul_le fun s => ?_))
  --> x : Fin (20 * id n) → Ps L w × (Fin 3 → σ.U);  s : S x
  --> ⊢ … / exp (-(↑(20 * id n) * (20⁻¹ * HE y ν.full + ε))) ≤ …
  refine le_trans ?_ ((attach_le (k n) (fun e => (x e).1.1.1) (σ.kind x) (fun c : Fin 3 × Fin L => (c.1, c.2)) (by simp +contextual [Function.Injective, Fin.ext_iff]) σ.dec (σ.th ·.2) σ.pr ell hw
    (fun c => σ.vgain (ell · · + γ) hw (β * Lm) c.2 - ε) d0 (by nice) d2 b0 hγ (by nice) (fun c u d => k n * (a / (ρ * (L + w)) * σ.freq c.2 u d)) (fun c u d z => ?_)
    fun c u d => ?_).trans_eq (by simp only [kind, Prod.mk.injEq, ind_and]; /-> ⊢ (↑(wire fun v a => g / ↑n * (ind (a.2 = v.1.1) * ind (site (x a.1).1.2 a.2 = ↑↑v.1.2))) fun σ_1 => valid σ.dec σ.pr (σ.kind x) σ_1 * exp (β * optL (fun e => (x e).1.1.1) σ_1)) = … -/ rfl))
  · grw [← v, ← (h x s).1, ← Real.exp_sum, ← Real.exp_add, ← Real.exp_sub]; gcongr exp ?_
    --> ⊢ … + … - -… ≤ ↑(20 * id n) * (β * (20⁻¹ * Wt y ↑ν - 20⁻¹ * (20 * (3 * Lm)) + Lm * ∑ c, σ.egain hw ↑c.2 / (20 * (↑L + ↑w))) - ε) + ↑(Fintype.card (Fin (20 * id n) × Fin 3)) * log δ + ↑(k n) * ∑ c, ((σ.vgain (fun x1 x2 => ell x1 x2 + γ) hw (β * Lm) ↑c.2 - ε + ↑(σ.th ↑c.2) fun x => 1) - ∑ a, σ.pr (c.1, ↑↑c.2) a * ↑(σ.th ↑c.2) fun b => exp (ell a b)) + ∑ x, -(↑(k n) * (↑↑ν.full ent + ε))
    have e (c : Fin 3 × Fin L) : k n * (T + 20 + 20 * γ - ε) ≤ 20 * n * β * Lm * (σ.egain hw c.2 / (20 * (L + w))) +
        k n * (σ.vgain (ell · · + γ) hw (β * Lm) c.2 - ε + σ.th c.2 (fun _ => 1) - ∑ a, σ.pr (c.1, c.2) a * σ.th c.2 fun b => exp (ell a b)) := by
      have u : k n ≤ 20 * n / (20 * (L + w) : ℝ) := by grw [hk]; field_simp; /-> ⊢ ρ * (↑L + ↑w) ≤ 1 -/ exact r1.le
      have : 0 ≤ σ.egain hw c.2 := by nice
      grw [good c.2, total, (σ.law _).sm.fibers (·.2) fun a _ => σ.th c.2 fun b => exp (ell a b),
        show σ.vgain (ell · · + γ) hw (β * Lm) c.2 = σ.vgain ell hw (β * Lm) c.2 + σ.PL c.2 fun _ _ => γ by unfold vgain PL; pw u d; /-> u : Ty × σ.A;  d : σ.D  ⊢ tau (u.1 * mark d) * (fun u d => (fun x1 x2 => ell x1 x2 + γ) u.2 (symb σ.q d) + β * Lm * (ind (hw u.2 (symb σ.q d)) * (2 * ind (Win u d) - 1))) u d = tau (u.1 * mark d) * (fun u d => ell u.2 (symb σ.q d) + β * Lm * (ind (hw u.2 (symb σ.q d)) * (2 * ind (Win u d) - 1))) u d + tau (u.1 * mark d) * (fun x x_1 => γ) u d -/ ring]
      --> ⊢ ↑(k n) * ((σ.vgain ell hw (β * Lm) ↑c.2 + β * Lm * σ.egain hw ↑c.2 - ∑ y_1, ↑↑(σ.law ↑↑c.2) fun x => ind (x.2 = y_1) * ↑(σ.th ↑c.2) fun b => exp (ell y_1 b)) + 20 + 20 * γ - ε) ≤ … + ↑(k n) * (((σ.vgain ell hw (β * Lm) ↑c.2 + σ.PL ↑↑c.2 fun x x_1 => γ) - ε + ↑(σ.th ↑c.2) fun x => 1) - …)
      simp only [PL_const, SM.map_apply, I_const, SM.e_mulc, pr]; /-> ⊢ ↑(k n) * ((… - ∑ y_1, (↑↑(σ.law ↑↑c.2) fun x => ind (x.2 = y_1)) * ↑(σ.I ↑↑c.2) fun x => exp (ell y_1 (symb σ.q x))) + 20 + 20 * γ - ε) ≤ … + ↑(k n) * (σ.vgain ell hw (β * Lm) ↑c.2 + 20 * γ - ε + 20 * 1 - ∑ y_1, (↑↑(σ.law ↑↑c.2) fun x => ind (x.2 = y_1)) * ↑(σ.I ↑↑c.2) fun x => exp (ell y_1 (symb σ.q x))) -/ linear_combination β * Lm * σ.egain hw c.2 * u
    --> e : ∀ (c : Fin 3 × Fin L), ↑(k n) * (T + 20 + 20 * γ - ε) ≤ 20 * ↑n * β * Lm * (σ.egain hw ↑c.2 / (20 * (↑L + ↑w))) + ↑(k n) * ((σ.vgain (fun x1 x2 => ell x1 x2 + γ) hw (β * Lm) ↑c.2 - ε + ↑(σ.th ↑c.2) fun x => 1) - ∑ a, σ.pr (c.1, ↑↑c.2) a * ↑(σ.th ↑c.2) fun b => exp (ell a b))
    have := sum_le_sum (s := univ) fun c _ => e c
    --> this : ∑ i, ↑(k n) * (T + 20 + 20 * γ - ε) ≤ ∑ i, (20 * ↑n * β * Lm * (σ.egain hw ↑i.2 / (20 * (↑L + ↑w))) + ↑(k n) * ((σ.vgain (fun x1 x2 => ell x1 x2 + γ) hw (β * Lm) ↑i.2 - ε + ↑(σ.th ↑i.2) fun x => 1) - ∑ a, σ.pr (i.1, ↑↑i.2) a * ↑(σ.th ↑i.2) fun b => exp (ell a b)))
    rw [sum_add_distrib, ← mul_sum, ← mul_sum, ← mul_sum] at this
    --> this : ↑(k n) * ∑ i, (T + 20 + 20 * γ - ε) ≤ 20 * ↑n * β * Lm * ∑ i, σ.egain hw ↑i.2 / (20 * (↑L + ↑w)) + ↑(k n) * ∑ i, …
    push_cast [sum_const, card_univ, Fintype.card_prod, Fintype.card_fin, nsmul_eq_mul, id] at this ⊢
    --> this : ↑(k n) * (3 * ↑L * (T + 20 + 20 * γ - ε)) ≤ …
    --> ⊢ … - -(20 * ↑n * (20⁻¹ * HE y ν.full + ε)) ≤ 20 * ↑n * … + 20 * ↑n * 3 * log δ + … + 3 * ↑L * -(↑(k n) * (↑↑ν.full ent + ε))
    linear_combination this
  --> c : Fin 3 × Fin L;  u : σ.A;  d : σ.W × σ.A × σ.A;  z : σ.pr (c.1, ↑↑c.2) u = 0
  --> ⊢ ↑(k n) * (a / (ρ * (↑L + ↑w)) * σ.freq (↑c.2) u d) = 0
  · rw [freq, PL, SM.ae_congr _ (g := fun _ => 0) z fun v h => by simp [ind_and, h]]; /-> ⊢ ↑(k n) * (a / (ρ * (↑L + ↑w)) * ↑↑(σ.law (c.1, ↑↑c.2).2) fun x => 0) = 0 -/ simp
  --> c : Fin 3 × Fin L;  u : σ.A;  d : σ.W × σ.A × σ.A
  --> ⊢ ↑(k n) * (a / (ρ * (↑L + ↑w)) * σ.freq (↑c.2) u d) ≤ ∑ i, ind (σ.kind x i = ((c.1, ↑↑c.2), u, d))
  · grw [← (h x s).2, hk]; /-> ⊢ ρ * ↑n * … ≤ ↑(20 * id n) * (a * (σ.freq (↑c.2) u d / (20 * (↑L + ↑w)))) -/ simp [field]
end Scheme

theorem exists_dist (X : Type) [MeasurableSpace X] [TopologicalSpace X] [Cpt X] : ∃ d : X → X → ℝ, Cont₂ d ∧ (∀ p q, 0 ≤ d p q) ∧ ∀ p q, d p q = 0 ↔ p = q :=
  let := TopologicalSpace.metrizableSpaceMetric X; ⟨dist, continuous_dist, by simp⟩

theorem exists_good (dec : (fun _ => ν.full.triv) ∈ Ach y w ν (0 ≤ ·)) (L) {c ε : ℝ} (c0 : 0 ≤ c) (e0 : 0 < ε) :
    ∃ (σ : Scheme y w ν (0 ≤ ·)) (ell hw : _), ∀ z : Fin L, HL y ν.full + 20 * (c - 1) - 22 * ε ≤ σ.total ell hw c z := by
  let bad (η : ℝ) (p q : Ty) := tau (p * q) * c * ind (p.2.Z < q.2.Z ∧ q.2.Z ≤ p.2.Z + 2 * η)
  obtain ⟨η, h0, h1⟩ : ∃ η > 0, ν.full (fun p => Tt y ν.full.sm ν.full.sm (bad η p)) ≤ ε := by
    have := (ν.full.sm.prod (Tt y ν.full.sm ν.full.sm)).lim (f := fun n p => bad (1 / (n + 1)) p.1 p.2) (g := fun _ => 0) fun p => tendsto_nhds_of_eventually_eq <| by
      --> p : Ty × Ty  ⊢ ∀ᶠ (x' : ℕ) in atTop, bad (1 / (↑x' + 1)) p.1 p.2 = 0
      by_cases h : p.1.2.Z < p.2.2.Z; swap; /-> h : ¬PM.Z p.1.2 < PM.Z p.2.2 -/ simp [bad, h]
      --> h : PM.Z p.1.2 < PM.Z p.2.2
      filter_upwards [(tendsto_one_div_add_atTop_nhds_zero_nat.app (p.1.2.Z + 2 * ·)).eventually_lt_const (u := p.2.2.Z) (by simpa)] with n k
      --> n : ℕ;  k : PM.Z p.1.2 + 2 * (1 / (↑n + 1)) < PM.Z p.2.2  ⊢ bad (1 / (↑n + 1)) p.1 p.2 = 0
      simp only [bad, k.not_ge]; /-> ⊢ tau (p.1 * p.2) * c * ind (PM.Z p.1.2 < PM.Z p.2.2 ∧ False) = 0 -/ simp
    --> this : (fun n => ↑((↑ν.full).prod (Tt y ↑ν.full ↑ν.full)) fun p => bad (1 / (↑n + 1)) p.1 p.2) ~> ↑((↑ν.full).prod (Tt y ↑ν.full ↑ν.full)) fun x => 0
    obtain ⟨n, h⟩ := (this.eventually_le_const (u := ε) (by simpa)).exists
    --> n : ℕ;  h : (↑((↑ν.full).prod (Tt y ↑ν.full ↑ν.full)) fun p => bad (1 / (↑n + 1)) p.1 p.2) ≤ ε
    exact ⟨1 / (n + 1), by nice, h⟩
  obtain ⟨d, _, _, hd⟩ := exists_dist Ty
  --> d : Ty → Ty → ℝ;  left✝¹ : Continuous fun p => d p.1 p.2;  left✝ : ∀ (p q : Ty), 0 ≤ d p q
  --> hd : ∀ (p q : Ty), d p q = 0 ↔ p = q
  let f (p q a b : Ty) := ent (p * q) - tau (p * q) * (log (tau (a * b)) + 1 - 2 * c * (|b.2.Z - a.2.Z - (q.2.Z - p.2.Z)| / η)) + tau (a * b) - ε
  obtain ⟨C, hC⟩ := exists_dom (fun p : Ty × Ty × Ty × Ty => f p.1 p.2.1 p.2.2.1 p.2.2.2) (fun p => d p.1 p.2.2.1 + d p.2.1 p.2.2.2) fun p h => by
    --> p : Ty × Ty × Ty × Ty;  h : d p.1 p.2.2.1 + d p.2.1 p.2.2.2 = 0  ⊢ f p.1 p.2.1 p.2.2.1 p.2.2.2 < 0
    rw [add_eq_zero_iff_of_nonneg (by nice) (by nice), hd, hd] at h; /-> h : p.1 = p.2.2.1 ∧ p.2.1 = p.2.2.2 -/ simp [f, h, ent, mul_add, e0]
  --> C : ℝ
  --> hC : ∀ (x : Ty × Ty × Ty × Ty), f x.1 x.2.1 x.2.2.1 x.2.2.2 ≤ C * (d x.1 x.2.2.1 + d x.2.1 x.2.2.2)
  obtain ⟨ρ, ⟨σ, o, p⟩, h2⟩ := ((mem_closure_iff_frequently.1 dec).and_eventually (eventually_all.2 fun z : Fin L =>
    (tendsto_id.app fun ρ : ℤ → PM (Ty × Ty) => |C| * (20 + exp 20) * ρ z fun p => d p.1 p.2).eventually_le_const (u := ε) (by rw [PM.triv_apply _]; simpa [(hd ..).2]))).exists
  --> ρ : ℤ → PM (Ty × Ty);  h2 : ∀ (i : Fin L), (|C| * (20 + exp 20) * ↑↑(id ρ ↑↑i) fun p => d p.1 p.2) ≤ ε
  --> σ : Scheme y w ν fun x => 0 ≤ x;  o : σ.A → Ty
  --> p : ∀ (z : ℤ), Push (fun u => (u.1, o u.2)) ↑(σ.law z) ↑(ρ z)
  refine ⟨σ, fun a b => log (tau (o a * o (σ.φ [b]))), fun a b => (o a).2.Z + η < (o (σ.φ [b])).2.Z, fun z => ?_⟩
  --> z : Fin L
  --> ⊢ HL y ν.full + 20 * (c - 1) - 22 * ε ≤ σ.total (fun a b => log (tau (o a * o (σ.φ [b])))) (fun a b => PM.Z (o a).2 + η < PM.Z (o (σ.φ [b])).2) c ↑z
  have h2 := h2 z
  --> h2 : (|C| * (20 + exp 20) * ↑↑(id ρ ↑↑z) fun p => d p.1 p.2) ≤ ε
  have h3 := le_hasSum (poi_hasSum (σ.I z) (f := fun l => d (up σ.q σ.φ l).1 (o (up σ.q σ.φ l).2))) 1 (by nice)
  --> h3 : (↑(iid (σ.I ↑↑z) 1) fun l => d (up σ.q σ.φ l).1 (o (up σ.q σ.φ l).2)) / ↑(Nat.factorial 1) ≤ exp (↑(σ.I ↑↑z) fun x => 1) * ↑(poi (σ.I ↑↑z)) fun l => d (up σ.q σ.φ l).1 (o (up σ.q σ.φ l).2)
  rw [← Push.eq (μ := poi (σ.I z)) (σ.stat z z.1.cast_nonneg) fun u => d u.1 (o u.2), iid_succ ..] at h3
  --> h3 : (↑(σ.I ↑↑z) fun x => ↑(iid (σ.I ↑↑z) 0) fun l => d (up σ.q σ.φ (x :: l)).1 (o (up σ.q σ.φ (x :: l)).2)) / ↑(Nat.factorial 1) ≤ exp (↑(σ.I ↑↑z) fun x => 1) * ↑↑(σ.law ↑↑z) fun u => d u.1 (o u.2)
  rw [id, (p z).eq _] at h2
  --> h2 : (|C| * (20 + exp 20) * ↑↑(σ.law ↑↑z) fun x => d (x.1, o x.2).1 (x.1, o x.2).2) ≤ ε
  rw [σ.I_marks z _] at h1
  --> h1 : (↑↑(σ.law ↑↑z) fun u => ↑(σ.I ↑↑z) fun d => bad η u.1 (mark d)) ≤ ε
  have h4 : σ.law z (fun u => σ.I z fun x => ε + bad η u.1 (mark x) + |C| * (d u.1 (o u.2) + d (mark x) (o (σ.φ [symb σ.q x])))) ≤ 22 * ε := by
    simp [σ.I_const, up] at h3 ⊢; /-> h3 : (↑(σ.I ↑↑z) fun x => d (mark x) (o (σ.φ [symb σ.q x]))) ≤ exp 20 * ↑↑(σ.law ↑↑z) fun u => d u.1 (o u.2)  ⊢ (20 * ε + ↑↑(σ.law ↑↑z) fun x => ↑(σ.I ↑↑z) fun x_1 => bad η x.1 (mark x_1)) + |C| * ((20 * ↑↑(σ.law ↑↑z) fun x => d x.1 (o x.2)) + ↑(σ.I ↑↑z) fun x => d (mark x) (o (σ.φ [symb σ.q x]))) ≤ 22 * ε -/ linear_combination h1 + h2 + |C| * h3
  rw [HL, σ.I_marks z _, ← σ.PL_const z]; grw [← h4]
  --> ⊢ (((↑↑(σ.law ↑↑z) fun u => ↑(σ.I ↑↑z) fun d => ent (u.1 * mark d)) + σ.PL ↑↑z fun x x_1 => c - 1) - ↑↑(σ.law ↑↑z) fun u => ↑(σ.I ↑↑z) fun x => ε + bad η u.1 (mark x) + |C| * (d u.1 (o u.2) + d (mark x) (o (σ.φ [symb σ.q x])))) ≤ …
  simp only [Scheme.total, Scheme.vgain, Scheme.egain, Scheme.PL, SM.map_apply, Real.exp_log (tau.pos _), Win]
  pw u x
  --> u : Ty × σ.A;  x : σ.D
  --> ⊢ ent (u.1 * mark x) + tau (u.1 * mark x) * (c - 1) - (ε + bad η u.1 (mark x) + …) ≤ tau (u.1 * mark x) * (log (tau (o u.2 * o (σ.φ [symb σ.q x]))) + c * (ind (PM.Z (o u.2).2 + η < PM.Z (o (σ.φ [symb σ.q x])).2) * (2 * ind (PM.Z u.1.2 < PM.Z (mark x).2) - 1))) + c * (tau (u.1 * mark x) * ind (¬PM.Z (o u.2).2 + η < PM.Z (o (σ.φ [symb σ.q x])).2 ∧ ¬PM.Z u.1.2 < PM.Z (mark x).2)) - tau (o u.2 * o (σ.φ [symb σ.q x]))
  generalize u.1 = p, mark x = q, o u.2 = a, o (σ.φ _) = b
  --> p q a b : Ty
  --> ⊢ ent (p * q) + tau (p * q) * (c - 1) - (ε + bad η p q + |C| * (d p a + d q b)) ≤ tau (p * q) * (log (tau (a * b)) + c * (ind (PM.Z a.2 + η < PM.Z b.2) * (2 * ind (PM.Z p.2 < PM.Z q.2) - 1))) + c * (tau (p * q) * ind (¬PM.Z a.2 + η < PM.Z b.2 ∧ ¬PM.Z p.2 < PM.Z q.2)) - tau (a * b)
  have h := hC (p, q, a, b)
  --> h : f (p, q, a, b).1 (p, q, a, b).2.1 (p, q, a, b).2.2.1 (p, q, a, b).2.2.2 ≤ C * (d (p, q, a, b).1 (p, q, a, b).2.2.1 + d (p, q, a, b).2.1 (p, q, a, b).2.2.2)
  grw [le_abs_self C] at h
  --> h : f (p, q, a, b).1 (p, q, a, b).2.1 (p, q, a, b).2.2.1 (p, q, a, b).2.2.2 ≤ |C| * (d (p, q, a, b).1 (p, q, a, b).2.2.1 + d (p, q, a, b).2.1 (p, q, a, b).2.2.2)
  have k : 1 - 2 * (|b.2.Z - a.2.Z - (q.2.Z - p.2.Z)| / η) - ind (p.2.Z < q.2.Z ∧ q.2.Z ≤ p.2.Z + 2 * η) ≤
      ind (a.2.Z + η < b.2.Z) * (2 * ind (p.2.Z < q.2.Z) - 1) + ind (¬a.2.Z + η < b.2.Z ∧ ¬p.2.Z < q.2.Z) := by
    clear * - h0
    have := one_le_div h0 (a := |b.2.Z - a.2.Z - (q.2.Z - p.2.Z)|)
    --> this : 1 ≤ |PM.Z b.2 - PM.Z a.2 - (PM.Z q.2 - PM.Z p.2)| / η ↔ η ≤ |PM.Z b.2 - PM.Z a.2 - (PM.Z q.2 - PM.Z p.2)|
    have : 0 ≤ |b.2.Z - a.2.Z - (q.2.Z - p.2.Z)| / η := by nice
    generalize |b.2.Z - a.2.Z - (q.2.Z - p.2.Z)| / η = t at *
    --> t : ℝ;  this✝ : 1 ≤ t ↔ η ≤ |PM.Z b.2 - PM.Z a.2 - (PM.Z q.2 - PM.Z p.2)|;  this : 0 ≤ t
    --> ⊢ 1 - 2 * t - … ≤ …
    simp only [ind_eq, le_abs] at *; /-> this : 1 ≤ t ↔ η ≤ PM.Z b.2 - PM.Z a.2 - (PM.Z q.2 - PM.Z p.2) ∨ η ≤ -(PM.Z b.2 - PM.Z a.2 - (PM.Z q.2 - PM.Z p.2))  ⊢ (1 - 2 * t - if PM.Z p.2 < PM.Z q.2 ∧ PM.Z q.2 ≤ PM.Z p.2 + 2 * η then 1 else 0) ≤ (if PM.Z a.2 + η < PM.Z b.2 then 1 else 0) * ((2 * if PM.Z p.2 < PM.Z q.2 then 1 else 0) - 1) + if ¬PM.Z a.2 + η < PM.Z b.2 ∧ ¬PM.Z p.2 < PM.Z q.2 then 1 else 0 -/ split_ifs <;> grind
  dsimp only [f, bad] at h ⊢; /-> h : ent (p * q) - tau (p * q) * (log (tau (a * b)) + 1 - 2 * c * (|PM.Z b.2 - PM.Z a.2 - (PM.Z q.2 - PM.Z p.2)| / η)) + tau (a * b) - ε ≤ |C| * (d p a + d q b)  ⊢ ent (p * q) + tau (p * q) * (c - 1) - (ε + tau (p * q) * c * ind (PM.Z p.2 < PM.Z q.2 ∧ PM.Z q.2 ≤ PM.Z p.2 + 2 * η) + |C| * (d p a + d q b)) ≤ … -/ linear_combination h + tau (p * q) * c * k

theorem moment (L k m n : ℕ) {q g β c : ℝ} (q0 : 0 ≤ q) (q1 : k * q ≤ 1) (g0 : 0 ≤ g) (g1 : n * g ≤ 1) (b0 : 0 ≤ β) (b1 : β * Lm ≤ 1)
    (h : ∀ (x : Fin m → Pt) z, coupled L k q z (optL x) ≤ plain n g (optL x) + c) :
    pro (fun _ : Fin m => base y ν L w) (fun d => coupled L k q (fun a => site (d a.1).2 a.2) fun s => exp (β * optL (fun e => (d e).1.1) s)) ≤
      exp (β * (pro (fun _ : Fin m => y.wt) (fun x => plain n g (optL x)) + c) + 4 * m * (β * Lm) ^ 2) := by
  have p := prob_coupled L k q0 q1
  --> p : ∀ (i : Fin 3) (z : ℤ), Prob (pick fun v => q * (ind (i = v.1.1) * ind (z = ↑↑v.1.2)))
  have p' (i) : Prob (pick fun v : Fin 3 × Fin n => g * ind (i = v.1)) := prob_pick (by simpa [← mul_sum, Fintype.sum_prod_type_right, mul_comm g ↑n])
  refine le_trans ?_ ((mcdiarmid (fun _ : Fin m => y.wt) (F := fun x => β * (plain n g (optL x) + c) + m * 3 * (β * Lm) ^ 2) b1 fun i a b e => ?_).trans_eq (by simp; /-> ⊢ … + ↑m * 3 * (β * Lm) ^ 2 + ↑m * (β * Lm) ^ 2 = β * ((↑(pro fun x => y.wt) fun x => ↑(plain n g) (optL x)) + c) + 4 * ↑m * (β * Lm) ^ 2 -/ ring))
  --> ⊢ … ≤ ↑(pro fun x => y.wt) fun x => exp (β * (↑(plain n g) (optL x) + c) + ↑m * 3 * (β * Lm) ^ 2)
  · rw [← pro_map (fun _ => base y ν L w) (fun _ => y.wt) (fun _ d => d.1.1) _ (by simp)]
    --> ⊢ … ≤ ↑(pro fun x => base y ν L w) fun x => exp (β * (↑(plain n g) (optL fun i => (x i).1.1) + c) + ↑m * 3 * (β * Lm) ^ 2)
    pw d; grw [← h _ fun a => site (d a.1).2 a.2]
    --> d : Fin m → Ps L w
    --> ⊢ (… …) ≤ exp (β * ↑(coupled L k q fun a => site (d a.1).2 a.2) (optL fun i => (d i).1.1) + ↑m * 3 * (β * Lm) ^ 2)
    refine (mcdiarmid _ b1 fun i a b e => ?_).trans_eq (by simp)
    --> i : Fin m × Fin 3;  a b : Fin m × Fin 3 → Option ((Fin 3 × Fin L) × Fin k)
    --> e : ∀ (j : Fin m × Fin 3), j ≠ i → a j = b j
    --> ⊢ β * optL (fun e => (d e).1.1) a ≤ β * optL (fun e => (d e).1.1) b + β * Lm
    rw [← mul_add]; gcongr; /-> ⊢ optL (fun e => (d e).1.1) a ≤ optL (fun e => (d e).1.1) b + Lm -/ exact opt_lip i.1 (Pt.log_le _) Lm.pos.le fun f n => ⟨rfl, fun _ => e _ (by grind)⟩
  --> i : Fin m;  a b : Fin m → Pt;  e : ∀ (j : Fin m), j ≠ i → a j = b j
  --> ⊢ β * (↑(plain n g) (optL a) + c) + ↑m * 3 * (β * Lm) ^ 2 ≤ β * (↑(plain n g) (optL b) + c) + ↑m * 3 * (β * Lm) ^ 2 + β * Lm
  · pw s; grw [show optL a s ≤ optL b s + Lm from opt_lip i (Pt.log_le _) Lm.pos.le (by simp +contextual [e])]; /-> s : Fin m × Fin 3 → Option (Fin 3 × Fin n)  ⊢ β * (optL b s + Lm + c) + ↑m * 3 * (β * Lm) ^ 2 ≤ β * (optL b s + c) + ↑m * 3 * (β * Lm) ^ 2 + β * Lm -/ linarith

theorem planted (dec : (fun _ => ν.full.triv) ∈ Ach y w ν (0 ≤ ·)) {β : ℝ} (b0 : 0 < β) (b1 : β * Lm ≤ 1) :
    Wt y ν.sm - Bethe y ν.full / β - 80 * β * Lm ^ 2 ≤ y.v * (20 - value) := by
  refine le_of_small (175 / β + 2) fun ε e0 => sub_le_iff_le_add.1 (value_le y ?_)
  --> ε : ℝ;  e0 : 0 < ε
  --> ⊢ ∀ᶠ (n : ℕ) in atTop, (Wt y ↑ν - Bethe y ν.full / β - 80 * β * Lm ^ 2 - ε * (175 / β + 2)) * ↑n ≤ y.v * gain n
  have c (a : ℝ) := Continuous.tendsto' (f := fun δ => 1 - a * δ) (by nice) 0 1 (by simp)
  --> c : ∀ (a : ℝ), Tendsto (fun δ => 1 - a * δ) (𝓝 0) (𝓝 1)
  obtain ⟨δ, d0, d1, -, h1, h2⟩ := exists_small (((c 2).eventually (model y e0)).and (((c 3).log one_ne_zero).eventually_const_le (u := -ε) (by simpa))) (1 / 4) 1
  --> δ : ℝ;  d0 : δ > 0;  d1 : δ ≤ 1 / 4
  --> h1 : 1 - 2 * δ ≤ 1 → ∀ᶠ (n : ℕ) in atTop, |(↑(pro fun x => y.wt) fun w => ↑(plain n ((1 - 2 * δ) / ↑n)) (optL w)) - y.v * gain n| ≤ ε * ↑n
  --> h2 : -ε ≤ log (1 - 3 * δ)
  obtain ⟨d1, d2, d3⟩ : δ < 1 ∧ 2 * δ < 1 ∧ 3 * δ < 1 := by and_intros <;> linarith
  let T := HL y ν.full + 20 * (β * Lm - 1) - 22 * ε + 20 + 20 * (log (1 - 3 * δ) - log δ) - ν.full ent - 2 * ε
  obtain ⟨L, L0, h3⟩ := ((eventually_gt_atTop 0).and ((tendsto_natCast_div_add_atTop (w + 1 : ℝ)).eventually
    (((tendsto_id.app (· * T)).eventually_const_le (u := T - ε) (by simpa)).and
      ((tendsto_id.app (· * ((1 - δ) * (1 - 2 * δ)))).eventually_const_le (u := 1 - 3 * δ) (by nlinarith))).eventually_nhds)).exists
  --> L : ℕ;  L0 : 0 < L
  --> h3 : ∀ᶠ (x : ℝ) in 𝓝 (↑L / (↑L + (↑w + 1))), T - ε ≤ id x * T ∧ 1 - 3 * δ ≤ id x * ((1 - δ) * (1 - 2 * δ))
  obtain ⟨σ, ell, hw, good⟩ := exists_good dec L (c := β * Lm) (by nice) e0
  --> σ : Scheme y w ν fun x => 0 ≤ x;  ell : σ.A → σ.K → ℝ;  hw : σ.A → σ.K → Prop
  --> good : ∀ (z : Fin L), HL y ν.full + 20 * (β * Lm - 1) - 22 * ε ≤ σ.total ell hw (β * Lm) ↑z
  rw [div_eq_inv_mul] at h3
  --> h3 : ∀ᶠ (x : ℝ) in 𝓝 ((↑L + (↑w + 1))⁻¹ * ↑L), T - ε ≤ id x * T ∧ 1 - 3 * δ ≤ id x * ((1 - δ) * (1 - 2 * δ))
  have r0 : (0 : ℝ) < (L + (w + 1) : ℝ)⁻¹ := by nice
  have r1 : (L + (w + 1) : ℝ)⁻¹ * (L + w) < 1 := by field_simp; /-> ⊢ ↑L + ↑w < ↑L + (↑w + 1) -/ simp
  generalize (L + (w + 1) : ℝ)⁻¹ = ρ at h3 r0 r1
  --> ρ : ℝ;  h3 : ∀ᶠ (x : ℝ) in 𝓝 (ρ * ↑L), T - ε ≤ id x * T ∧ 1 - 3 * δ ≤ id x * ((1 - δ) * (1 - 2 * δ))
  --> r0 : 0 < ρ;  r1 : ρ * (↑L + ↑w) < 1
  have r2 : ρ * L < 1 := lt_of_le_of_lt (by gcongr; simp) r1
  have hk (n : ℕ) : ⌊ρ * n⌋₊ ≤ ρ * n := Nat.floor_le (by nice)
  replace h3 := (((tendsto_nat_floor_mul_div_atTop r0.le).comp tendsto_natCast_atTop_atTop).mul_const (L : ℝ)).eventually h3
  --> h3 : ∀ᶠ (x : ℕ) in atTop, T - ε ≤ id (((fun x => ↑⌊ρ * x⌋₊ / x) ∘ Nat.cast) x * ↑L) * T ∧ 1 - 3 * δ ≤ id (((fun x => ↑⌊ρ * x⌋₊ / x) ∘ Nat.cast) x * ↑L) * ((1 - δ) * (1 - 2 * δ))
  obtain ⟨r, _, r3, r4, -⟩ := exists_small (eventually_true _) (δ / (L + 1)) ((1 - ρ * L) / L)
  --> r : ℝ;  left✝ : r > 0;  r3 : r ≤ δ / (↑L + 1);  r4 : r ≤ (1 - ρ * ↑L) / ↑L
  filter_upwards [σ.rate L ell hw (g := (1 - δ) * (1 - 2 * δ) * L) (γ := log (1 - 3 * δ) - log δ) (tendsto_nat_floor_mul_atTop ρ r0) hk r0 r1 d0 (by nice)
    (by grw [mul_left_comm, r2.le]; nlinarith) (h3.mono fun n h => by nsimp [Real.exp_sub, Real.exp_log]; dsimp at h; linear_combination h.2 / δ) b0.le e0 good,
    h3, h1 (by nice), eventually_gt_atTop 0, big (60 * Lm / r ^ 2) ε, big ((1 - 2 * δ) * L) (δ ^ 2)] with n h h3 h1 n0 n1 n2
  --> n : ℕ
  --> h : exp (↑n * (β * (Wt y ↑ν - 60 * Lm) - HE y ν.full + 60 * log δ - 40 * ε) + ↑⌊ρ * ↑n⌋₊ * (3 * ↑L * (HL y ν.full + 20 * (β * Lm - 1) - 22 * ε + 20 + 20 * (log (1 - 3 * δ) - log δ) - ↑↑ν.full ent - 2 * ε))) ≤ ↑(pro fun x => base y ν L w) fun d => ↑(coupled L ⌊ρ * ↑n⌋₊ ((1 - δ) * (1 - 2 * δ) * ↑L / ↑n) fun a => site (d a.1).2 a.2) fun s => exp (β * optL (fun e => (d e).1.1) s)
  --> h3 : T - ε ≤ id (… n * ↑L) * T ∧ 1 - 3 * δ ≤ id (… n * ↑L) * ((1 - δ) * (1 - 2 * δ))
  --> h1 : |(↑(pro fun x => y.wt) fun w => ↑(plain n ((1 - 2 * δ) / ↑n)) (optL w)) - y.v * gain n| ≤ ε * ↑n
  --> n0 : 0 < n;  n1 : 60 * Lm / r ^ 2 ≤ ε * ↑n;  n2 : (1 - 2 * δ) * ↑L ≤ δ ^ 2 * ↑n
  have := Real.exp_le_exp.1 <| h.trans <| moment L _ _ n (g := (1 - 2 * δ) / n) (c := 60 * Lm / r ^ 2) (by nice) ?_ (by nice) (by field_simp; nice) b0.le b1 fun x z => ?_
  --> this : ↑n * (β * (Wt y ↑ν - 60 * Lm) - HE y ν.full + 60 * log δ - 40 * ε) + ↑⌊ρ * ↑n⌋₊ * (3 * ↑L * (HL y ν.full + 20 * (β * Lm - 1) - 22 * ε + 20 + 20 * (log (1 - 3 * δ) - log δ) - ↑↑ν.full ent - 2 * ε)) ≤ β * ((↑(pro fun x => y.wt) fun x => ↑(plain n ((1 - 2 * δ) / ↑n)) (optL x)) + 60 * Lm / r ^ 2) + 4 * ↑(20 * n) * (β * Lm) ^ 2
  · have h3 := h3.1
    --> h3 : T - ε ≤ id (((fun x => ↑⌊ρ * x⌋₊ / x) ∘ Nat.cast) n * ↑L) * T
    dsimp [T] at h3; push_cast at this
    --> h3 : HL y ν.full + 20 * (β * Lm - 1) - 22 * ε + 20 + 20 * (log (1 - 3 * δ) - log δ) - ↑↑ν.full ent - 2 * ε - ε ≤ ↑⌊ρ * ↑n⌋₊ / ↑n * ↑L * (HL y ν.full + 20 * (β * Lm - 1) - 22 * ε + 20 + 20 * (log (1 - 3 * δ) - log δ) - ↑↑ν.full ent - 2 * ε)
    --> this : … ≤ … + 4 * (20 * ↑n) * (β * Lm) ^ 2
    linear_combination (norm := (apply le_of_eq; rw [Bethe_eq]; field)) (this + 3 * n * h3 + 60 * n * h2) / β + n1 + le_of_abs_le h1
  --> ⊢ ↑⌊ρ * ↑n⌋₊ * ((1 - δ) * (1 - 2 * δ) * ↑L / ↑n) ≤ 1
  · grw [hk, sub_le_self 1 d0.le, sub_le_self 1 (b := 2 * δ) (by nice)]; field_simp; /-> ⊢ ρ * ↑L ≤ 1 -/ exact r2.le
  --> x : Fin (20 * n) → Pt;  z : Fin (20 * n) × Fin 3 → ℤ
  --> ⊢ ↑(coupled L ⌊ρ * ↑n⌋₊ ((1 - δ) * (1 - 2 * δ) * ↑L / ↑n) z) (optL x) ≤ ↑(plain n ((1 - 2 * δ) / ↑n)) (optL x) + 60 * Lm / r ^ 2
  refine le_trans (le_of_eq (by congr 2; field)) ((coupled_le x z L ⌊ρ * n⌋₊ n (θ := (1 - 2 * δ) / (δ * n)) (R := r * n) L0 d1.le (by nice) ?_ (by nice) ?_ ?_).trans_eq ?_)
  --> ⊢ (1 - 2 * δ) / (δ * ↑n) * ↑L ≤ δ
  · field_simp; /-> ⊢ (1 - 2 * δ) * ↑L ≤ δ ^ 2 * ↑n -/ linarith
  --> ⊢ δ * ((1 - 2 * δ) / (δ * ↑n) * (↑n + r * ↑n * (↑L + 1)) + 1) ≤ 1
  · grw [r3]; field_simp; /-> ⊢ (1 - δ * 2) * (1 + δ) + δ ≤ 1 -/ nlinarith
  --> ⊢ ↑⌊ρ * ↑n⌋₊ + r * ↑n ≤ ↑n / ↑L
  · grw [hk, r4]; apply le_of_eq; /-> ⊢ ρ * ↑n + (1 - ρ * ↑L) / ↑L * ↑n = ↑n / ↑L -/ field
  --> ⊢ ↑(plain n (δ * ((1 - 2 * δ) / (δ * ↑n)))) (optL x) + 3 * ↑n * (↑(Fintype.card (Fin (20 * n))) * Lm / (r * ↑n) ^ 2) = …
  · congr 1; congr 2; field; simp; /-> ⊢ 3 * ↑n * (20 * ↑n * Lm / (r * ↑n) ^ 2) = 60 * Lm / r ^ 2 -/ field

end

section -- Exact
/-! The complexity of the full fixed point, and the conclusion of the probabilistic part. -/
variable {y : Par} {ν : PM Sv}

theorem Par.lam_atom (y : Par) (c : ℝ) : y.lam (fun l => ind (l.v = c)) = 0 := by
  rw [y.lam_eq fun l => ind (l = c)]
  --> ⊢ ∫ (w : ℝ) in 0..20, ind (exp (y.v * w) = c) = 0
  refine intervalIntegral.integral_zero_ae ((MeasureTheory.volume.ae_ne (log c / y.v)).mono fun w n _ => ind_neg fun e => n ?_)
  --> w : ℝ;  n : w ≠ log c / y.v;  x✝ : w ∈ Set.uIoc 0 20;  e : exp (y.v * w) = c  ⊢ w = log c / y.v
  simp [← e, y.pos.ne']

def frozen : Sv × Pt →* Ty := ⟨⟨fun p => (p.1, .pure p.2), rfl⟩, by simp [PM.pure_mul]⟩

theorem full_log (fix : TT y ν = ν) : ν.full (fun p => tau p * log p.2.Z) =
    PE y ν.full fun l p q r => ind (p.2.Z * q.2.Z * r.2.Z < l.v) * (log l.v - log q.2.Z - log r.2.Z) := by
  let j (p : Sv × Pt) : Ty := (p.1, .pure p.2)
  have hj (l : List _) : (l.map j).prod = j l.prod := (map_list_prod frozen l).symm
  let a := (ν.sm.bind fun F => F.sm.map (F, ·)).dens fun p => tau (j p)
  have : Pos a := SM.pos_dens _ _
  have p : Push j (Te y a a) (Tt y ν.full.sm ν.full.sm) := ⟨fun f _ => by nsimp [Te_apply, Tt_apply, PM.full_apply, j, edge_mk, PM.pure_edge]; /-> f : Ty → ℝ;  x✝ : Nice f  ⊢ (↑y.lam fun l => ↑a fun p => ↑a fun q => f (edge l p.1 q.1, edge l (PM.pure p.2) (PM.pure q.2))) = ↑y.lam fun l => ↑↑ν fun F => ↑↑F fun x => tau (F, PM.pure x) * ↑↑ν fun F_1 => ↑↑F_1 fun x_1 => tau (F_1, PM.pure x_1) * f (edge l F F_1, edge l (PM.pure x) (PM.pure x_1)) -/ rfl⟩
  have e (f) (_ : Nice f) : ν.full f = poi (Te y a a) fun l => f (l.map j).prod := by rw [← fix, ← TTt_full, TTt, Tv_apply _, p.poi.eq _]
  have k (R : ℝ → ℝ → Prop) (h : ∀ s t, s ≠ t → (R s t ↔ s < t)) (_ : Meas₂ R) :
      letI f := fun l => tau (l.map j).prod * msum (fun d m => ind (R (m.map j).prod.2.Z (j d).2.Z) * log (j d).2.Z) l
      Temp f ∧ poi (Te y a a) f = PE y ν.full fun l p q r => ind (p.2.Z * q.2.Z * r.2.Z < l.v) * (log l.v - log q.2.Z - log r.2.Z) := by
    rw [funext fun l => msum_mul (c := tau (l.map j).prod) (l := l) (h := fun d m => tau ((m.map j).prod * j d) * (ind (R (m.map j).prod.2.Z (j d).2.Z) * log (j d).2.Z))
      fun d m p => by simp [← (p.map j).prod_eq, mul_comm (j d)]]
    --> ⊢ Temp (msum fun d m => tau ((List.map j m).prod * j d) * (… * log (PM.Z (j d).2))) ∧ ↑(poi (Te y a a)) (msum fun d m => tau ((List.map j m).prod * j d) * (… * log (PM.Z (j d).2))) = …
    use .msum
    --> ⊢ ↑(poi (Te y a a)) (msum fun d m => tau ((List.map j m).prod * j d) * (ind (R (PM.Z (List.map j m).prod.2) (PM.Z (j d).2)) * log (PM.Z (j d).2))) = PE y ν.full fun l p q r => ind (PM.Z p.2 * PM.Z q.2 * PM.Z r.2 < l.v) * (log l.v - log (PM.Z q.2) - log (PM.Z r.2))
    rw [mecke _ _]
    --> ⊢ (↑(poi (Te y a a)) fun l => ↑(Te y a a) fun x => tau ((List.map j l).prod * j x) * (ind (R (PM.Z (List.map j l).prod.2) (PM.Z (j x).2)) * log (PM.Z (j x).2))) = …
    trans ν.full fun p => Tt y ν.full.sm ν.full.sm fun q => tau (p * q) * (ind (R p.2.Z q.2.Z) * log q.2.Z)
    --> ⊢ … = ↑↑ν.full fun p => ↑(Tt y ↑ν.full ↑ν.full) fun q => tau (p * q) * (ind (R (PM.Z p.2) (PM.Z q.2)) * log (PM.Z q.2))
    · nsimp [e, ← p.1]
    --> ⊢ (↑↑ν.full fun p => ↑(Tt y ↑ν.full ↑ν.full) fun q => tau (p * q) * (ind (R (PM.Z p.2) (PM.Z q.2)) * log (PM.Z q.2))) = …
    rw [PE_leg _ _, PE_full _, PE_full _]
    pw (F : ν.sm) (G : ν.sm) (H : ν.sm) (a : F.sm) (b : G.sm) (c : H.sm)
    --> this : Pos a✝;  p : Push j (Te y a✝ a✝) (Tt y ↑ν.full ↑ν.full)
    --> e : ∀ (f : Ty → ℝ), Nice f → ↑↑ν.full f = ↑(poi (Te y a✝ a✝)) fun l => f (List.map j l).prod
    --> F G H : Sv;  a b c : Pt
    --> ⊢ (↑y.lam fun l => max (a.v * b.v * c.v) l.v * (ind (R (PM.Z (F, PM.pure a).2) (PM.Z (edge l (G, PM.pure b) (H, PM.pure c)).2)) * log (PM.Z (edge l (G, PM.pure b) (H, PM.pure c)).2)) / KK l F G H) = ↑y.lam fun l => max (a.v * b.v * c.v) l.v * (ind (PM.Z (F, PM.pure a).2 * PM.Z (G, PM.pure b).2 * PM.Z (H, PM.pure c).2 < l.v) * (log l.v - log (PM.Z (G, PM.pure b).2) - log (PM.Z (H, PM.pure c).2))) / KK l F G H
    refine y.lam.ae_congr (y.lam_atom (a.v * b.v * c.v)) fun l n => ?_
    --> l : Pt;  n : ind (l.v = a.v * b.v * c.v) = 0
    --> ⊢ max (a.v * b.v * c.v) l.v * (ind (R (PM.Z (F, PM.pure a).2) (PM.Z (edge l (G, PM.pure b) (H, PM.pure c)).2)) * log (PM.Z (edge l (G, PM.pure b) (H, PM.pure c)).2)) / KK l F G H = max (a.v * b.v * c.v) l.v * (ind (PM.Z (F, PM.pure a).2 * PM.Z (G, PM.pure b).2 * PM.Z (H, PM.pure c).2 < l.v) * (log l.v - log (PM.Z (G, PM.pure b).2) - log (PM.Z (H, PM.pure c).2))) / KK l F G H
    simp only [edge_mk, ← PM.pure_edge, PM.Z_pure, Pt.edge_v]; congr 2
    --> ⊢ ind (R a.v (max 1 (l.v / (b.v * c.v)))) * log (max 1 (l.v / (b.v * c.v))) = ind (a.v * b.v * c.v < l.v) * (log l.v - log b.v - log c.v)
    rw [mul_assoc a.v, ← lt_div_iff₀ (by nice)]
    --> ⊢ … = ind (a.v < l.v / (b.v * c.v)) * (log l.v - log b.v - log c.v)
    obtain s | s := le_total (l.v / (b.v * c.v)) 1
    --> s : l.v / (b.v * c.v) ≤ 1
    · simp [s, (s.trans (Pt.v.ge a)).not_gt]
    --> s : 1 ≤ l.v / (b.v * c.v)
    rw [max_eq_right s, h _ _ fun e => by simp [e, mul_assoc] at n]; /-> ⊢ ind (a.v < l.v / (b.v * c.v)) * log (l.v / (b.v * c.v)) = … -/ nsimp [Real.log_div, Real.log_mul, sub_sub]
  rw [e _ (by nice)]; apply le_antisymm
  --> ⊢ (↑(poi (Te y a a)) fun l => tau (List.map j l).prod * log (PM.Z (List.map j l).prod.2)) ≤ …
  · obtain ⟨t, h⟩ := k (· ≤ ·) (fun _ _ n => n.le_iff_lt) (by nice)
    --> t : Temp fun l => tau (List.map j l).prod * msum (fun d m => ind (PM.Z (List.map j m).prod.2 ≤ PM.Z (j d).2) * log (PM.Z (j d).2)) l
    --> h : (↑(poi (Te y a a)) fun l => tau (List.map j l).prod * msum (fun d m => ind (PM.Z (List.map j m).prod.2 ≤ PM.Z (j d).2) * log (PM.Z (j d).2)) l) = PE y ν.full fun l p q r => ind (PM.Z p.2 * PM.Z q.2 * PM.Z r.2 < l.v) * (log l.v - log (PM.Z q.2) - log (PM.Z r.2))
    refine (poi_mono _ Nice.temp t fun l => mul_le_mul_of_nonneg_left ?_ (by nice)).trans h.le
    --> l : List (Sv × Pt)
    --> ⊢ log (PM.Z (List.map j l).prod.2) ≤ msum (fun d m => ind (PM.Z (List.map j m).prod.2 ≤ PM.Z (j d).2) * log (PM.Z (j d).2)) l
    obtain _ | ⟨d, l⟩ := l; /-> ⊢ log (PM.Z (List.map j []).prod.2) ≤ msum … [] -/ simp
    --> d : Sv × Pt  ⊢ log (PM.Z (List.map j (d :: l)).prod.2) ≤ msum … (d :: l)
    obtain ⟨i, h⟩ := Finite.exists_max fun i : Fin (l.length + 1) => ((d :: l).get i).2.v
    --> i : Fin (l.length + 1);  h : ∀ (x : Fin (l.length + 1)), ((d :: l).get x).2.v ≤ ((d :: l).get i).2.v
    refine le_trans ?_ (single_le_sum (by nice) (mem_univ i))
    --> ⊢ … ≤ … ((d :: l).get i) ((d :: l).eraseIdx ↑i)
    replace h : ((d :: l).map j).prod.2.Z ≤ (j ((d :: l).get i)).2.Z := by
      rw [hj, PM.Z_pure, PM.Z_pure, ← Fin.prod_univ_getElem, Prod.snd_prod]; /-> ⊢ (∏ c, (d :: l)[↑c].2).v ≤ ((d :: l).get i).2.v -/ exact (Pt.prod_le _).2 h
    dsimp only; grw [ind_pos (le_trans ?_ h), one_mul, h]
    --> ⊢ PM.Z (List.map j ((d :: l).eraseIdx ↑i)).prod.2 ≤ PM.Z (List.map j (d :: l)).prod.2
    rw [← (((d :: l).getElem_cons_eraseIdx_perm i.2).map j).prod_eq, List.map_cons, List.prod_cons, mul_comm]; /-> ⊢ … ≤ PM.Z ((List.map j ((d :: l).eraseIdx ↑i)).prod * j (d :: l)[↑i]).2 -/ exact PM.Z_le_mul ..
  --> ⊢ (PE y ν.full …) ≤ ↑(poi (Te y a a)) fun l => tau (List.map j l).prod * log (PM.Z (List.map j l).prod.2)
  obtain ⟨t, h⟩ := k (· < ·) (by simp) (by nice)
  --> t : Temp fun l => tau (List.map j l).prod * msum (fun d m => ind (PM.Z (List.map j m).prod.2 < PM.Z (j d).2) * log (PM.Z (j d).2)) l
  --> h : (↑(poi (Te y a a)) fun l => tau (List.map j l).prod * msum (fun d m => ind (PM.Z (List.map j m).prod.2 < PM.Z (j d).2) * log (PM.Z (j d).2)) l) = PE y ν.full fun l p q r => ind (PM.Z p.2 * PM.Z q.2 * PM.Z r.2 < l.v) * (log l.v - log (PM.Z q.2) - log (PM.Z r.2))
  refine h.ge.trans (poi_mono _ t Nice.temp fun l => mul_le_mul_of_nonneg_left (le_trans ?_ (mul_le_of_le_one_left (by nice) (wins_le j l))) (by nice))
  --> l : List (Sv × Pt)
  --> ⊢ msum (fun d m => ind (PM.Z (List.map j m).prod.2 < PM.Z (j d).2) * log (PM.Z (j d).2)) l ≤ msum (fun x m => ind (PM.Z (List.map j m).prod.2 < PM.Z (j x).2)) l * log (PM.Z (List.map j l).prod.2)
  unfold msum; pw i; dsimp only; gcongr; /-> i : Fin l.length;  hi : i ∈ univ  ⊢ PM.Z (j (l.get i)).2 ≤ PM.Z (List.map j l).prod.2 -/ exact Z_le_prod (List.mem_map_of_mem (by simp))

theorem Phi_fix (fix : TT y ν = ν) : Phi y (Te y ν.sm ν.sm) = 3 * ν (fun F => log F.Z) - 2 * y.lam (edgeFE ν.sm) := by
  have : ν (fun F => Te y ν.sm ν.sm fun G => log (F * G).Z - log F.Z) = y.lam (edgeFE ν.sm) := by
    unfold edgeFE; simp only [Te_apply]; pw F l G H; nsimp [Z_mul_edge, Real.log_div, Real.log_mul]; /-> F : Sv;  l : Pt;  G H : Sv  ⊢ log (KK l F G H) - (log (PM.Z G) + log (PM.Z H)) - log (PM.Z F) = log (KK l F G H) - (log (PM.Z F) + log (PM.Z G) + log (PM.Z H)) -/ ring
  rw [Phi, vertFE, ← TT, fix, SM.e_sub, this]; /-> ⊢ 3 * ((↑↑ν fun F => log (PM.Z F)) - ↑y.lam (edgeFE ↑ν)) + ↑y.lam (edgeFE ↑ν) = … -/ ring

theorem Bethe_full (fix : TT y ν = ν) : Bethe y ν.full = Wt y ν.sm - Phi y (Te y ν.sm ν.sm) := by
  let f (l : Pt) (p q r : Ty) := ind (p.2.Z * q.2.Z * r.2.Z < l.v)
  have a : ν.full ent = ν.full (fun p => tau p * log p.2.Z) - ν fun F => log F.Z := by
    nsimp [PM.full_apply]; pw F; /-> F : Sv  ⊢ (↑↑F fun x => ent (F, PM.pure x)) = (↑↑F fun x => tau (F, PM.pure x) * log (PM.Z (PM.pure x))) - log (PM.Z F) -/ simp [ent, tau, Real.log_div, mul_sub]
  have b : lk ν.full.sm (Tt y ν.full.sm ν.full.sm) = PE y ν.full (fun l p q r => f l p q r * (log l.v - log p.2.Z - log q.2.Z - log r.2.Z)) - y.lam (edgeFE ν.sm) := by
    unfold edgeFE; rw [lk_Tt, ← PE, ← PE_type _]; nsimp [PE_full]; pw l F G H a b c
    --> l : Pt;  F G H : Sv;  a b c : Pt  ⊢ (long)
    simp only [f, kap, KK_pure, tau, PM.Z_pure]
    --> ⊢ max (a.v * b.v * c.v) l.v * (log (max (a.v * b.v * c.v) l.v / KK l F G H) - log (a.v / PM.Z F) - log (b.v / PM.Z G) - log (c.v / PM.Z H)) / KK l F G H = max (a.v * b.v * c.v) l.v * (ind (a.v * b.v * c.v < l.v) * (log l.v - log a.v - log b.v - log c.v)) / KK l F G H - max (a.v * b.v * c.v) l.v * log (KK l F G H / (PM.Z F * PM.Z G * PM.Z H)) / KK l F G H
    obtain h | h := lt_or_ge (a.v * b.v * c.v) l.v <;> [rw [ind_pos h, max_eq_right h.le]; rw [ind_neg h.not_gt, max_eq_left h]] <;>
      nsimp [Real.log_div, Real.log_mul] <;> ring
  rw [Bethe, ← lk, a, b, full_log fix, Phi_fix fix, ← PE_Wt]
  have c := PE_rot (y := y) ν.full fun l p q r => f l p q r * (log p.2.Z + log p.2.Z + log q.2.Z)
  --> c : (PE y ν.full fun l p q r => f l q r p * (log (PM.Z q.2) + log (PM.Z q.2) + log (PM.Z r.2))) = PE y ν.full fun l p q r => f l p q r * (log (PM.Z p.2) + log (PM.Z p.2) + log (PM.Z q.2))
  --> ⊢ (long)
  conv_lhs at c => enter [3, l, p, q, r]; dsimp only [f]; rw [← mul_rotate p.2.Z]
  --> c : (PE y ν.full fun l p q r => ind (PM.Z p.2 * PM.Z q.2 * PM.Z r.2 < l.v) * …) = …  ⊢ (long)
  simp only [PE, f, mul_add, mul_sub, SM.e_add, SM.e_sub] at c ⊢
  linear_combination -c

/-- Only the full fixed point has negative complexity. -/
def Rigid (y : Par) (ν : PM Sv) : Prop := ∀ π, TTt y π = π → ν.triv.sm ⊑ π.sm → π.sm ⊑ ν.full.sm → 0 < Bethe y π → π = ν.full

theorem Phi_le (fix : TT y ν = ν) (key : Rigid y ν) (st : Stable y ν) {β : ℝ} (b0 : 0 < β) (b1 : β * Lm ≤ 1)
    (pos : Phi y (Te y ν.sm ν.sm) < Wt y ν.sm) (small : Wt y ν.sm - Phi y (Te y ν.sm ν.sm) ≤ β ^ 2) :
    Phi y (Te y ν.sm ν.sm) - β * (1 + 80 * Lm ^ 2) ≤ y.v * (20 - value) := by
  obtain ⟨w, _, h⟩ := saturate y fix (by rw [Bethe_full fix]; nice) key
  --> w : ℕ;  left✝ : NeZero w
  --> h : (fun t => (sweep y w (fun x => 0 ≤ x) ν.full)^[t] fun x => ν.triv) ~> fun x => ν.full
  grw [← planted (decodable fix st h) b0 b1, Bethe_full fix, small, pos.le]; apply le_of_eq; /-> ⊢ Wt y ↑ν - β * (1 + 80 * Lm ^ 2) = Wt y ↑ν - β ^ 2 / β - 80 * β * Lm ^ 2 -/ field

end

section -- RS
/-! The replica symmetric lower bound. -/
open Numerics
def rsy : Par := ⟨0.5, by nice, by norm_num [Lm]⟩
def rsF (j : ℕ) : Sv := .pure (rsy.lift (rsx j))
theorem rs_v (j) : (rsy.lift (rsx j)).v = exp (rsy.v * rsx j) := rsy.lift_v (by nice) (by nice)
theorem rs_log (j) : log (rsF j).Z = rsy.v * rsx j := by simp [rsF, rs_v]
theorem rsF_mul (i j) : rsF i * rsF j = rsF (max i j) := by
  simp only [rsF, ← PM.pure_mul]; congr 1; ext; simp only [Pt.mul_v, rs_v]
  --> ⊢ max (exp (rsy.v * rsx i)) (exp (rsy.v * rsx j)) = exp (rsy.v * rsx (max i j))
  exact .symm (Monotone.map_max (f := fun j => exp (rsy.v * rsx j)) fun _ _ _ => by dsimp [rsx]; /-> x✝ : x✝² ≤ x✝¹  ⊢ exp (rsy.v * min (↑x✝² / 20) 20) ≤ exp (rsy.v * min (↑x✝¹ / 20) 20) -/ gcongr)
def rsM : SM (Fin rsn) := .fin fun i => |rsm i|
instance : Pos rsM := ⟨by simp only [rsM, SM.fin_apply]; /-> ⊢ ∀ (f : Fin rsn → ℝ), Nice f → (∀ (x : Fin rsn), 0 ≤ f x) → 0 ≤ ∑ x, |rsm ↑x| * f x -/ nice⟩

theorem rs_Tv (f) (_ : Nice f) : Tv (rsM.map fun i => rsF (i + 1)) f = ∑ j ∈ range (rsn + 1), rsp j * f (rsF j) := by
  have c (j) : rsc j = poi rsM fun l => ind (j ≠ 0) * chr (fun i => ind (i.1 + 1 < j)) l := by
    rw [SM.e_cmul, poi_chr _]; /-> ⊢ rsc j = ind (j ≠ 0) * exp (↑rsM fun x => ind (↑x + 1 < j) - 1) -/ simp [rsc, rsM, ind_eq, sum_range, -SM.e_sub]
  rw [Tv_apply _, (Push.poi (h := fun i : Fin rsn => rsF (i + 1)) (μ := rsM) ⟨fun _ _ => by rfl⟩).eq _]
  --> ⊢ (↑(poi rsM) fun x => f (List.map (fun i => rsF (↑i + 1)) x).prod) = ∑ j ∈ range (rsn + 1), rsp j * f (rsF j)
  simp only [rsp, c]; pw l
  --> l : List (Fin rsn)
  --> ⊢ f (List.map (fun i => rsF (↑i + 1)) l).prod = ∑ x ∈ range (rsn + 1), (ind (x + 1 ≠ 0) * chr (fun i => ind (↑i + 1 < x + 1)) l - ind (x ≠ 0) * chr (fun i => ind (↑i + 1 < x)) l) * f (rsF x)
  obtain ⟨k, a, b, e⟩ : ∃ k ≤ rsn, (l.map fun i => rsF (i.1 + 1)).prod = rsF k ∧ ∀ j, ind (j ≠ 0) * chr (fun i => ind (i.1 + 1 < j)) l = ind (k < j) := by
    induction l with
    --> ⊢ ∃ k ≤ rsn, (List.map (fun i => rsF (↑i + 1)) []).prod = rsF k ∧ ∀ (j : ℕ), ind (j ≠ 0) * chr (fun i => ind (↑i + 1 < j)) [] = ind (k < j)
    | nil => exact ⟨0, by simp, by simp [rsF, rsx, Par.lift]; rfl, by simp [pos_iff_ne_zero]⟩
    | cons i l ih =>
      --> i : Fin rsn
      --> ih : ∃ k ≤ rsn, (List.map (fun i => rsF (↑i + 1)) l).prod = rsF k ∧ ∀ (j : ℕ), ind (j ≠ 0) * chr (fun i => ind (↑i + 1 < j)) l = ind (k < j)
      --> ⊢ ∃ k ≤ rsn, (List.map (fun i => rsF (↑i + 1)) (i :: l)).prod = rsF k ∧ ∀ (j : ℕ), ind (j ≠ 0) * chr (fun i => ind (↑i + 1 < j)) (i :: l) = ind (k < j)
      obtain ⟨k, a, b, e⟩ := ih
      --> k : ℕ;  a : k ≤ rsn;  b : (List.map (fun i => rsF (↑i + 1)) l).prod = rsF k
      --> e : ∀ (j : ℕ), ind (j ≠ 0) * chr (fun i => ind (↑i + 1 < j)) l = ind (k < j)
      exact ⟨max (i + 1) k, by omega, by simp [b, rsF_mul], fun j => by rw [chr_cons, mul_left_comm, e, max_lt_iff, ind_and]⟩
  simp only [e, b, show ∀ j, ind (k < j + 1) - ind (k < j) = ind (k = j) by grind [ind_eq]]
  --> ⊢ f (rsF k) = ∑ x ∈ range (rsn + 1), ind (k = x) * f (rsF x)
  simp [ind_eq, a]

theorem rs_int (s : ℝ) (h : 0 ≤ s) : rsy.lam (fun l => max (log l.v - rsy.v * s) 0) = rsy.v * (max (20 - s) 0 ^ 2 / 2) := by
  rw [rsy.lam_eq fun l => max (log l - rsy.v * s) 0, ← intervalIntegral.integral_add_adjacent_intervals (b := min s 20)
    (Continuous.intervalIntegrable (by nice) ..) (Continuous.intervalIntegrable (by nice) ..), intervalIntegral.integral_congr (g := 0) fun x m => by simp_all [rsy.pos]]
  --> ⊢ (∫ (x : ℝ) in 0..min s 20, 0 x) + ∫ (x : ℝ) in min s 20..20, max (log (exp (rsy.v * x)) - rsy.v * s) 0 = rsy.v * (max (20 - s) 0 ^ 2 / 2)
  obtain l | l := le_total 20 s; /-> l : 20 ≤ s -/ simp [l]
  --> l : s ≤ 20
  rw [intervalIntegral.integral_congr (b := 20) (g := fun x => rsy.v * (x - s)) fun x m => by simp_all [rsy.pos, mul_sub]]
  --> ⊢ (∫ (x : ℝ) in 0..min s 20, 0 x) + ∫ (x : ℝ) in min s 20..20, rsy.v * (x - s) = rsy.v * (max (20 - s) 0 ^ 2 / 2)
  simp [l, -mul_eq_mul_left_iff]; /-> ⊢ rsy.v * ((20 ^ 2 - s ^ 2) / 2 - (20 - s) * s) = rsy.v * ((20 - s) ^ 2 / 2) -/ ring

theorem rs_main (h : RSN.Facts) : Lower 2.68 := by
  have := @Phi_le
  --> this : ∀ {y : Par} {ν : PM Sv}, TT y ν = ν → Rigid y ν → Stable y ν → ∀ {β : ℝ}, 0 < β → β * Lm ≤ 1 → Phi y (Te y ↑ν ↑ν) < Wt y ↑ν → Wt y ↑ν - Phi y (Te y ↑ν ↑ν) ≤ β ^ 2 → Phi y (Te y ↑ν ↑ν) - β * (1 + 80 * Lm ^ 2) ≤ y.v * (20 - value)
  have e (l i j k) : log (KK l (rsF i) (rsF j) (rsF k) / ((rsF i).Z * (rsF j).Z * (rsF k).Z)) = max (log l.v - rsy.v * (rsx i + rsx j + rsx k)) 0 := by
    refine Real.exp_injective ?_
    --> ⊢ exp (log …) = exp (max … 0)
    nsimp [rsF, KK_pure, PM.Z_pure, rs_v, Real.exp_monotone.map_max, Real.exp_sub, mul_add, Real.exp_add, Real.exp_log, ← max_div_div_right, div_self, Real.exp_zero, max_comm]
  refine le_of_lt (h.1.trans_le (le_of_mul_le_mul_left ?_ rsy.pos))
  --> ⊢ rsy.v * (20 - 3 * rsv - rse) ≤ rsy.v * value
  have a : vertFE (rsM.map fun i => rsF (i + 1)) = rsy.v * rsv := by
    rw [vertFE, rs_Tv _ (by nice), rsv]; pw j; /-> j : ℕ;  hj : j < rsn + 1  ⊢ rsp j * (log (PM.Z (rsF j)) - ↑(rsM.map (fun i => rsF (↑i + 1)) ⋯) fun G => log (PM.Z (rsF j * G)) - log (PM.Z (rsF j))) = rsy.v * (rsp j * (rsx j - ∑ i ∈ range rsn, |rsm i| * (rsx (max j (i + 1)) - rsx j))) -/ simp only [SM.map_apply, rsM, SM.fin_apply, rsF_mul, rs_log, sum_range, ← mul_sub, mul_left_comm _ rsy.v, ← mul_sum]
  have b : rsy.lam (edgeFE (Tv (rsM.map fun i => rsF (i + 1))).sm) = rsy.v * rse := by
    unfold edgeFE rse; nsimp [rs_Tv]; pw (i : range _) (j : range _) (k : range _); nsimp [e, SM.e_cmul, rs_int]; /-> i : ℕ;  hi : i < rsn + 1;  j : ℕ;  hj : j < rsn + 1;  k : ℕ;  hk : k < rsn + 1  ⊢ rsp i * (rsp j * (rsp k * (rsy.v * (max (20 - (rsx i + rsx j + rsx k)) 0 ^ 2 / 2)))) = rsy.v * (rsp i * (rsp j * (rsp k * (max (20 - (rsx i + rsx j + rsx k)) 0 ^ 2 / 2)))) -/ ring
  have := le_Phi rsy (rsM.map fun i => rsF (i + 1))
  --> this : rsy.v * (20 - value) ≤ Phi rsy (rsM.map (fun i => rsF (↑i + 1)) ⋯)
  rw [Phi, a, b] at this; /-> this : rsy.v * (20 - value) ≤ 3 * (rsy.v * rsv) + rsy.v * rse -/ linear_combination this

theorem main : Facts → Lower (2.68) := fun h => rs_main (RSN.facts h)

end
```

No numerical facts are assumed, so `Facts` below is just `True`.

## Proof for the upper bound

What is the same as in the lower bound's proof, or nearly so, is left out.

```lean
-- Left out here: 739 repetitive declarations (Nice, UPos, Cpt, …, le_Phi).
noncomputable section
open Filter hiding map mem_map map_map
open Topology Finset
open Real (exp log)
section
def ony : Par := ⟨0.5, by nice, by norm_num [Lm]⟩

theorem on_int {s : ℝ} (h : 0 ≤ s) (l : s ≤ 20) : ony.wt (fun l => max (log l.v - ony.v * s) 0) = ony.v * ((20 - s) ^ 2 / 40) := by
  rw [Par.wt, SM.smul_apply, ony.lam_eq fun l => max (log l - ony.v * s) 0, ← intervalIntegral.integral_add_adjacent_intervals (b := s)
    (Continuous.intervalIntegrable (by nice) ..) (Continuous.intervalIntegrable (by nice) ..), intervalIntegral.integral_congr (g := 0) fun x m => by simp_all [ony.pos],
    intervalIntegral.integral_congr (b := 20) (g := fun x => ony.v * (x - s)) fun x m => by simp_all [ony.pos, mul_sub]]
  --> ⊢ 20⁻¹ * ((∫ (x : ℝ) in 0..s, 0 x) + ∫ (x : ℝ) in s..20, ony.v * (x - s)) = ony.v * ((20 - s) ^ 2 / 40)
  simp; /-> ⊢ 20⁻¹ * (ony.v * ((20 ^ 2 - s ^ 2) / 2 - (20 - s) * s)) = ony.v * ((20 - s) ^ 2 / 40) -/ ring

theorem on_free {n : ℕ} [NeZero n] {S} (h : Ok ends S) : ∃ T : Finset (Tri n), (0.352 - 0.48 * #S / n : ℝ) ≤ #T / n ^ 3 ∧ ∀ t ∈ T, t ∉ S ∧ Ok ends (insert t S) := by
  refine ⟨(S.image (·.1))ᶜ ×ˢ (S.image (·.2.1))ᶜ ×ˢ (S.image (·.2.2))ᶜ, ?_, fun t m => ?_⟩
  --> ⊢ 0.352 - 0.48 * ↑(#S) / ↑n ≤ ↑(#((image (fun x => x.1) S)ᶜ ×ˢ (image (fun x => x.2.1) S)ᶜ ×ˢ (image (fun x => x.2.2) S)ᶜ)) / ↑n ^ 3
  · have k (f : Tri n → Fin n) : n - #S ≤ #(S.image f)ᶜ := by grw [card_compl, card_image_le]; /-> ⊢ n - #S ≤ Fintype.card (Fin n) - #S -/ simp
    have l : (n : ℝ) ≤ (n - #S : ℕ) + #S := by norm_cast; /-> ⊢ n ≤ n - #S + #S -/ omega
    grw [card_product, card_product, ← k, ← k, ← k]; generalize n - #S = j at l
    --> j : ℕ;  l : ↑n ≤ ↑j + ↑(#S)  ⊢ 0.352 - 0.48 * ↑(#S) / ↑n ≤ ↑(j * (j * j)) / ↑n ^ 3
    have : (0 : ℝ) ≤ (j / n - 0.4) ^ 2 * (j / n + 0.8) := by nice
    push_cast; /-> ⊢ 0.352 - 0.48 * ↑(#S) / ↑n ≤ ↑j * (↑j * ↑j) / ↑n ^ 3 -/ linear_combination this + 0.48 * (one_le_div (by nice)).2 l
  --> t : Tri n
  --> m : t ∈ (image (fun x => x.1) S)ᶜ ×ˢ (image (fun x => x.2.1) S)ᶜ ×ˢ (image (fun x => x.2.2) S)ᶜ
  have k (s) (i) (h : s ∈ S) : ends (s, i) ≠ ends (t, i) := by
    simp only [mem_product, mem_compl, mem_image] at m; /-> m : (¬∃ a ∈ S, a.1 = t.1) ∧ (¬∃ a ∈ S, a.2.1 = t.2.1) ∧ ¬∃ a ∈ S, a.2.2 = t.2.2 -/ fin_cases i <;> simp [ends] <;> grind
  have e (a b : Tri n × _) : ends a ≠ none ∧ (ends a = ends b → a.2 = b.2) := by simp +contextual [ends]
  refine ⟨fun h => k t 0 h rfl, fun (a, i) p => ⟨(e _ (a, i)).1, fun (b, j) q r => ?_⟩⟩
  --> x✝¹ : Tri n × Fin 3;  a : Tri n;  i : Fin 3;  p : (a, i).1 ∈ insert t S;  x✝ : Tri n × Fin 3
  --> b : Tri n;  j : Fin 3;  q : (b, j).1 ∈ insert t S;  r : ends (a, i) = ends (b, j)  ⊢ (a, i) = (b, j)
  obtain rfl : i = j := (e _ _).2 r
  --> ⊢ (a, i) = (b, i)
  have := fun p q => (h (a, i) p).2 (b, i) q r
  --> this : (a, i).1 ∈ S → (b, i).1 ∈ S → (a, i) = (b, i)
  clear m e h; grind

theorem online (n : ℕ) [NeZero n] (m : ℕ) : ∃ b : ℝ, 0 ≤ b ∧ b ≤ 20 ∧ b * (0.05 + 0.012 / n * m) ≤ 1 ∧ ∀ (x : Tri n → Pt) S, Ok ends S →
    ∑ t ∈ S, log (x t).v + ony.v * (20 - b) * (11 / 15 * n - #S) ≤ iid (.mix 1 (.dirac 1) (spread ony n)) m fun l => optL (x * l.prod) ends := by
  have := SM.prob_mix 1 (.dirac 1) (spread ony n)
  --> this : Prob (SM.mix 1 (SM.dirac 1) (spread ony n))
  induction m with
  --> ⊢ ∃ b, 0 ≤ b ∧ b ≤ 20 ∧ b * (5e-2 + 12e-3 / ↑n * ↑0) ≤ 1 ∧ ∀ (x : Tri n → Pt) (S : Finset (Tri n)), Ok ends S → … ≤ ↑(iid … 0) fun l => optL (x * l.prod) ends
  | zero => exact ⟨20, by simp, le_rfl, by norm_num, fun x S h => by simpa using! le_opt _ h⟩
  | succ m ih =>
  --> ih : ∃ b, 0 ≤ b ∧ b ≤ 20 ∧ b * (5e-2 + 12e-3 / ↑n * ↑m) ≤ 1 ∧ ∀ (x : Tri n → Pt) (S : Finset (Tri n)), Ok ends S → ∑ t ∈ S, log (x t).v + ony.v * (20 - b) * (11 / 15 * ↑n - ↑(#S)) ≤ ↑(iid (SM.mix 1 (SM.dirac 1) (spread ony n)) m) fun l => optL (x * l.prod) ends
  --> ⊢ ∃ b, 0 ≤ b ∧ b ≤ 20 ∧ b * (5e-2 + 12e-3 / ↑n * ↑(m + 1)) ≤ 1 ∧ ∀ (x : Tri n → Pt) (S : Finset (Tri n)), Ok ends S → … ≤ ↑(iid … (m + 1)) fun l => optL (x * l.prod) ends
  obtain ⟨b, b0, b1, b2, ih⟩ := ih
  --> b : ℝ;  b0 : 0 ≤ b;  b1 : b ≤ 20;  b2 : b * (5e-2 + 12e-3 / ↑n * ↑m) ≤ 1
  --> ih : ∀ (x : Tri n → Pt) (S : Finset (Tri n)), Ok ends S → ∑ t ∈ S, log (x t).v + ony.v * (20 - b) * (11 / 15 * ↑n - ↑(#S)) ≤ ↑(iid (SM.mix 1 (SM.dirac 1) (spread ony n)) m) fun l => optL (x * l.prod) ends
  have c : 0.012 / n * b ≤ 1 := by grw [b1, ← NeZero.one_le (n := n)] <;> norm_num
  refine ⟨b * (1 - 0.012 / n * b), by nice, by nice, by push_cast; linear_combination (1 - 0.012 / n * b) * b2 + sq_nonneg (0.012 / n * b), fun x S h => ?_⟩
  --> x : Tri n → Pt;  S : Finset (Tri n);  h : Ok ends S
  --> ⊢ ∑ t ∈ S, log (x t).v + ony.v * (20 - b * (1 - 12e-3 / ↑n * b)) * (11 / 15 * ↑n - ↑(#S)) ≤ …
  obtain ⟨T, p, q⟩ := on_free h
  --> T : Finset (Tri n);  p : 0.352 - 0.48 * ↑(#S) / ↑n ≤ ↑(#T) / ↑n ^ 3
  --> q : ∀ t ∈ T, t ∉ S ∧ Ok ends (insert t S)
  rw [iid_succ .., mix_spread]
  --> ⊢ … ≤ (↑(iid … m) fun l => optL (x * (1 :: l).prod) ends) + ∑ t, 1 / ↑n ^ 3 * ((↑ony.wt fun l => ↑(iid (SM.mix 1 (SM.dirac 1) (spread ony n)) m) fun l_1 => optL (x * (Function.update 1 t l :: l_1).prod) ends) - ↑(iid (SM.mix 1 (SM.dirac 1) (spread ony n)) m) fun l => optL (x * (1 :: l).prod) ends)
  trans ∑ t, 1 / n ^ 3 * ony.wt fun l => ∑ t ∈ S, log (x t).v + ony.v * (20 - b) * (11 / 15 * n - #S) + ind (t ∈ T) * max (log l.v - ony.v * (20 - b)) 0
  --> ⊢ … ≤ ∑ t, 1 / ↑n ^ 3 * ↑ony.wt fun l => ∑ t ∈ S, log (x t).v + ony.v * (20 - b) * (11 / 15 * ↑n - ↑(#S)) + ind (t ∈ T) * max (log l.v - ony.v * (20 - b)) 0
  · nsimp [SM.e_add, SM.e_const, SM.e_cmul, on_int, ← mul_sum, sum_add_distrib]
    --> ⊢ … ≤ 1 / ↑n ^ 3 * (∑ x_1, ∑ t ∈ S, log (x t).v + ony.v * (20 - b) * ∑ i, (11 / 15 * ↑n - ↑(#S)) + ∑ x, ind (x ∈ T) * (ony.v * ((20 - (20 - b)) ^ 2 / 40)))
    linear_combination (norm := (apply le_of_eq; simp [ind_eq]; field)) ony.v * b ^ 2 / 40 * p
  --> ⊢ (∑ t, 1 / ↑n ^ 3 * ↑ony.wt fun l => ∑ t ∈ S, log (x t).v + ony.v * (20 - b) * (11 / 15 * ↑n - ↑(#S)) + ind (t ∈ T) * max (log l.v - ony.v * (20 - b)) 0) ≤ …
  simp only [mul_sub (1 / _ : ℝ), sum_sub_distrib, sum_const]
  --> ⊢ … ≤ … + ((∑ x_1, 1 / ↑n ^ 3 * ↑ony.wt fun l => … fun l_1 => optL (x * (Function.update 1 x_1 l :: l_1).prod) ends) - #univ • (1 / ↑n ^ 3 * …))
  rw [show ∀ a : ℝ, #(univ : Finset (Tri n)) • (1 / n ^ 3 * a) = a by simp [field], add_sub_cancel]
  --> ⊢ … ≤ ∑ x_1, …
  pw t l; gcongr
  --> t : Tri n;  ht : t ∈ univ;  l : Pt
  --> ⊢ … ≤ … fun l_1 => optL (x * (Function.update 1 t l :: l_1).prod) ends
  simp only [List.prod_cons, ← mul_assoc]
  --> ⊢ … ≤ … fun l_1 => optL (x * Function.update 1 t l * l_1.prod) ends
  grw [sum_le_sum (g := fun s => log ((x * Function.update (1 : Tri n → Pt) t l) s).v) fun s _ => Real.log_le_log (by nice) (by simp)]
  --> ⊢ ∑ i ∈ S, log ((x * Function.update 1 t l) i).v + … + … ≤ …
  by_cases m : t ∈ T ∧ ony.v * (20 - b) ≤ log l.v
  --> b2 : b * (5e-2 + 12e-3 / ↑n * ↑m✝) ≤ 1
  --> ih : ∀ (x : Tri n → Pt) (S : Finset (Tri n)), Ok ends S → … ≤ ↑(iid … m✝) fun l => optL (x * l.prod) ends
  --> m : t ∈ T ∧ ony.v * (20 - b) ≤ log l.v  ⊢ … ≤ ↑(iid … m✝) …
  · grw [← ih _ _ (q t m.1).2]; simp [m, (q t m.1).1]; grw [← le_max_right (x t).v]; /-> ⊢ ∑ x_1 ∈ S, log (max (x x_1).v (Function.update 1 t l x_1).v) + … + (log l.v - ony.v * (20 - b)) ≤ log l.v + ∑ x_1 ∈ S, log (max (x x_1).v (Function.update 1 t l x_1).v) + ony.v * (20 - b) * (11 / 15 * ↑n - (↑(#S) + 1)) -/ linarith
  --> b2 : b * (5e-2 + 12e-3 / ↑n * ↑m✝) ≤ 1
  --> ih : ∀ (x : Tri n → Pt) (S : Finset (Tri n)), Ok ends S → … ≤ ↑(iid … m✝) fun l => optL (x * l.prod) ends
  --> m : ¬(t ∈ T ∧ ony.v * (20 - b) ≤ log l.v)  ⊢ … ≤ ↑(iid … m✝) …
  grw [← ih _ _ h, ind_mul_le (b := 0) (by grind), add_zero]

theorem on_main : Upper 7.9 := by
  have := value_le ony (a := 6.05) ?_
  --> this : 6.05 ≤ ony.v * (20 - value)
  · unfold ony Upper at *; /-> this : 6.05 ≤ { v := 0.5, pos := ony._proof_1, le := ony._proof_2 }.v * (20 - value)  ⊢ value ≤ 7.9 -/ linear_combination 2 * this
  --> ⊢ ∀ᶠ (n : ℕ) in atTop, 6.05 * ↑n ≤ ony.v * gain n
  filter_upwards [(model ony (ε := 0.01) (by nice)).self_of_nhds le_rfl, eventually_ne_atTop 0] with n h n0
  --> n : ℕ
  --> h : |(↑(pro fun x => ony.wt) fun w => ↑(plain n (1 / ↑n)) (optL w)) - ony.v * gain n| ≤ 1e-2 * ↑n
  --> n0 : n ≠ 0
  have := NeZero.mk n0
  --> this : NeZero n
  obtain ⟨b, -, -, l, k⟩ := online n (20 * n)
  --> b : ℝ;  l : b * (5e-2 + 12e-3 / ↑n * ↑(20 * n)) ≤ 1
  --> k : ∀ (x : Tri n → Pt) (S : Finset (Tri n)), Ok ends S → ∑ t ∈ S, log (x t).v + ony.v * (20 - b) * (11 / 15 * ↑n - ↑(#S)) ≤ ↑(iid (SM.mix 1 (SM.dirac 1) (spread ony n)) (20 * n)) fun l => optL (x * l.prod) ends
  have k := k 1 ∅ (by simp [Ok])
  --> k : ∑ t ∈ ∅, log (1 t).v + ony.v * (20 - b) * (11 / 15 * ↑n - ↑(#∅)) ≤ … fun l => optL (1 * l.prod) ends
  rw [plain_eq _ _ zero_le_one le_rfl, bin, one_pow] at h
  --> h : |(↑(iid (SM.mix 1 (SM.dirac 1) (spread ony n)) (20 * n)) fun l => optL l.prod ends) - ony.v * gain n| ≤ 1e-2 * ↑n
  replace l : b ≤ 3.45 := by push_cast at l; field_simp at l; /-> l : b * (5e-2 + 12e-3 * 20) ≤ 1 -/ linarith
  simp [show ony.v = 0.5 from rfl] at k
  --> k : 0.5 * (20 - b) * (11 / 15 * ↑n) ≤ … fun l => optL l.prod ends
  nlinarith [le_of_abs_le h, n.cast_nonneg (α := ℝ)]

theorem main : Facts → Upper (7.9) := fun _ => on_main

end
```
